# The fractional quantum Hall liquid at one third: a lower bound proved in Lean

## Problem

I want a rigorous lower bound on the ground-state energy per electron of the fractional quantum Hall liquid at a filling of one third, in units of e²/εℓ, where ℓ is the magnetic length. The electrons move in a plane, in a magnetic field so strong that their spins are aligned and they stay in the lowest Landau level, so only their Coulomb energy counts. A rigid, uniform disc of positive charge in the same plane neutralizes n electrons, in the limit of large n, and the energy includes the disc's own. The bound must hold for every state in the lowest Landau level. The known value, from my own exact diagonalization of up to ten electrons on a sphere, extrapolated to infinitely many, is -0.4102.

## Result

The exact value is at least -0.410798.

## The claim in Lean 4

```lean
import Mathlib

open MeasureTheory

/-- The number of flux quanta for each electron, which is the inverse of the filling. -/
noncomputable def flux : ℝ := 3

/-- The disc that has `n` units of uniform positive charge. The plane is `ℂ`, and the unit of length
is the magnetic length, so that a flux quantum has the area `2π`. -/
def disc (n : ℕ) : Set ℂ := Metric.ball 0 √(2 * flux * n)

/-- The electric potential at `z` of that positive charge. -/
noncomputable def background (n : ℕ) (z : ℂ) : ℝ :=
  (∫ w in disc n, 1 / ‖z - w‖) / (2 * Real.pi * flux)

/-- The Coulomb energy of electrons at `z` and of the positive charge. -/
noncomputable def coulomb {n : ℕ} (z : Fin n → ℂ) : ℝ :=
  (∑ i, ∑ j ∈ Finset.Iio i, 1 / ‖z i - z j‖) - (∑ i, background n (z i)) +
    (∫ w in disc n, background n w) / (2 * Real.pi * flux) / 2

/-- A state in the lowest Landau level is a polynomial `P` times a Gaussian. This is its squared
modulus. -/
noncomputable def weight {n : ℕ} (P : MvPolynomial (Fin n) ℂ) (z : Fin n → ℂ) : ℝ :=
  ‖MvPolynomial.eval z P‖ ^ 2 * Real.exp (-(∑ i, ‖z i‖ ^ 2) / 2)

/-- At every large enough size, every antisymmetric state's energy per electron is at least `bound`. -/
def Claim (bound : ℝ) : Prop :=
  ∀ᶠ n : ℕ in Filter.atTop, ∀ P : MvPolynomial (Fin n) ℂ,
    (∀ i j : Fin n, i ≠ j → MvPolynomial.rename (Equiv.swap i j) P = -P) →
    n * bound * (∫ z, weight P z) ≤ ∫ z, coulomb z * weight P z
```

## Numerical facts

These assertions were checked in ball arithmetic. The proof assumes them, as the proposition `Facts` about exact real numbers, with their definitions in the namespace `Numerics`. A body of `...` stands for an array in the certificate.

```python
bits = 256
flux = real(3)
bound = -0.410798

def size(i: Nat) -> Nat: ...
M = size(0)   # Every orbital and angular momentum is below this.
C = size(1)   # The numbers of clusters,
Hn = size(2)  # of those that are pairs,
NS = size(3)  # of Slater determinants,
F = size(4)   # and of operators, with their contractions.
def cap(k: Nat) -> Nat: ...  # k electrons have less angular momentum than this.
def split() -> Real: ...
t0 = split()
assert 0 < t0 and cap(0) == 1 and cap(2) == M and all(cap(k) <= M and (k == 0 or cap(k + 1) <= cap(k)) for k in range(6))

@table(2 * M)
def rt(n: Nat) -> Real:
    return sqrt(n)
def sgn(n: Nat) -> Real:
    return 1 if n % 2 == 0 else -1

# Clusters of p and r electrons, with a and b quanta in their centres of mass, have n relative quanta with the amplitude B.
@table(3, 5)
def cs(p: Nat, r: Nat) -> Real:
    return sqrt(p / max(p + r, 1))
@table(3, 5)
def sn(p: Nat, r: Nat) -> Real:
    return sqrt(1 - p / max(p + r, 1))
def Bs(p: Nat, r: Nat, a: Nat, b: Nat, n: Nat) -> Real:
    return (0 if a + b < n else
        (1 if b == 0 else (sn(p, r) * rt(b - n) * Bs(p, r, a, b - 1, n) - cs(p, r) * rt(n) * Bs(p, r, a, b - 1, n - 1)) / rt(b)) if a == 0 else
        (cs(p, r) * rt(a - n) * Bs(p, r, a - 1, b, n) + sn(p, r) * rt(n) * Bs(p, r, a - 1, b, n - 1)) / rt(a) if b == 0 else
        (cs(p, r) * sn(p, r) * (rt(a + b - n) * rt(a + b - 1 - n) * Bs(p, r, a - 1, b - 1, n) - rt(n) * rt(n - 1) * Bs(p, r, a - 1, b - 1, n - 1 - 1))
         + (sn(p, r) * sn(p, r) - cs(p, r) * cs(p, r)) * rt(a + b - n) * rt(n) * Bs(p, r, a - 1, b - 1, n - 1)) / (rt(a) * rt(b)))
def bcap(p: Nat, r: Nat) -> Nat: ...  # Only this much of it is needed, and two tables hold that.
@table(3, 5, size(12), size(12), size(12))
def Bt(p: Nat, r: Nat, a: Nat, b: Nat, n: Nat) -> Real:
    return (0 if a + b < n else
        (1 if b == 0 else (sn(p, r) * rt(b - n) * Bt(p, r, a, b - 1, n) - cs(p, r) * rt(n) * Bt(p, r, a, b - 1, n - 1)) / rt(b)) if a == 0 else
        (cs(p, r) * rt(a - n) * Bt(p, r, a - 1, b, n) + sn(p, r) * rt(n) * Bt(p, r, a - 1, b, n - 1)) / rt(a) if b == 0 else
        (cs(p, r) * sn(p, r) * (rt(a + b - n) * rt(a + b - 1 - n) * Bt(p, r, a - 1, b - 1, n) - rt(n) * rt(n - 1) * Bt(p, r, a - 1, b - 1, n - 1 - 1))
         + (sn(p, r) * sn(p, r) - cs(p, r) * cs(p, r)) * rt(a + b - n) * rt(n) * Bt(p, r, a - 1, b - 1, n - 1)) / (rt(a) * rt(b))) if a + b < bcap(p, r) else 0
@table(2, 2, M, M, M)
def Bw(p: Nat, r: Nat, a: Nat, b: Nat, n: Nat) -> Real:
    return (0 if a + b < n else
        (1 if b == 0 else (sn(p, r) * rt(b - n) * Bw(p, r, a, b - 1, n) - cs(p, r) * rt(n) * Bw(p, r, a, b - 1, n - 1)) / rt(b)) if a == 0 else
        (cs(p, r) * rt(a - n) * Bw(p, r, a - 1, b, n) + sn(p, r) * rt(n) * Bw(p, r, a - 1, b, n - 1)) / rt(a) if b == 0 else
        (cs(p, r) * sn(p, r) * (rt(a + b - n) * rt(a + b - 1 - n) * Bw(p, r, a - 1, b - 1, n) - rt(n) * rt(n - 1) * Bw(p, r, a - 1, b - 1, n - 1 - 1))
         + (sn(p, r) * sn(p, r) - cs(p, r) * cs(p, r)) * rt(a + b - n) * rt(n) * Bw(p, r, a - 1, b - 1, n - 1)) / (rt(a) * rt(b))) if a + b < bcap(p, r) else 0
def B(p: Nat, r: Nat, a: Nat, b: Nat, n: Nat) -> Real:
    return 0 if a + b < n else (Bw(p, r, a, b, n) if p < 2 and r < 2 else Bt(p, r, a, b, n)) if a + b < bcap(p, r) else Bs(p, r, a, b, n)

# A cluster has ms electrons with the relative angular momentum lv. They are the vacuum, one electron, the pairs, and
# then combinations of one electron with a smaller cluster.
def ms(a: Nat) -> Nat: ...
def lv(a: Nat) -> Nat: ...
def ce(p: Nat) -> Nat: ...
def cfp(a: Nat, b: Nat) -> Real: ...
assert (Hn + 2 <= C and ms(0) == 0 and lv(0) == 0 and ms(1) == 1 and lv(1) == 0 and
        all(ms(j + 2) == 2 and lv(j + 2) == 2 * j + 1 and cfp(j + 2, 1) == 1 for j in range(Hn)) and
        all(ms(a) < 5 and lv(a) < M and (a < Hn + 2 or 2 < ms(a)) and a < ce(ms(a)) for a in range(C)) and all(ce(p) <= C for p in range(6)))
def par(a: Nat, s: Nat, b: Nat, x: Nat) -> Real:
    return (cfp(a, b) * B(1, ms(b), s - lv(a), lv(a) - lv(b), x - lv(b))
            if ms(a) == ms(b) + 1 and lv(b) <= lv(a) and lv(a) <= s and lv(b) <= x else 0)

# Removing the orbital k from the cluster a, with the angular momentum s + k, leaves kap times the cluster b.
def kap2(a: Nat, k: Nat, s: Nat) -> Real:
    return par(a, s + k, 1, k) - par(a, s + k, 1, s)
def rest(a: Nat, k: Nat, s: Nat, x: Nat) -> Real:
    return sum(par(a, s + k, b, x + k) * kap2(b, k, x) for b in range(ce(2)))
@table(size(5), size(6), size(6), size(6))
def restt(a: Nat, k: Nat, s: Nat, x: Nat) -> Real:
    return rest(a, k, s, x) if x <= s and s + k < size(6) else 0
@table(size(5), size(6), size(6), ce(2))
def kap3(a: Nat, k: Nat, s: Nat, b: Nat) -> Real:
    return par(a, s + k, b, s) + sum(restt(a, k, s, x) * B(1, 1, s - x, x, lv(b)) for x in range(s + 1)) if s + k < size(6) else 0
def kap(a: Nat, k: Nat, s: Nat, b: Nat) -> Real:
    return 1 if ms(a) == 1 else kap2(a, k, s) if ms(a) == 2 else kap3(a, k, s, b)

# Determinant 0 is empty. Any other adds the orbital hd to the determinant tl, and has ln orbitals with the sum sm.
def hd(i: Nat) -> Nat: ...
def tl(i: Nat) -> Nat: ...
def ln(i: Nat) -> Nat: ...
def sm(i: Nat) -> Nat: ...
def start(i: Nat) -> Nat: ...
def longer(i: Nat) -> Nat: ...
def next1(i: Nat) -> Nat:
    return 0 if i == 0 else hd(i) + 1
def cn(x: Nat, i: Nat) -> Nat:
    return longer(start(i) + x - next1(i))
def ok(r: Nat, x: Nat, i: Nat) -> Nat:
    return 1 if 0 < r and r < NS and hd(r) == x and tl(r) == i else 0
assert 0 < NS and ln(0) == 0 and sm(0) == 0 and all(i == 0 or tl(i) < i and ln(i) == ln(tl(i)) + 1 and sm(i) == sm(tl(i)) + hd(i) for i in range(NS))
assert all(x < next1(i) or ok(cn(x, i), x, i) == 1 for i in range(NS) for x in range(cap(ln(i) + 1) - sm(i)))

# The m-th way to split a determinant gives sa and sb, with the sign se.
@table(NS, 32)
def sa(i: Nat, m: Nat) -> Nat:
    return (sa(tl(i), m // 2) if m % 2 == 0 else cn(hd(i), sa(tl(i), m // 2))) if tl(i) < i else 0
def sb(i: Nat, m: Nat) -> Nat:
    return sa(i, 31 - m)
@table(NS, 32)
def se(i: Nat, m: Nat) -> Nat:
    return se(tl(i), m // 2) + m % 2 * ln(sb(tl(i), m // 2)) if tl(i) < i else 0
assert all(sa(i, m) <= i and sb(i, m) <= i and sm(sa(i, m)) + sm(sb(i, m)) == sm(i) and
           (se(i, m) == 0 if i == 0 else
            sa(i, m) == sa(tl(i), m // 2) and ok(sb(i, m), hd(i), sb(tl(i), m // 2)) == 1 and se(i, m) == se(tl(i), m // 2) if m % 2 == 0 else
            sb(i, m) == sb(tl(i), m // 2) and ok(sa(i, m), hd(i), sa(tl(i), m // 2)) == 1 and se(i, m) == se(tl(i), m // 2) + ln(sb(i, m)))
           for i in range(NS) for m in range(2 ** ln(i)))

# Lowering its p-th orbital gives lo, with the squared amplitude lw.
@table(NS, 5)
def lw(i: Nat, p: Nat) -> Nat:
    return ((0 if hd(i) == next1(tl(i)) else hd(i)) if p == 0 else lw(tl(i), p - 1)) if tl(i) < i else 0
@table(NS, 5)
def lo(i: Nat, p: Nat) -> Nat:
    return (cn(hd(i) - 1, tl(i)) if p == 0 else cn(hd(i), lo(tl(i), p - 1))) if tl(i) < i and 0 < lw(i, p) else 0
assert all(lw(i, p) == 0 or lo(i, p) < i and sm(lo(i, p)) + 1 == sm(i) and
           (ok(lo(i, p), hd(i) - 1, tl(i)) if p == 0 else ok(lo(i, p), hd(i), lo(tl(i), p - 1))) == 1 for i in range(NS) for p in range(ln(i)))

# The coefficient of the determinant i in the cluster a, with as many quanta in its centre of mass as that needs.
@table(size(7), C)
def U(i: Nat, a: Nat) -> Real:
    return (0 if ln(i) != ms(a) or sm(i) < lv(a) else 1 if a < 2 else
            sum(sgn(ms(a) - 1 + se(i, m)) * sum(par(a, sm(i), b, sm(sb(i, m))) * U(sb(i, m), b) for b in range(ce(ms(a) - 1)))
                if sb(i, m) < i and ln(sa(i, m)) == 1 else 0 for m in range(2 ** ln(i))) if sm(i) == lv(a) else
            sum(rt(lw(i, p)) * U(lo(i, p), a) if lo(i, p) < i else 0 for p in range(ln(i))) / (rt(ms(a)) * rt(sm(i) - lv(a))))

# The operator f is the sum of cof(f, a, b, s) times: create the cluster a with the angular momentum s < na(f, ms(a)), after
# removing b with s + jj(f) - M. It removes qq(f) - 1 electrons in all. Those with km = M are the ones that are squared.
# Any other is its parent pf(f) with the orbital km(f) contracted, as Wick's theorem needs.
def qq(f: Nat) -> Nat: ...
def jj(f: Nat) -> Nat: ...
def km(f: Nat) -> Nat: ...
def pf(f: Nat) -> Nat: ...
def na(f: Nat, p: Nat) -> Nat: ...
def nb(f: Nat, p: Nat) -> Nat:
    return na(f, p) + jj(f) - M
assert all(na(f, 0) <= 1 and na(f, 3) <= size(6) and na(f, 3) <= 2 * Hn + 1 and na(f, 4) == 0 and all(na(f, p) <= M for p in range(5)) for f in range(F))
assert all(km(f) == M or pf(f) < F and km(f) < km(pf(f)) and qq(f) == qq(pf(f)) + 1 and jj(f) == jj(pf(f)) + km(f) and
           all(na(f, p) == (min(1, na(pf(f), p + 1) - km(f)) if p == 0 else na(pf(f), p + 1) - km(f)) for p in range(4)) for f in range(F))
assert all(na(f, 1) <= k and na(f, 2) <= k and na(f, 3) <= k or sum(1 if km(g) != M and pf(g) == f and km(g) == k else 0 for g in range(F)) == 1
           for f in range(F) for k in range(km(f)))

# An operator that adds an electron is stored as its adjoint. So the row (x, z) of any operator has gn terms. The first has
# ga and gb quanta in the two centres of mass, and each later one has one less. Only operators from flo to fhi have the row.
def flo(p: Nat, r: Nat) -> Nat: ...
def fhi(p: Nat, r: Nat) -> Nat: ...
def gq(f: Nat) -> Nat:
    return 1 if qq(f) == 0 else qq(f) - 1
def gA(f: Nat, p: Nat) -> Nat:
    return nb(f, p + 1) if qq(f) == 0 else na(f, p)
def gB(f: Nat, p: Nat) -> Nat:
    return na(f, p + 1) if qq(f) == 0 else nb(f, p)
def gn(f: Nat, x: Nat, z: Nat) -> Nat:
    return min(gA(f, ms(x)) - lv(x), gB(f, ms(x)) - lv(z)) if ms(z) == ms(x) + gq(f) else 0
def ga(f: Nat, x: Nat) -> Nat:
    return gA(f, ms(x)) - lv(x) - 1
def gb(f: Nat, x: Nat, z: Nat) -> Nat:
    return gB(f, ms(x)) - lv(z) - 1

# Where the coefficients are stored. The proof uses only what is asserted about this.
def rowat(x: Nat, z: Nat) -> Nat: ...
def rowx(i: Nat) -> Nat: ...
def rowz(i: Nat) -> Nat: ...
def spot(f: Nat, x: Nat, z: Nat) -> Nat:
    return rowat(x, z) + (f - flo(ms(x), ms(z)))
def findrow(r: Nat, i: Nat, k: Nat) -> Nat:
    j = i + 2 ** (k - 1)
    return i if k == 0 else findrow(r, j if j < size(8) and rowat(rowx(j), rowz(j)) <= r else i, k - 1)
@table(size(9))
def row(r: Nat) -> Nat:
    return findrow(r, 0, 16)
def owner(r: Nat) -> Nat:
    return r - rowat(rowx(row(r)), rowz(row(r))) + flo(ms(rowx(row(r))), ms(rowz(row(r))))
@table(size(9) + 1)
def base(r: Nat) -> Nat:
    return 0 if r == 0 else base(r - 1) + gn(owner(r - 1), rowx(row(r - 1)), rowz(row(r - 1)))
NV = base(size(9))
def findrec(v: Nat, i: Nat, k: Nat) -> Nat:
    j = i + 2 ** (k - 1)
    return i if k == 0 else findrec(v, j if j < size(9) and base(j) <= v else i, k - 1)
@table(NV)
def dr(v: Nat) -> Nat:
    return findrec(v, 0, 25)
@table(NV)
def df(v: Nat) -> Nat:
    return owner(dr(v))
@table(NV)
def da(v: Nat) -> Nat:
    return rowz(row(dr(v))) if qq(df(v)) == 0 else rowx(row(dr(v)))
@table(NV)
def db(v: Nat) -> Nat:
    return rowx(row(dr(v))) if qq(df(v)) == 0 else rowz(row(dr(v)))
@table(NV)
def ds(v: Nat) -> Nat:
    return na(df(v), ms(da(v))) - 1 - (v - base(dr(v)))
def idx(f: Nat, a: Nat, b: Nat, s: Nat) -> Nat:
    return base(spot(f, b, a) if qq(f) == 0 else spot(f, a, b)) + (na(f, ms(a)) - 1 - s)
def has(f: Nat, a: Nat, b: Nat, s: Nat) -> Nat:
    return 1 if ms(b) + 1 == ms(a) + qq(f) and lv(a) <= s and s < na(f, ms(a)) and lv(b) + M <= s + jj(f) else 0
def thr(d: Nat) -> Nat: ...
def stored(v: Nat, f: Nat, a: Nat, b: Nat, s: Nat) -> Nat:
    return 1 if df(v) == f and da(v) == a and db(v) == b and ds(v) == s and thr(ms(a) + ms(b) + 1) <= v and v < thr(ms(a) + ms(b)) else 0
assert all(s < lv(a) or all(has(f, a, b, s) == 0 or stored(idx(f, a, b, s), f, a, b, s) == 1 for b in range(C))
           for f in range(F) for a in range(C) for s in range(na(f, ms(a))))

def source(v: Nat, c: Nat) -> Nat:
    return idx(pf(df(v)), c, db(v), ds(v) + km(df(v))) if has(pf(df(v)), c, db(v), ds(v) + km(df(v))) == 1 else v
def coef(v: Nat) -> Real: ...
@table(NV)
def VT(v: Nat) -> Real:
    return coef(v) if km(df(v)) == M else sum(VT(source(v, c)) * kap(c, km(df(v)), ds(v), da(v)) if source(v, c) < v else 0 for c in range(ce(ms(da(v)) + 1)))
def cof(f: Nat, a: Nat, b: Nat, s: Nat) -> Real:
    return VT(idx(f, a, b, s)) if has(f, a, b, s) == 1 else 0
def gval(f: Nat, x: Nat, z: Nat, n: Nat) -> Real:
    return cof(f, z, x, na(f, ms(z)) - 1 - n) if qq(f) == 0 else cof(f, x, z, na(f, ms(x)) - 1 - n)

# The longest sums are done in fixed point, where q stands for q / 2^31 - 1. The Lean bounds their rounding.
def digits(x: Real, k: Nat) -> Nat:
    return 0 if k == 0 else 2 ** (k - 1) + digits(x - 2 ** (k - 1), k - 1) if 2 ** (k - 1) < x else digits(x, k - 1)
def fixed(x: Real) -> Nat:
    return digits(x * 2147483648 + 2147483648.43, 32)
def miss(q: Nat, x: Real) -> Real:
    return max(max(abs(x), abs(q / 2147483648 - 1)), abs(q / 2147483648 - 1 - x) * 2147483648)
def mq(x: Nat, y: Nat) -> Nat:
    return x * y // 2147483648 + 4294967296 - (x + y)
def plane(p: Nat, r: Nat, n: Nat) -> Nat:
    return ((p * 5 + r) * M + n) * M * M
@table(15 * M * M * M)
def QB(v: Nat) -> Nat:
    t = v // (M * M * M)
    return (0 if bcap(t // 5, t % 5) <= v // M % M + v % M else 2147483648 if v // M % M + v % M < v // (M * M) % M else
            fixed(B(t // 5, t % 5, v // M % M, v % M, v // (M * M) % M)))
@table(15 * M * M * M)
def TB(v: Nat) -> Nat:
    return QB(v - v % (M * M) + v % M * M + v // M % M)
assert all(TB(plane(p, r, n) + b * M + a) == QB(plane(p, r, n) + a * M + b) and miss(QB(plane(p, r, n) + a * M + b), B(p, r, a, b, n) / 1.0000000001) <= 1
           for n in range(M) for p in range(3) for r in range(5) for a in range(bcap(p, r)) for b in range(bcap(p, r) - a))

# A row of an operator is scaled by sc times a whole number. RT packs that with gn, ga, gb and the row's address.
@table(size(9))
def peak(r: Nat) -> Real:
    return 1.001 * sqrt(sqrt(sqrt(sum(VT(base(r) + n) ** 8 for n in range(base(r + 1) - base(r))) + 1e-120)))
@table(C, C)
def sc(x: Nat, z: Nat) -> Real:
    return (digits(sqrt(sum(peak(rowat(x, z) + f) ** 2 for f in range(fhi(ms(x), ms(z)) - flo(ms(x), ms(z))))) * 2 ** 32, 40) + 1) / 2 ** 41
@table(size(9))
def RT(r: Nat) -> Nat:
    f = owner(r)
    x = rowx(row(r))
    z = rowz(row(r))
    return gn(f, x, z) + 256 * (ga(f, x) + 256 * (gb(f, x, z) + 256 * (digits(peak(r) / sc(x, z) + 1e-9, 10) + 1 + 4096 * base(r))))
def un(r: Nat) -> Nat:
    return r % 256
def ua(r: Nat) -> Nat:
    return r // 256 % 256
def ub(r: Nat) -> Nat:
    return r // 65536 % 256
def uw(r: Nat) -> Nat:
    return r // 16777216 % 4096
def uo(r: Nat) -> Nat:
    return r // 68719476736
@table(NV)
def QV(v: Nat) -> Nat:
    return fixed(VT(v) * 1.0000000001 / (sc(rowx(row(dr(v))), rowz(row(dr(v)))) * uw(RT(dr(v)))))
def R(f: Nat, x: Nat, z: Nat) -> Nat:
    return RT(spot(f, x, z))
assert all(fhi(ms(x), ms(z)) <= F and all(f < flo(ms(x), ms(z)) or
               un(R(f, x, z)) == gn(f, x, z) and ua(R(f, x, z)) == ga(f, x) and ub(R(f, x, z)) == gb(f, x, z) and 0 < sc(x, z) * uw(R(f, x, z)) and
               all(miss(QV(uo(R(f, x, z)) + n), gval(f, x, z, n) * 1.0000000001 / (sc(x, z) * uw(R(f, x, z)))) <= 1 for n in range(gn(f, x, z)))
               for f in range(fhi(ms(x), ms(z)))) for z in range(C) for x in range(C))

# The coefficient of <(a2, b1) | (a1, b2)> in the sum of squares, where each is two clusters with the relative angular momentum l.
def terms(l: Nat, a2: Nat, b1: Nat, r1: Nat, r2: Nat) -> Nat:
    r = ua(r2) + ub(r1) + (lv(a2) + lv(b1)) + 1 - l
    return sum(min(un(r2), r - u) for u in range(min(un(r1), r)))
def products(l: Nat, a2: Nat, b1: Nat, r1: Nat, r2: Nat, t: Nat, q: Nat, e: Nat) -> Nat:
    r = ua(r2) + ub(r1) + (lv(a2) + lv(b1)) + 1 - l
    def line(u: Nat) -> Nat:
        x = QV(uo(r1) + u) if e % 2 == 0 else 4294967296 - QV(uo(r1) + u)
        t1 = t + (ub(r1) - u) * M
        q1 = q + (ua(r1) - u) * M
        return sum(mq(mq(x, QV(uo(r2) + v)), mq(TB(t1 + (ua(r2) - v)), QB(q1 + (ub(r2) - v)))) for v in range(min(un(r2), r - u)))
    return sum(line(u) for u in range(min(un(r1), r)))
def tally(l: Nat, a2: Nat, b1: Nat, a1: Nat, b2: Nat) -> Nat:
    f1 = flo(ms(a1), ms(b1))
    f2 = flo(ms(a2), ms(b2))
    o1 = rowat(a1, b1)
    o2 = rowat(a2, b2)
    def each(f: Nat) -> Nat:
        r1 = RT(o1 + (f - f1))
        r2 = RT(o2 + (f - f2))
        return uw(r1) * uw(r2) * terms(l, a2, b1, r1, r2)
    return sum(each(max(f1, f2) + f) for f in range(min(fhi(ms(a1), ms(b1)), fhi(ms(a2), ms(b2))) - max(f1, f2)))
def total(l: Nat, a2: Nat, b1: Nat, a1: Nat, b2: Nat) -> Nat:
    t = plane(ms(a2), ms(b1), l - (lv(a2) + lv(b1)))
    q = plane(ms(a1), ms(b2), l - (lv(a1) + lv(b2)))
    e = ms(a1) * ms(a2)
    f1 = flo(ms(a1), ms(b1))
    f2 = flo(ms(a2), ms(b2))
    o1 = rowat(a1, b1)
    o2 = rowat(a2, b2)
    def each(f: Nat) -> Nat:
        r1 = RT(o1 + (f - f1))
        r2 = RT(o2 + (f - f2))
        return uw(r1) * uw(r2) * products(l, a2, b1, r1, r2, t, q, e + (1 - qq(f)))
    return sum(each(max(f1, f2) + f) for f in range(min(fhi(ms(a1), ms(b1)), fhi(ms(a2), ms(b2))) - max(f1, f2)))
def exact(l: Nat, a2: Nat, b1: Nat, a1: Nat, b2: Nat) -> Real:
    n1 = l - (lv(a2) + lv(b1))
    n2 = l - (lv(a1) + lv(b2))
    f1 = flo(ms(a1), ms(b1))
    f2 = flo(ms(a2), ms(b2))
    o1 = rowat(a1, b1)
    o2 = rowat(a2, b2)
    def each(f: Nat) -> Real:
        r1 = RT(o1 + (f - f1))
        r2 = RT(o2 + (f - f2))
        r = ua(r2) + ub(r1) + (lv(a2) + lv(b1)) + 1 - l
        return sum(sgn(ms(a1) * ms(a2) + (1 - qq(f))) * gval(f, a1, b1, u) *
                   sum(gval(f, a2, b2, v) * (B(ms(a2), ms(b1), ua(r2) - v, ub(r1) - u, n1) * B(ms(a1), ms(b2), ua(r1) - u, ub(r2) - v, n2))
                       for v in range(min(un(r2), r - u))) for u in range(min(un(r1), r)))
    return sum(each(max(f1, f2) + f) for f in range(min(fhi(ms(a1), ms(b1)), fhi(ms(a2), ms(b2))) - max(f1, f2)))

# For k electrons and each l there are pn products (pa, pb) of two clusters, from p0 on. Each meets the bw up to itself.
def p0(k: Nat, l: Nat) -> Nat: ...
def pn(k: Nat, l: Nat) -> Nat: ...
def pa(p: Nat) -> Nat: ...
def pb(p: Nat) -> Nat: ...
def pl(p: Nat) -> Nat: ...
def bw(p: Nat) -> Nat: ...
def la(p: Nat, r: Nat) -> Nat: ...
def lb(p: Nat, r: Nat) -> Nat: ...
def ll(p: Nat, r: Nat) -> Nat: ...
NP = size(10)
assert all(gA(f, p) == 0 or gB(f, p) == 0 or flo(p, p + gq(f)) <= f and f < fhi(p, p + gq(f)) and p < 3 and
           all(gA(f, r) == 0 or gB(f, r) == 0 or p + (r + gq(f)) < 6 and gA(f, p) <= la(p, r + gq(f)) and gB(f, r) <= lb(p, r + gq(f)) and
               gA(f, p) + gB(f, r) <= ll(p, r + gq(f)) + 1 and ll(p, r + gq(f)) <= min(cap(p + (r + gq(f))), bcap(p, r + gq(f))) for r in range(5))
           for f in range(F) for p in range(5))
def need(a: Nat, b: Nat) -> Nat:
    return max(ll(ms(a), ms(b)) if lv(a) < la(ms(a), ms(b)) and lv(b) < lb(ms(a), ms(b)) else 0, lv(b) + 1 if a == 0 else cap(ms(b) + 1) if a == 1 else 0)
def listed(k: Nat, l: Nat, a: Nat, b: Nat) -> Nat:
    return sum(1 if pa(p0(k, l) + i) == a and pb(p0(k, l) + i) == b else 0 for i in range(pn(k, l)))
assert all(l < lv(a) + lv(b) or listed(ms(a) + ms(b), l, a, b) == 1 for b in range(C) for a in range(C) for l in range(need(a, b)))
@table(NP + 1)
def zo(p: Nat) -> Nat:
    return 0 if p == 0 else zo(p - 1) + bw(p - 1)
@table(zo(NP))
def zp(v: Nat) -> Nat:
    return 0 if v == 0 else zp(v - 1) + (0 if v < zo(zp(v - 1) + 1) else 1)
def apart(p: Nat, q: Nat) -> Nat:
    return min(fhi(ms(pa(q)), ms(pb(p))), fhi(ms(pa(p)), ms(pb(q)))) - max(flo(ms(pa(q)), ms(pb(p))), flo(ms(pa(p)), ms(pb(q))))
def sound(k: Nat, l: Nat, p: Nat) -> Nat:
    return 1 if pa(p) < C and pb(p) < C and pl(p) == l and ms(pa(p)) + ms(pb(p)) == k and lv(pa(p)) + lv(pb(p)) <= l and l < cap(k) else 0
assert all(sound(k, l, p0(k, l) + i) == 1 and bw(p0(k, l) + i) <= i + 1 and
           all(zp(zo(p0(k, l) + i) + j) == p0(k, l) + i if j < bw(p0(k, l) + i) else apart(p0(k, l) + i, p0(k, l) + i - j) == 0 for j in range(i + 1))
           for l in range(M) for k in range(6) for i in range(pn(k, l)))
def twice(j: Nat) -> Nat:
    return 1 if j == 0 else 2
def scale(p: Nat, j: Nat) -> Real:
    return twice(j) * (sc(pa(p - j), pb(p)) * sc(pa(p), pb(p - j)))
@table(zo(NP))
def CT(v: Nat) -> Nat:
    p = zp(v)
    q = p - (v - zo(p))
    return 0 if ms(pa(p)) + ms(pb(p)) < 4 else tally(pl(p), pa(p), pb(p), pa(q), pb(q))
@table(zo(NP))
def ZT(v: Nat) -> Real:
    p = zp(v)
    q = p - (v - zo(p))
    return (twice(v - zo(p)) * exact(pl(p), pa(p), pb(p), pa(q), pb(q)) if ms(pa(p)) + ms(pb(p)) < 4 else
            scale(p, v - zo(p)) * (total(pl(p), pa(p), pb(p), pa(q), pb(q)) / 2147483648 - CT(v)))
def err(p: Nat, q: Nat) -> Real:
    return scale(p, p - q) * CT(zo(p) + (p - q)) if q <= p and p - q < bw(p) else 0
def pk(p: Nat) -> Nat:
    return ms(pa(p)) + ms(pb(p))
@table(NP)
def shift(p: Nat) -> Real:
    o = p0(pk(p), pl(p))
    return 7 / 2147483648 * sum(err(p, o + i) + err(o + i, p) for i in range(pn(pk(p), pl(p)))) / 2

# A state whose centre of mass is at rest is fixed by its coefficients X on the npv determinants pv whose two highest orbitals touch.
def npv(k: Nat, l: Nat) -> Nat: ...
def pv(k: Nat, l: Nat, g: Nat) -> Nat: ...
assert all(pv(k, l, g) < NS and sm(pv(k, l, g)) == l for l in range(M) for k in range(6) for g in range(npv(k, l)))
assert all(i != 0 and hd(i) != next1(tl(i)) or sum(1 if pv(ln(i), sm(i), g) == i else 0 for g in range(npv(ln(i), sm(i)))) != 0 for i in range(NS))
def coord(a: Nat, b: Nat, n: Nat, i: Nat) -> Real:
    return sum(sgn(ms(b) * ms(a) + se(i, m)) * B(ms(a), ms(b), 0, n, sm(sb(i, m)) - lv(b)) * (U(sa(i, m), a) * U(sb(i, m), b))
               if ln(sa(i, m)) == ms(a) and lv(a) <= sm(sa(i, m)) and lv(b) <= sm(sb(i, m)) else 0 for m in range(2 ** ln(i)))
@table(size(11), NP)
def X(g: Nat, p: Nat) -> Real:
    return coord(pa(p), pb(p), pl(p) - (lv(pa(p)) + lv(pb(p))), pv(pk(p), pl(p), g)) if g < npv(pk(p), pl(p)) else 0
def ZX(g: Nat, p: Nat) -> Real:
    o = zo(p)
    return shift(p) * X(g, p) + sum(ZT(o + j) * X(g, p - j) for j in range(bw(p)))

# The Coulomb interaction's Gaussians exp(-t^2 r^2) with t > t0. tail(n) is the integral of (1 + 4 t^2)^-(n + 1) over those t.
@table(M + 1)
def tail(n: Nat) -> Real:
    return (pi / 2 - arctan(2 * t0)) / 2 if n == 0 else ((2 * real(n) - 1) * tail(n - 1) - t0 / (1 + 4 * t0 ** 2) ** n) / (2 * real(n))
@table(M)
def coul(l: Nat) -> Real:
    return flux / (sqrt(pi) / 2) * sum((tail(a + b) - tail(a + b + 1)) * B(1, 1, a, b, l) ** 2 for a in range(M) for b in range(M - a))

# Removing one more electron never increases a norm. Tiny multiples, slack, of that absorb what the optimizer leaves over.
# The proof holds for any slack, z0 and z1. These values are the smallest that pass.
def leftover(b: Nat, l: Nat) -> Real: ...
def most(r: Nat, n: Nat) -> Real:
    return B(1, r, n - n // (r + 1), n // (r + 1), n) ** 2
def scalar(k: Nat, l: Nat) -> Real:
    return sum(X(0, p0(k, l) + i) * ZX(0, p0(k, l) + i) for i in range(pn(k, l)))
@table(C, M)
def slack(b: Nat, l: Nat) -> Real:
    return max(0, (scalar(2, l) / coord(1, 1, l, pv(2, l, 0)) ** 2 + sum(leftover(l // 2 + 2, n) if l <= n and l < 2 * Hn else 0 for n in range(M)) - coul(l))
               / most(1, l) + 1e-15 if b == 1 and l % 2 == 1 else leftover(b, l))
def paid(b: Nat) -> Real:
    return sum(0 if l < lv(b) or cap(ms(b) + 1) <= l else slack(b, l) for l in range(M))
z0 = scalar(0, 0) + paid(0) + 1e-15
z1 = scalar(1, 0) + show(paid(1)) + 1e-15
def extra(l: Nat, a: Nat, b: Nat) -> Real:
    return ((slack(b, l) * most(ms(b), l - lv(b)) if a == 1 and l < cap(ms(b) + 1) else 0) + (coul(l) if a == 1 and b == 1 else 0)
            + ((z0 if b == 0 else 0) + (z1 if b == 1 else 0) - paid(b) if a == 0 and l == lv(b) else 0))

# The Coulomb interaction, plus z0 + z1 / flux, less the sum of squares, is a positive interaction of up to five electrons.
@table(size(11), NP)
def H(g: Nat, p: Nat) -> Real:
    return extra(pl(p), pa(p), pb(p)) * X(g, p) - ZX(g, p) if g < npv(pk(p), pl(p)) else 0
def entry(o: Nat, n: Nat, g: Nat, h: Nat) -> Real:
    return sum(X(g, o + i) * H(h, o + i) for i in range(n))
assert bound < show(-(arctan(sqrt(2) * t0) / (2 * sqrt(2)) + 1 / (4 * flux * t0)) / (sqrt(pi) / 2) - (z0 + z1 / flux))
assert all(psd(npv(k, M - 1 - l), lambda g, h: entry(p0(k, M - 1 - l), pn(k, M - 1 - l), g, h)) for k in range(6) for l in range(M))
```

The certificate's arrays, by value or by size: cap = [1, 142, 142, 83, 73, 63, 0, 0]; split = 0.14; leftover: 1007 × 142; lv: 1007; ms: 1007; ce = [1, 2, 26, 243, 1007, 1007]; cfp: 1007 × 1007; hd: 119312; tl: 119312; ln: 119312; sm: 119312; longer: 119311; start: 119312; npv: 6 × 142; pv: 6 × 142 × 286; flo: 6 × 10; fhi: 6 × 10; la: 6 × 10; lb: 6 × 10; ll: 6 × 10; na: 35855 × 6; qq: 35855; jj: 35855; km: 35855; pf: 35855; rowat: 1007 × 1007; rowx: 7797; rowz: 7797; thr = [3114823, 3114741, 3099751, 2954635, 2200834, 780369, 0, 0, 0, 0, 0, 0]; coef: 3114823; p0: 6 × 142; pn: 6 × 142; pa: 96228; pb: 96228; pl: 96228; bw: 96228; bcap: 6 × 10; size = [142, 1007, 24, 119312, 35855, 128, 36, 45508, 7797, 3991781, 96228, 286, 83].

The calls to `show` printed:

```text
0
[-0.4107979930383938421307433 +/- 2.42e-26]
```

## Proof

Comments that start with `-->` or `/->` are Lean's own output: what is new in the first goal and its hypotheses before the next tactic, apart from very long entries. In them, … is a subterm that hasn't changed since that goal or hypothesis was last shown.

```lean
/-! Gaussian integrals, and the orbitals about a point. -/
noncomputable section
open MeasureTheory Finset ComplexConjugate Real
namespace QH

def gs (s : ℝ) (z : ℂ) : ℝ := Real.exp (-s * ‖z‖ ^ 2)
lemma gs_pos (s z) : 0 < gs s z := Real.exp_pos _
lemma gs_le {s : ℝ} (hs : 0 ≤ s) (z) : gs s z ≤ 1 := by
  unfold gs; rw [Real.exp_le_one_iff]; /-> ⊢ -s * ‖z‖ ^ 2 ≤ 0 -/ nlinarith [sq_nonneg ‖z‖]
@[fun_prop] lemma gs_cont {X : Type*} [TopologicalSpace X] {s : X → ℝ} {z : X → ℂ} (hs : Continuous s)
    (hz : Continuous z) : Continuous fun x => gs (s x) (z x) := by unfold gs; /-> ⊢ Continuous fun x => rexp (-s x * ‖z x‖ ^ 2) -/ fun_prop
lemma gs_int {s : ℝ} (hs : 0 < s) : ∫ z, gs s z = π / s := by
  unfold gs; rw [GaussianFourier.integral_rexp_neg_mul_sq_norm hs]; /-> ⊢ (π / s) ^ (↑(Module.finrank ℝ ℂ) / 2) = π / s -/ simp
lemma gs_ible {s : ℝ} (hs : 0 < s) : Integrable (gs s) :=
  Integrable.of_integral_ne_zero (by rw [gs_int hs]; /-> ⊢ π / s ≠ 0 -/ positivity)
lemma gs_cast (s : ℝ) (z : ℂ) : (gs s z : ℂ) = Complex.exp (-s * (z * conj z)) := by
  unfold gs; push_cast; /-> ⊢ Complex.exp (-↑s * ↑‖z‖ ^ 2) = Complex.exp (-↑s * (z * (starRingEnd ℂ) z)) -/ rw [Complex.mul_conj']

@[fun_prop] def Tame (f : ℂ → ℂ) : Prop :=
  Continuous f ∧ ∃ C A : ℝ, 0 ≤ C ∧ 0 ≤ A ∧ ∀ z, ‖f z‖ ≤ C * Real.exp (A * ‖z‖)
@[fun_prop] lemma Tame.const (c : ℂ) : Tame fun _ => c := ⟨by fun_prop, ‖c‖, 0, by simp⟩
@[fun_prop] lemma Tame.id : Tame fun z => z :=
  ⟨by fun_prop, 1, 1, by simp, by simp, fun z => by simp; /-> ⊢ ‖z‖ ≤ rexp ‖z‖ -/ linarith [Real.add_one_le_exp ‖z‖]⟩
@[fun_prop] lemma Tame.add {f g} (hf : Tame f) (hg : Tame g) : Tame fun z => f z + g z := by
  obtain ⟨c, C, A, hC, hA, h⟩ := hf; obtain ⟨c', C', A', hC', hA', h'⟩ := hg
  --> c : Continuous f;  C A : ℝ;  hC : 0 ≤ C;  hA : 0 ≤ A;  h : ∀ (z : ℂ), ‖f z‖ ≤ C * rexp (A * ‖z‖)
  --> c' : Continuous g;  C' A' : ℝ;  hC' : 0 ≤ C';  hA' : 0 ≤ A'
  --> h' : ∀ (z : ℂ), ‖g z‖ ≤ C' * rexp (A' * ‖z‖)
  refine ⟨c.add c', C + C', A + A', by positivity, by positivity, fun z => (norm_add_le _ _).trans ?_⟩
  --> z : ℂ  ⊢ ‖f z‖ + ‖g z‖ ≤ (C + C') * rexp ((A + A') * ‖z‖)
  rw [add_mul]; /-> ⊢ ‖f z‖ + ‖g z‖ ≤ C * rexp ((A + A') * ‖z‖) + C' * rexp ((A + A') * ‖z‖) -/ refine add_le_add ((h z).trans ?_) ((h' z).trans ?_) <;> gcongr <;> linarith
@[fun_prop] lemma Tame.mul {f g} (hf : Tame f) (hg : Tame g) : Tame fun z => f z * g z := by
  obtain ⟨c, C, A, hC, hA, h⟩ := hf; obtain ⟨c', C', A', hC', hA', h'⟩ := hg
  --> c : Continuous f;  C A : ℝ;  hC : 0 ≤ C;  hA : 0 ≤ A;  h : ∀ (z : ℂ), ‖f z‖ ≤ C * rexp (A * ‖z‖)
  --> c' : Continuous g;  C' A' : ℝ;  hC' : 0 ≤ C';  hA' : 0 ≤ A'
  --> h' : ∀ (z : ℂ), ‖g z‖ ≤ C' * rexp (A' * ‖z‖)
  refine ⟨c.mul c', C * C', A + A', by positivity, by positivity, fun z => ?_⟩
  --> z : ℂ  ⊢ ‖(fun z => f z * g z) z‖ ≤ C * C' * rexp ((A + A') * ‖z‖)
  rw [norm_mul]; refine (mul_le_mul (h z) (h' z) (by positivity) (by positivity)).trans (le_of_eq ?_)
  --> ⊢ C * rexp (A * ‖z‖) * (C' * rexp (A' * ‖z‖)) = C * C' * rexp ((A + A') * ‖z‖)
  rw [add_mul, Real.exp_add]; /-> ⊢ C * rexp (A * ‖z‖) * (C' * rexp (A' * ‖z‖)) = C * C' * (rexp (A * ‖z‖) * rexp (A' * ‖z‖)) -/ ring
@[fun_prop] lemma Tame.cj {f} (hf : Tame f) : Tame fun z => conj (f z) :=
  ⟨Complex.continuous_conj.comp hf.1, by simpa only [Complex.norm_conj] using hf.2⟩
@[fun_prop] lemma Tame.neg {f} (hf : Tame f) : Tame fun z => -f z := by
  simpa using (Tame.const (-1)).mul hf
@[fun_prop] lemma Tame.sub {f g} (hf : Tame f) (hg : Tame g) : Tame fun z => f z - g z := hf.add hg.neg
@[fun_prop] lemma Tame.div {f} (hf : Tame f) (c : ℂ) : Tame fun z => f z / c := hf.mul (Tame.const c⁻¹)
@[fun_prop] lemma Tame.pow {f} (hf : Tame f) (n : ℕ) : Tame fun z => f z ^ n := by
  induction n with
  --> ⊢ Tame fun z => f z ^ 0
  | zero => simpa using Tame.const 1
  --> ih : Tame fun z => f z ^ n  ⊢ Tame fun z => f z ^ (n + 1)
  | succ n ih => simpa [pow_succ] using ih.mul hf
def ex (w z : ℂ) : ℂ := Complex.exp (w * z)
@[fun_prop] lemma Tame.exp (w : ℂ) : Tame fun z => ex w z :=
  ⟨by unfold ex; fun_prop, 1, ‖w‖, by simp, by simp, fun z => by
    --> ⊢ ‖(fun z => ex w z) z‖ ≤ 1 * rexp (‖w‖ * ‖z‖)
    simpa [ex] using Complex.norm_exp_le_exp_norm (w * z)⟩
lemma Tame.bound {f} (hf : Tame f) {s : ℝ} (hs : 0 < s) : ∃ C, 0 ≤ C ∧ ∀ z, ‖f z * gs s z‖ ≤ C * gs (s / 2) z := by
  obtain ⟨c, C, A, hC, hA, h⟩ := hf
  --> c : Continuous f;  C A : ℝ;  hC : 0 ≤ C;  hA : 0 ≤ A;  h : ∀ (z : ℂ), ‖f z‖ ≤ C * rexp (A * ‖z‖)
  refine ⟨C * Real.exp (s / 2 * (A / s) ^ 2), by positivity, fun z => ?_⟩
  --> z : ℂ  ⊢ ‖f z * ↑(gs s z)‖ ≤ C * rexp (s / 2 * (A / s) ^ 2) * gs (s / 2) z
  rw [norm_mul, Complex.norm_of_nonneg (gs_pos s z).le]
  --> ⊢ ‖f z‖ * gs s z ≤ C * rexp (s / 2 * (A / s) ^ 2) * gs (s / 2) z
  refine (mul_le_mul_of_nonneg_right (h z) (gs_pos s z).le).trans ?_
  --> ⊢ C * rexp (A * ‖z‖) * gs s z ≤ C * rexp (s / 2 * (A / s) ^ 2) * gs (s / 2) z
  unfold gs; rw [mul_assoc, mul_assoc, ← Real.exp_add, ← Real.exp_add]; gcongr C * Real.exp ?_
  --> ⊢ A * ‖z‖ + -s * ‖z‖ ^ 2 ≤ s / 2 * (A / s) ^ 2 + -(s / 2) * ‖z‖ ^ 2
  obtain ⟨B, rfl⟩ : ∃ B, A = B * s := ⟨A / s, by field_simp⟩
  --> ⊢ B * s * ‖z‖ + -s * ‖z‖ ^ 2 ≤ s / 2 * (B * s / s) ^ 2 + -(s / 2) * ‖z‖ ^ 2
  rw [mul_div_cancel_right₀ _ hs.ne']; /-> ⊢ B * s * ‖z‖ + -s * ‖z‖ ^ 2 ≤ s / 2 * B ^ 2 + -(s / 2) * ‖z‖ ^ 2 -/ nlinarith [mul_nonneg hs.le (sq_nonneg (B - ‖z‖))]
lemma Tame.ible {f} (hf : Tame f) {s : ℝ} (hs : 0 < s) : Integrable fun z => f z * gs s z := by
  obtain ⟨C, -, h⟩ := hf.bound hs
  --> C : ℝ;  h : ∀ (z : ℂ), ‖f z * ↑(gs s z)‖ ≤ C * gs (s / 2) z
  have := hf.1
  --> this : Continuous f
  exact ((gs_ible (half_pos hs)).const_mul C).mono' (Continuous.aestronglyMeasurable (by fun_prop)) (.of_forall h)

/-- The Wirtinger derivatives of `f` at `z` are `u` and `v`. -/
def HasW {E : Type*} [NormedAddCommGroup E] [NormedSpace ℂ E] (f : ℂ → E) (u v : E) (z : ℂ) : Prop :=
  ∀ h : ℂ, HasDerivAt (fun t : ℝ => f (z + t • h)) (h • u + conj h • v) 0
section
variable {E : Type*} [NormedAddCommGroup E] [NormedSpace ℂ E] {z : ℂ}
lemma HasW.of {f g : ℂ → E} {u v u' v'} (h : HasW f u v z) (hf : ∀ z, g z = f z) (hu : u' = u) (hv : v' = v) :
    HasW g u' v' z := by rwa [funext hf, hu, hv]
lemma HasW.const (c : E) : HasW (fun _ => c) 0 0 z := fun h => by simpa using hasDerivAt_const _ c
lemma HasW.add {f g : ℂ → E} {u v u' v'} (hf : HasW f u v z) (hg : HasW g u' v' z) :
    HasW (fun z => f z + g z) (u + u') (v + v') z := fun h => ((hf h).add (hg h)).congr_deriv (by module)
lemma HasW.sum {ι} (s : Finset ι) {f : ι → ℂ → E} {u v : ι → E} (hf : ∀ i, HasW (f i) (u i) (v i) z) :
    HasW (fun z => ∑ i ∈ s, f i z) (∑ i ∈ s, u i) (∑ i ∈ s, v i) z := fun h =>
  (HasDerivAt.fun_sum fun i _ => hf i h).congr_deriv (by simp [smul_sum, sum_add_distrib])
lemma HasW.smul {f : ℂ → ℂ} {g : ℂ → E} {u v u' v'} (hf : HasW f u v z) (hg : HasW g u' v' z) :
    HasW (fun z => f z • g z) (u • g z + f z • u') (v • g z + f z • v') z := fun h =>
  ((hf h).smul (hg h)).congr_deriv (by simp only [zero_smul, add_zero, smul_eq_mul]; /-> ⊢ f z • (h • u' + (starRingEnd ℂ) h • v') + (h * u + (starRingEnd ℂ) h * v) • g z = h • (u • g z + f z • u') + (starRingEnd ℂ) h • (v • g z + f z • v') -/ module)
lemma HasW.mul {f g : ℂ → ℂ} {u v u' v'} (hf : HasW f u v z) (hg : HasW g u' v' z) :
    HasW (fun z => f z * g z) (u * g z + f z * u') (v * g z + f z * v') z := hf.smul hg
lemma HasW.clm {f : ℂ → E} {u v} (hf : HasW f u v z) (L : E →L[ℂ] E) : HasW (fun z => L (f z)) (L u) (L v) z :=
  fun h => ((L.restrictScalars ℝ).hasFDerivAt.comp_hasDerivAt _ (hf h)).congr_deriv (by simp)
lemma HasW.id : HasW (fun z => z) 1 0 z := fun h => by
  --> ⊢ HasDerivAt (fun t => (fun z => z) (z + t • h)) (h • 1 + (starRingEnd ℂ) h • 0) 0
  simpa using ((hasDerivAt_id (0 : ℝ)).smul_const h).const_add z
lemma HasW.cj {f : ℂ → ℂ} {u v} (hf : HasW f u v z) : HasW (fun z => conj (f z)) (conj v) (conj u) z :=
  fun h => (hf h).star.congr_deriv (by simp; /-> ⊢ (starRingEnd ℂ) h * (starRingEnd ℂ) u + h * (starRingEnd ℂ) v = h * (starRingEnd ℂ) v + (starRingEnd ℂ) h * (starRingEnd ℂ) u -/ ring)
lemma HasW.comp {f g : ℂ → ℂ} {u v d} (hf : HasW f u v z) (hg : HasDerivAt g d (f z)) :
    HasW (fun z => g (f z)) (d * u) (d * v) z := fun h =>
  (hg.comp_of_eq (0 : ℝ) (hf h) (by simp)).congr_deriv (by simp; /-> ⊢ d * (h * u + (starRingEnd ℂ) h * v) = h * (d * u) + (starRingEnd ℂ) h * (d * v) -/ ring)
lemma HasW.gauss (s : ℝ) : HasW (fun z => (gs s z : ℂ)) (-s * conj z * gs s z) (-s * z * gs s z) z :=
  (((HasW.const (-s : ℂ)).mul (HasW.id.mul HasW.id.cj)).comp (Complex.hasDerivAt_exp _)).of (gs_cast s)
    (by simp [gs_cast]; ring) (by simp [gs_cast]; /-> ⊢ ↑s * z * Complex.exp (-(↑s * (z * (starRingEnd ℂ) z))) = Complex.exp (-(↑s * (z * (starRingEnd ℂ) z))) * (↑s * z) -/ ring)
end

lemma intW {f u v : ℂ → ℂ} (hf : Integrable f) (hu : Integrable u) (hv : Integrable v)
    (h : ∀ z, HasW f (u z) (v z) z) : ∫ z, u z = 0 ∧ ∫ z, v z = 0 := by
  have key (w : ℂ) : w * (∫ z, u z) + conj w * ∫ z, v z = 0 := by
    have := integral_bilinear_hasLineDerivAt_right_eq_neg_left_of_integrable (μ := volume)
      (f := fun _ : ℂ => (1 : ℂ)) (f' := fun _ => 0) (g := f) (g' := fun z => w * u z + conj w * v z) (v := w)
      (B := ContinuousLinearMap.mul ℝ ℂ) (by simp) (by simp; /-> ⊢ Integrable (fun x => w * u x + (starRingEnd ℂ) w * v x) volume -/ exact (hu.const_mul w).add (hv.const_mul _))
      (by simpa using hf) (by intros; exact hasDerivAt_const _ _) (by intro z; intros; /-> z : ℂ;  a✝ : z ∈ tsupport fun x => 1  ⊢ HasLineDerivAt ℝ f (w * u z + (starRingEnd ℂ) w * v z) z w -/ exact h z w)
    --> this : ∫ (x : ℂ), ((ContinuousLinearMap.mul ℝ ℂ) 1) (w * u x + (starRingEnd ℂ) w * v x) = -∫ (x : ℂ), ((ContinuousLinearMap.mul ℝ ℂ) 0) (f x)
    simp at this
    --> this : ∫ (x : ℂ), w * u x + (starRingEnd ℂ) w * v x = 0
    rwa [integral_add (hu.const_mul w) (hv.const_mul _), integral_const_mul, integral_const_mul] at this
  have a := key 1; have b := key Complex.I; simp at a b
  --> a : (∫ (z : ℂ), u z) + ∫ (z : ℂ), v z = 0
  --> b : (Complex.I * ∫ (z : ℂ), u z) + -(Complex.I * ∫ (z : ℂ), v z) = 0
  have c : (∫ z, u z) = ∫ z, v z := mul_left_cancel₀ Complex.I_ne_zero (by linear_combination b)
  exact ⟨by linear_combination (a + c) / 2, by linear_combination (a - c) / 2⟩

lemma mean {f : ℂ → ℂ} (hf : Tame f) (hd : Differentiable ℂ f) {s : ℝ} (hs : 0 < s) :
    ∫ z, f z * gs s z = π / s * f 0 := by
  have hg : Differentiable ℂ (dslope f 0) := differentiableOn_univ.1
    ((Complex.differentiableOn_dslope Filter.univ_mem).2 hd.differentiableOn)
  have e (z : ℂ) : z * dslope f 0 z = f z - f 0 := by simpa using sub_smul_dslope f 0 z
  have tg : Tame (dslope f 0) := by
    obtain ⟨-, C, A, hC, hA, h⟩ := hf.sub (Tame.const (f 0))
    --> C A : ℝ;  hC : 0 ≤ C;  hA : 0 ≤ A;  h : ∀ (z : ℂ), ‖(fun z => f z - f 0) z‖ ≤ C * rexp (A * ‖z‖)
    obtain ⟨B, hB⟩ := (isCompact_closedBall (0 : ℂ) 1).exists_bound_of_continuousOn hg.continuous.continuousOn
    --> B : ℝ;  hB : ∀ x ∈ Metric.closedBall 0 1, ‖dslope f 0 x‖ ≤ B
    refine ⟨hg.continuous, C + |B|, A, by positivity, hA, fun z => ?_⟩
    --> z : ℂ  ⊢ ‖dslope f 0 z‖ ≤ (C + |B|) * rexp (A * ‖z‖)
    have h1 : 1 ≤ Real.exp (A * ‖z‖) := Real.one_le_exp (by positivity)
    rcases le_total ‖z‖ 1 with hz | hz
    --> hz : ‖z‖ ≤ 1
    · have := hB z (by simpa); /-> this : ‖dslope f 0 z‖ ≤ B -/ nlinarith [le_abs_self B, abs_nonneg B]
    --> hz : 1 ≤ ‖z‖
    · have := h z; simp only [← e, norm_mul] at this; /-> this : ‖z‖ * ‖dslope f 0 z‖ ≤ C * rexp (A * ‖z‖) -/ nlinarith [abs_nonneg B, norm_nonneg (dslope f 0 z)]
  have tg' : Tame (deriv (dslope f 0)) := by
    obtain ⟨-, C, A, hC, hA, h⟩ := tg
    --> C A : ℝ;  hC : 0 ≤ C;  hA : 0 ≤ A;  h : ∀ (z : ℂ), ‖dslope f 0 z‖ ≤ C * rexp (A * ‖z‖)
    refine ⟨(hg.contDiff (n := 1)).continuous_deriv le_rfl, C * Real.exp A, A, by positivity, hA, fun z => ?_⟩
    --> z : ℂ  ⊢ ‖deriv (dslope f 0) z‖ ≤ C * rexp A * rexp (A * ‖z‖)
    rw [← div_one (_ * _)]
    --> ⊢ ‖deriv (dslope f 0) z‖ ≤ C * rexp A * rexp (A * ‖z‖) / 1
    refine Complex.norm_deriv_le_of_forall_mem_sphere_norm_le one_pos hg.diffContOnCl fun w hw => (h w).trans ?_
    --> w : ℂ;  hw : w ∈ Metric.sphere z 1  ⊢ C * rexp (A * ‖w‖) ≤ C * rexp A * rexp (A * ‖z‖)
    rw [mul_assoc, ← Real.exp_add]; gcongr; rw [mem_sphere_iff_norm] at hw; /-> hw : ‖w - z‖ = 1  ⊢ A * ‖w‖ ≤ A + A * ‖z‖ -/ nlinarith [norm_sub_norm_le w z]
  have := (intW (tg.ible hs) (Tame.ible (f := fun z => deriv (dslope f 0) z - s * conj z * dslope f 0 z)
    (tg'.sub (Tame.mul (by fun_prop) tg)) hs) (((hf.sub (Tame.const (f 0))).ible hs).const_mul (-s : ℂ))
    fun z => ((HasW.id.comp (hg z).hasDerivAt).mul (HasW.gauss s)).of (fun _ => rfl) (by ring) (by rw [← e]; ring)).2
  --> this : ∫ (z : ℂ), -↑s * ((f z - f 0) * ↑(gs s z)) = 0
  rw [integral_const_mul] at this
  --> this : -↑s * ∫ (a : ℂ), (f a - f 0) * ↑(gs s a) = 0
  simp only [sub_mul, mul_eq_zero, neg_eq_zero, Complex.ofReal_eq_zero, hs.ne', false_or] at this
  --> this : ∫ (a : ℂ), f a * ↑(gs s a) - f 0 * ↑(gs s a) = 0
  rw [integral_sub (hf.ible hs) ((Tame.const _).ible hs), integral_const_mul, integral_complex_ofReal, gs_int hs] at this
  --> this : (∫ (a : ℂ), f a * ↑(gs s a)) - f 0 * ↑(π / s) = 0
  push_cast at this; /-> this : (∫ (a : ℂ), f a * ↑(gs s a)) - f 0 * (↑π / ↑s) = 0 -/ linear_combination this

lemma repro {s : ℝ} (hs : 0 < s) (a : ℕ) (F : ℕ → ℂ → ℂ) (ht : ∀ a, Tame (F a))
    (hd : ∀ a z, HasDerivAt (F a) (F (a + 1) z) z) :
    ∫ z, conj z ^ a * F 0 z * gs s z = π / s ^ (a + 1) * F a 0 := by
  induction a generalizing F with
  --> ⊢ ∫ (z : ℂ), (starRingEnd ℂ) z ^ 0 * F 0 z * ↑(gs s z) = ↑π / ↑s ^ (0 + 1) * F 0 0
  | zero => simpa using mean (ht 0) (fun z => (hd 0 z).differentiableAt) hs
  | succ a ih =>
    --> ih : ∀ (F : ℕ → ℂ → ℂ), (∀ (a : ℕ), Tame (F a)) → (∀ (a : ℕ) (z : ℂ), HasDerivAt (F a) (F (a + 1) z) z) → ∫ (z : ℂ), (starRingEnd ℂ) z ^ a * F 0 z * ↑(gs s z) = ↑π / ↑s ^ (a + 1) * F a 0
    --> ⊢ ∫ (z : ℂ), (starRingEnd ℂ) z ^ (a + 1) * F 0 z * ↑(gs s z) = ↑π / ↑s ^ (a + 1 + 1) * F (a + 1) 0
    have i (a b : ℕ) : Integrable fun z => conj z ^ a * F b z * gs s z := ((Tame.id.cj.pow a).mul (ht b)).ible hs
    have t : Tame fun z => a * conj z ^ (a - 1) - s * z * conj z ^ a := by fun_prop
    have := (intW (i a 0) ((i a 1).sub ((i (a + 1) 0).const_mul (s : ℂ))) ((t.mul (ht 0)).ible hs) fun z =>
      (((HasW.id.cj.comp (hasDerivAt_pow a _)).mul (HasW.id.comp (hd 0 z))).mul (HasW.gauss s)).of (fun _ => rfl)
      (by simp; ring) (by simp; ring)).1
    --> this : ∫ (z : ℂ), ((fun z => (starRingEnd ℂ) z ^ a * F 1 z * ↑(gs s z)) - fun x => ↑s * ((starRingEnd ℂ) x ^ (a + 1) * F 0 x * ↑(gs s x))) z = 0
    simp only [Pi.sub_apply] at this
    --> this : ∫ (z : ℂ), … - ↑s * ((starRingEnd ℂ) z ^ (a + 1) * F 0 z * ↑(gs s z)) = 0
    rw [integral_sub (i a 1) ((i _ _).const_mul _), integral_const_mul,
      ih (fun a => F (a + 1)) (fun _ => ht _) (fun _ => hd _)] at this
    --> this : ↑π / ↑s ^ (a + 1) * F (a + 1) 0 - ↑s * ∫ (a_1 : ℂ), (starRingEnd ℂ) a_1 ^ (a + 1) * F 0 a_1 * ↑(gs s a_1) = 0
    have h0 : (s : ℂ) ≠ 0 := by exact_mod_cast hs.ne'
    apply mul_left_cancel₀ h0; rw [← sub_eq_zero.1 this]; field_simp; /-> ⊢ F (a + 1) 0 * ↑s ^ (a + 1 + 1) = ↑s ^ (a + 1) * F (a + 1) 0 * ↑s -/ ring

/-- `(2 ∂ₓ - y)^a x^b`. -/
def He : ℕ → ℕ → ℂ → ℂ → ℂ
  | 0, b, x, _ => x ^ b
  | a + 1, b, x, y => 2 * b * He a (b - 1) x y - y * He a b x y
@[fun_prop] lemma Tame.he {f g} (hf : Tame f) (hg : Tame g) (a b) : Tame fun z => He a b (f z) (g z) := by
  induction a generalizing b with
  --> ⊢ Tame fun z => He 0 b (f z) (g z)
  | zero => exact hf.pow b
  --> ih : ∀ (b : ℕ), Tame fun z => He a b (f z) (g z)  ⊢ Tame fun z => He (a + 1) b (f z) (g z)
  | succ a ih => exact ((Tame.const _).mul (ih _)).sub (hg.mul (ih _))
lemma he_deriv {𝕜} [NontriviallyNormedField 𝕜] [NormedAlgebra 𝕜 ℂ] {f g : 𝕜 → ℂ} {u v t} (hf : HasDerivAt f u t)
    (hg : HasDerivAt g v t) (a b : ℕ) : HasDerivAt (fun t => He a b (f t) (g t))
    (u * (b * He a (b - 1) (f t) (g t)) - v * (a * He (a - 1) b (f t) (g t))) t := by
  induction a generalizing b with
  --> ⊢ HasDerivAt (fun t => He 0 b (f t) (g t)) (u * (↑b * He 0 (b - 1) (f t) (g t)) - v * (↑0 * He (0 - 1) b (f t) (g t))) t
  | zero => exact (hf.fun_pow b).congr_deriv (by simp [He]; /-> ⊢ ↑b * f t ^ (b - 1) * u = u * (↑b * f t ^ (b - 1)) -/ ring)
  | succ a ih =>
    --> ih : ∀ (b : ℕ), HasDerivAt (fun t => He a b (f t) (g t)) (u * (↑b * He a (b - 1) (f t) (g t)) - v * (↑a * He (a - 1) b (f t) (g t))) t
    --> ⊢ HasDerivAt (fun t => He (a + 1) b (f t) (g t)) (u * (↑b * He (a + 1) (b - 1) (f t) (g t)) - v * (↑(a + 1) * He (a + 1 - 1) b (f t) (g t))) t
    refine (((ih (b - 1)).const_mul (2 * b : ℂ)).sub (hg.mul (ih b))).congr_deriv ?_
    --> ⊢ 2 * ↑b * (u * (↑(b - 1) * He a (b - 1 - 1) (f t) (g t)) - v * (↑a * He (a - 1) (b - 1) (f t) (g t))) - (v * He a b (f t) (g t) + g t * (u * (↑b * He a (b - 1) (f t) (g t)) - v * (↑a * He (a - 1) b (f t) (g t)))) = … - …
    cases a <;> simp [He] <;> ring

def nrm : ℕ → ℝ
  | 0 => 1
  | a + 1 => nrm a * (√2 * √(a + 1))
lemma nrm_pos (a) : 0 < nrm a := by induction a <;> unfold nrm <;> positivity
lemma nrm_ne (a) : (nrm a : ℂ) ≠ 0 := by exact_mod_cast (nrm_pos a).ne'
lemma nrm_sq (a) : nrm a ^ 2 = 2 ^ a * a.factorial := by
  induction a with
  --> ⊢ nrm 0 ^ 2 = 2 ^ 0 * ↑(Nat.factorial 0)
  | zero => simp [nrm]
  | succ a ih =>
    --> ih : nrm a ^ 2 = 2 ^ a * ↑a.factorial  ⊢ nrm (a + 1) ^ 2 = 2 ^ (a + 1) * ↑(a + 1).factorial
    rw [nrm, mul_pow, mul_pow, ih, sq_sqrt (by positivity), sq_sqrt (by positivity), Nat.factorial_succ]; push_cast; /-> ⊢ 2 ^ a * ↑a.factorial * (2 * (↑a + 1)) = 2 ^ (a + 1) * ((↑a + 1) * ↑a.factorial) -/ ring

/-- The overlap of the orbital `a` about `R` with the orbital `b` about the origin. -/
def Dm (a b : ℕ) (R : ℂ) : ℂ := He a b R (conj R) / (nrm a * nrm b) * gs (1 / 4) R
lemma Dm_W (a b : ℕ) (R : ℂ) : HasW (Dm a b) ((√2 / 2 : ℝ) * (√(a + 1 : ℝ) * Dm (a + 1) b R) + conj R / 4 * Dm a b R)
    (-(√2 / 2 : ℝ) * (√(a : ℝ) * Dm (a - 1) b R) - R / 4 * Dm a b R) R := by
  have h : HasW (fun R => He a b R (conj R)) (b * He a (b - 1) R (conj R)) (-(a * He (a - 1) b R (conj R))) R :=
    fun h => (he_deriv (HasW.id h) (HasW.id.cj h) a b).congr_deriv (by simp; /-> h : ℂ  ⊢ h * (↑b * He a (b - 1) R ((starRingEnd ℂ) R)) - (starRingEnd ℂ) h * (↑a * He (a - 1) b R ((starRingEnd ℂ) R)) = h * (↑b * He a (b - 1) R ((starRingEnd ℂ) R)) + -((starRingEnd ℂ) h * (↑a * He (a - 1) b R ((starRingEnd ℂ) R))) -/ ring)
  have s2 : ((√2 : ℝ) : ℂ) ≠ 0 := by simp
  have sa (a : ℕ) : ((√(a + 1) : ℝ) : ℂ) ≠ 0 := Complex.ofReal_ne_zero.2 (by positivity)
  have := nrm_ne b
  --> this : ↑(nrm b) ≠ 0
  refine ((h.mul (HasW.const (nrm a * nrm b : ℂ)⁻¹)).mul (HasW.gauss (1 / 4))).of (fun _ => rfl) ?_ ?_
  --> ⊢ … + (starRingEnd ℂ) R / 4 * Dm a b R = (↑b * He a (b - 1) R ((starRingEnd ℂ) R) * (↑(nrm a) * ↑(nrm b))⁻¹ + He a b R ((starRingEnd ℂ) R) * 0) * ↑(gs (1 / 4) R) + He a b R ((starRingEnd ℂ) R) * (↑(nrm a) * ↑(nrm b))⁻¹ * (-↑(1 / 4) * (starRingEnd ℂ) R * ↑(gs (1 / 4) R))
  · have := nrm_ne a; have := sa a; simp only [Dm, nrm, He]; push_cast; field_simp; /-> this✝ : ↑(nrm a) ≠ 0;  this : ↑√(↑a + 1) ≠ 0  ⊢ ↑(gs (1 / 4) R) * ((2 * ↑b * He a (b - 1) R ((starRingEnd ℂ) R) - (starRingEnd ℂ) R * He a b R ((starRingEnd ℂ) R)) * 4 + 2 * (starRingEnd ℂ) R * He a b R ((starRingEnd ℂ) R)) = 2 * ↑(gs (1 / 4) R) * (4 * (… + He a b R ((starRingEnd ℂ) R) * ↑(nrm a) * ↑(nrm b) * 0) + -((starRingEnd ℂ) R * He a b R ((starRingEnd ℂ) R))) -/ ring
  --> ⊢ … - R / 4 * Dm a b R = (-(↑a * He (a - 1) b R ((starRingEnd ℂ) R)) * (↑(nrm a) * ↑(nrm b))⁻¹ + He a b R ((starRingEnd ℂ) R) * 0) * ↑(gs (1 / 4) R) + He a b R ((starRingEnd ℂ) R) * (↑(nrm a) * ↑(nrm b))⁻¹ * (-↑(1 / 4) * R * ↑(gs (1 / 4) R))
  · cases a with
    --> h : HasW (fun R => He 0 b R ((starRingEnd ℂ) R)) (↑b * He 0 (b - 1) R ((starRingEnd ℂ) R)) (-(↑0 * He (0 - 1) b R ((starRingEnd ℂ) R))) R
    --> ⊢ -↑(√2 / 2) * (↑√↑0 * Dm (0 - 1) b R) - R / 4 * Dm 0 b R = (-(↑0 * He (0 - 1) b R ((starRingEnd ℂ) R)) * (↑(nrm 0) * ↑(nrm b))⁻¹ + He 0 b R ((starRingEnd ℂ) R) * 0) * ↑(gs (1 / 4) R) + He 0 b R ((starRingEnd ℂ) R) * (↑(nrm 0) * ↑(nrm b))⁻¹ * (-↑(1 / 4) * R * ↑(gs (1 / 4) R))
    | zero => simp [Dm]; /-> ⊢ R / 4 * (He 0 b R ((starRingEnd ℂ) R) / (↑(nrm 0) * ↑(nrm b)) * ↑(gs 4⁻¹ R)) = He 0 b R ((starRingEnd ℂ) R) * ((↑(nrm b))⁻¹ * (↑(nrm 0))⁻¹) * (4⁻¹ * R * ↑(gs 4⁻¹ R)) -/ ring
    | succ a =>
      --> h : HasW (fun R => He (a + 1) b R ((starRingEnd ℂ) R)) (↑b * He (a + 1) (b - 1) R ((starRingEnd ℂ) R)) (-(↑(a + 1) * He (a + 1 - 1) b R ((starRingEnd ℂ) R))) R
      --> ⊢ -↑(√2 / 2) * (↑√↑(a + 1) * Dm (a + 1 - 1) b R) - R / 4 * Dm (a + 1) b R = (-(↑(a + 1) * He (a + 1 - 1) b R ((starRingEnd ℂ) R)) * (↑(nrm (a + 1)) * ↑(nrm b))⁻¹ + He (a + 1) b R ((starRingEnd ℂ) R) * 0) * ↑(gs (1 / 4) R) + He (a + 1) b R ((starRingEnd ℂ) R) * (↑(nrm (a + 1)) * ↑(nrm b))⁻¹ * (-↑(1 / 4) * R * ↑(gs (1 / 4) R))
      have := nrm_ne a; have := sa a
      --> this✝ : ↑(nrm a) ≠ 0;  this : ↑√(↑a + 1) ≠ 0
      have e : ((a + 1 : ℕ) : ℂ) = (√(a + 1) : ℝ) ^ 2 := by rw [← Complex.ofReal_pow, sq_sqrt (by positivity)]; /-> ⊢ ↑(a + 1) = ↑(↑a + 1) -/ simp
      have e2 : √2 / 2 = 1 / √2 := Real.sqrt_div_self'
      rw [e, e2]; simp only [Dm, nrm, Nat.add_sub_cancel]; push_cast; field_simp; /-> ⊢ ↑(gs (1 / 4) R) * (-(↑√(↑a + 1) ^ 2 * He a b R ((starRingEnd ℂ) R) * 4) - R * He (a + 1) b R ((starRingEnd ℂ) R)) = ↑(gs (1 / 4) R) * (↑√(↑a + 1) * 4 * (-(↑√(↑a + 1) * He a b R ((starRingEnd ℂ) R)) + ↑√2 * ↑(nrm a) * ↑(nrm b) * He (a + 1) b R ((starRingEnd ℂ) R) * 0) + -(R * He (a + 1) b R ((starRingEnd ℂ) R))) -/ ring

def ob (R : ℂ) (a : ℕ) (z : ℂ) : ℂ := (z - R) ^ a / nrm a * (ex (conj R / 2) z * gs (1 / 4) R)
@[fun_prop] lemma ob_tame (R a) : Tame fun z => ob R a z := by unfold ob; /-> ⊢ Tame fun z => (z - R) ^ a / ↑(nrm a) * (ex ((starRingEnd ℂ) R / 2) z * ↑(gs (1 / 4) R)) -/ fun_prop
lemma ob_zero (a z) : ob 0 a z = z ^ a / nrm a := by simp [ob, ex, gs]
/-- The matrix element of the potential `h`. -/
def ip (h : ℂ → ℝ) (f g : ℂ → ℂ) : ℂ := ∫ z, h z * (conj (f z) * g z / (2 * π) * gs (1 / 2) z)

lemma ip_ob {s : ℝ} (hs : 0 ≤ s) (R : ℂ) (a : ℕ) (g : ℂ → ℂ) (F : ℕ → ℂ → ℂ) (ht : ∀ a, Tame (F a))
    (hd : ∀ a z, HasDerivAt (F a) (F (a + 1) z) z) (h0 : ∀ u, F 0 u = g (u + R) * ex (-conj R / 2) u * gs (1 / 4) R) :
    ip (fun z => gs s (z - R)) (ob R a) g = ((1 + 2 * s)⁻¹ ^ (a + 1) : ℝ) * (2 ^ a * F a 0 / nrm a) := by
  have h := repro (s := (1 + 2 * s) / 2) (by positivity) a F ht hd
  --> h : ∫ (z : ℂ), (starRingEnd ℂ) z ^ a * F 0 z * ↑(gs ((1 + 2 * s) / 2) z) = ↑π / ↑((1 + 2 * s) / 2) ^ (a + 1) * F a 0
  have hp : (π : ℂ) ≠ 0 := by simp
  have := nrm_ne a
  --> this : ↑(nrm a) ≠ 0
  have h1 : (1 + 2 * s : ℂ) ≠ 0 := by exact_mod_cast (by positivity : 1 + 2 * s ≠ 0)
  calc _ = (∫ z, conj z ^ a * F 0 z * gs ((1 + 2 * s) / 2) z) / (2 * π * nrm a) := by
        rw [ip, ← integral_add_right_eq_self _ R, ← integral_div]; congr 1; ext u
        --> u : ℂ
        --> ⊢ ↑(gs s (u + R - R)) * ((starRingEnd ℂ) (ob R a (u + R)) * g (u + R) / (2 * ↑π) * ↑(gs (1 / 2) (u + R))) = (starRingEnd ℂ) u ^ a * F 0 u * ↑(gs ((1 + 2 * s) / 2) u) / (2 * ↑π * ↑(nrm a))
        have e : gs s u * conj (ex (conj R / 2) (u + R)) * gs (1 / 2) (u + R) = ex (-conj R / 2) u * gs ((1 + 2 * s) / 2) u := by
          simp only [gs_cast, ex, ← Complex.exp_conj, ← Complex.exp_add]; congr 1; simp [map_ofNat]; /-> ⊢ -(↑s * (u * (starRingEnd ℂ) u)) + R / 2 * ((starRingEnd ℂ) u + (starRingEnd ℂ) R) + -(2⁻¹ * ((u + R) * ((starRingEnd ℂ) u + (starRingEnd ℂ) R))) = -(starRingEnd ℂ) R / 2 * u + -((1 + 2 * ↑s) / 2 * (u * (starRingEnd ℂ) u)) -/ ring
        simp only [ob, h0, add_sub_cancel_right, map_mul, map_div₀, map_pow, Complex.conj_ofReal]
        --> ⊢ ↑(gs s u) * ((starRingEnd ℂ) u ^ a / ↑(nrm a) * ((starRingEnd ℂ) (ex ((starRingEnd ℂ) R / 2) (u + R)) * ↑(gs (1 / 4) R)) * g (u + R) / (2 * ↑π) * ↑(gs (1 / 2) (u + R))) = (starRingEnd ℂ) u ^ a * (g (u + R) * ex (-(starRingEnd ℂ) R / 2) u * ↑(gs (1 / 4) R)) * ↑(gs ((1 + 2 * s) / 2) u) / (2 * ↑π * ↑(nrm a))
        linear_combination conj u ^ a * g (u + R) * gs (1 / 4) R / (2 * π * nrm a) * e
    _ = _ := by rw [h]; push_cast; rw [div_pow, inv_pow]; field_simp; /-> ⊢ 2 ^ (a + 1) * F a 0 = 2 * F a 0 * 2 ^ a -/ ring

lemma ip_D {s : ℝ} (hs : 0 ≤ s) (R : ℂ) (a b : ℕ) :
    ip (fun z => gs s (z - R)) (ob R a) (ob 0 b) = ((1 + 2 * s)⁻¹ ^ (a + 1) : ℝ) * Dm a b R := by
  rw [ip_ob hs R a _ (fun a u => He a b (u + R) (conj R) * ex (-conj R / 2) u * (gs (1 / 4) R / nrm b / 2 ^ a))]
  --> ⊢ ↑((1 + 2 * s)⁻¹ ^ (a + 1)) * (2 ^ a * (He a b (0 + R) ((starRingEnd ℂ) R) * ex (-(starRingEnd ℂ) R / 2) 0 * (↑(gs (1 / 4) R) / ↑(nrm b) / 2 ^ a)) / ↑(nrm a)) = …
  · congr 1; simp [Dm, ex]; /-> ⊢ 2 ^ a * (He a b R ((starRingEnd ℂ) R) * (↑(gs 4⁻¹ R) / ↑(nrm b) / 2 ^ a)) / ↑(nrm a) = He a b R ((starRingEnd ℂ) R) / (↑(nrm a) * ↑(nrm b)) * ↑(gs 4⁻¹ R) -/ field_simp
  --> ⊢ ∀ (a : ℕ), Tame fun u => He a b (u + R) ((starRingEnd ℂ) R) * ex (-(starRingEnd ℂ) R / 2) u * (↑(gs (1 / 4) R) / ↑(nrm b) / 2 ^ a)
  · intro a; fun_prop
  --> ⊢ ∀ (a : ℕ) (z : ℂ), HasDerivAt (fun u => He a b (u + R) ((starRingEnd ℂ) R) * ex (-(starRingEnd ℂ) R / 2) u * (↑(gs (1 / 4) R) / ↑(nrm b) / 2 ^ a)) (He (a + 1) b (z + R) ((starRingEnd ℂ) R) * ex (-(starRingEnd ℂ) R / 2) z * (↑(gs (1 / 4) R) / ↑(nrm b) / 2 ^ (a + 1))) z
  · intro a z
    --> z : ℂ
    refine (((he_deriv ((hasDerivAt_id z).add_const R) (hasDerivAt_const z (conj R)) a b).mul
      ((hasDerivAt_id z).const_mul (-conj R / 2)).cexp).mul_const _).congr_deriv ?_
    --> ⊢ ((1 * (↑b * He a (b - 1) (id z + R) ((starRingEnd ℂ) R)) - 0 * (↑a * He (a - 1) b (id z + R) ((starRingEnd ℂ) R))) * Complex.exp (-(starRingEnd ℂ) R / 2 * id z) + He a b (id z + R) ((starRingEnd ℂ) R) * (Complex.exp (-(starRingEnd ℂ) R / 2 * id z) * (-(starRingEnd ℂ) R / 2 * 1))) * … = … * …
    simp [He, ex]; ring
  --> ⊢ ∀ (u : ℂ), He 0 b (u + R) ((starRingEnd ℂ) R) * ex (-(starRingEnd ℂ) R / 2) u * (↑(gs (1 / 4) R) / ↑(nrm b) / 2 ^ 0) = ob 0 b (u + R) * ex (-(starRingEnd ℂ) R / 2) u * ↑(gs (1 / 4) R)
  · intro u; simp [He, ob_zero]; /-> u : ℂ  ⊢ (u + R) ^ b * ex (-(starRingEnd ℂ) R / 2) u * (↑(gs 4⁻¹ R) / ↑(nrm b)) = (u + R) ^ b / ↑(nrm b) * ex (-(starRingEnd ℂ) R / 2) u * ↑(gs 4⁻¹ R) -/ ring

lemma ip_same {s : ℝ} (hs : 0 ≤ s) (R : ℂ) (a b : ℕ) :
    ip (fun z => gs s (z - R)) (ob R a) (ob R b) = ((1 + 2 * s)⁻¹ ^ (a + 1) : ℝ) * if a = b then 1 else 0 := by
  rw [ip_ob hs R a _ (fun a u => b.descFactorial a / nrm b * u ^ (b - a))]
  --> ⊢ ↑((1 + 2 * s)⁻¹ ^ (a + 1)) * (2 ^ a * (↑(b.descFactorial a) / ↑(nrm b) * 0 ^ (b - a)) / ↑(nrm a)) = …
  · congr 1; rcases lt_trichotomy a b with h | h | h
    --> h : a < b
    --> ⊢ 2 ^ a * (↑(b.descFactorial a) / ↑(nrm b) * 0 ^ (b - a)) / ↑(nrm a) = if a = b then 1 else 0
    · simp [h.ne, Nat.sub_ne_zero_of_lt h]
    --> h : a = b
    --> ⊢ 2 ^ a * (↑(b.descFactorial a) / ↑(nrm b) * 0 ^ (b - a)) / ↑(nrm a) = if a = b then 1 else 0
    · subst h; have := nrm_ne a; simp [Nat.descFactorial_self]; field_simp; /-> this : ↑(nrm a) ≠ 0  ⊢ 2 ^ a * ↑a.factorial = ↑(nrm a) ^ 2 -/ exact_mod_cast (nrm_sq a).symm
    --> h : b < a
    --> ⊢ 2 ^ a * (↑(b.descFactorial a) / ↑(nrm b) * 0 ^ (b - a)) / ↑(nrm a) = if a = b then 1 else 0
    · simp [h.ne', Nat.descFactorial_of_lt h]
  --> ⊢ ∀ (a : ℕ), Tame fun u => ↑(b.descFactorial a) / ↑(nrm b) * u ^ (b - a)
  · intro a; fun_prop
  --> ⊢ ∀ (a : ℕ) (z : ℂ), HasDerivAt (fun u => ↑(b.descFactorial a) / ↑(nrm b) * u ^ (b - a)) (↑(b.descFactorial (a + 1)) / ↑(nrm b) * z ^ (b - (a + 1))) z
  · intro a z; /-> z : ℂ -/ exact ((hasDerivAt_pow _ z).const_mul _).congr_deriv (by simp [Nat.sub_sub]; /-> ⊢ ↑(b.descFactorial a) / ↑(nrm b) * (↑(b - a) * z ^ (b - (a + 1))) = ↑(b - a) * ↑(b.descFactorial a) / ↑(nrm b) * z ^ (b - (a + 1)) -/ ring)
  --> ⊢ ∀ (u : ℂ), ↑(b.descFactorial 0) / ↑(nrm b) * u ^ (b - 0) = ob R b (u + R) * ex (-(starRingEnd ℂ) R / 2) u * ↑(gs (1 / 4) R)
  · intro u
    --> u : ℂ
    have e : ex (conj R / 2) (u + R) * gs (1 / 4) R * ex (-conj R / 2) u * gs (1 / 4) R = Complex.exp 0 := by
      simp only [gs_cast, ex, ← Complex.exp_add]; congr 1; push_cast; /-> ⊢ (starRingEnd ℂ) R / 2 * (u + R) + -(1 / 4) * (R * (starRingEnd ℂ) R) + -(starRingEnd ℂ) R / 2 * u + -(1 / 4) * (R * (starRingEnd ℂ) R) = 0 -/ ring
    rw [Complex.exp_zero] at e
    --> e : ex ((starRingEnd ℂ) R / 2) (u + R) * ↑(gs (1 / 4) R) * ex (-(starRingEnd ℂ) R / 2) u * ↑(gs (1 / 4) R) = 1
    simp only [ob, add_sub_cancel_right, Nat.descFactorial_zero, Nat.sub_zero, Nat.cast_one]
    --> ⊢ 1 / ↑(nrm b) * u ^ b = u ^ b / ↑(nrm b) * (ex ((starRingEnd ℂ) R / 2) (u + R) * ↑(gs (1 / 4) R)) * ex (-(starRingEnd ℂ) R / 2) u * ↑(gs (1 / 4) R)
    linear_combination (-u ^ b / nrm b) * e
lemma ip_one (R : ℂ) (a b : ℕ) : ip (fun _ => 1) (ob R a) (ob R b) = if a = b then 1 else 0 := by
  simpa [gs] using ip_same le_rfl R a b
lemma ip_conj (h f g) : conj (ip h f g) = ip h g f := by
  rw [ip, ← integral_conj]; congr 1; ext z; simp only [map_mul, map_div₀, Complex.conj_ofReal, map_ofNat, Complex.conj_conj]; /-> z : ℂ  ⊢ ↑(h z) * (f z * (starRingEnd ℂ) (g z) / (2 * ↑π) * ↑(gs (1 / 2) z)) = ↑(h z) * ((starRingEnd ℂ) (g z) * f z / (2 * ↑π) * ↑(gs (1 / 2) z)) -/ ring

def Pot (h : ℂ → ℝ) : Prop := Continuous h ∧ ∀ z, 0 ≤ h z ∧ h z ≤ 1
lemma pot_one : Pot fun _ => 1 := ⟨by fun_prop, by simp⟩
lemma pot_gs {s : ℝ} (hs : 0 ≤ s) (R : ℂ) : Pot fun z => gs s (z - R) := ⟨by fun_prop, fun z => ⟨(gs_pos _ _).le, gs_le hs _⟩⟩
lemma ip_ible {h f g} (hh : Pot h) (hf : Tame f) (hg : Tame g) :
    Integrable fun z => (h z : ℂ) * (conj (f z) * g z / (2 * π) * gs (1 / 2) z) :=
  (((hf.cj.mul hg).div _).ible (by norm_num)).bdd_mul (c := 1) (Complex.continuous_ofReal.comp hh.1).aestronglyMeasurable
    (.of_forall fun z => by rw [Complex.norm_of_nonneg (hh.2 z).1]; /-> ⊢ h z ≤ 1 -/ exact (hh.2 z).2)

open ComplexOrder Matrix in
lemma gram_psd {ι} [Fintype ι] {h} (hh : Pot h) (u : ι → ℂ → ℂ) (hu : ∀ i, Tame (u i)) :
    (Matrix.of fun i j => ip h (u i) (u j)).PosSemidef := by
  refine .of_dotProduct_mulVec_nonneg (by ext i j; exact ip_conj _ _ _) fun x => ?_
  --> x : ι → ℂ  ⊢ 0 ≤ star x ⬝ᵥ (of fun i j => ip h (u i) (u j)) *ᵥ x
  have i (i j) := ((ip_ible hh (hu i) (hu j)).mul_const (x j)).const_mul (conj (x i))
  --> i : ∀ (i j : ι), Integrable (fun x_1 => (starRingEnd ℂ) (x i) * (↑(h x_1) * ((starRingEnd ℂ) (u i x_1) * u j x_1 / (2 * ↑π) * ↑(gs (1 / 2) x_1)) * x j)) volume
  simp only [dotProduct, mulVec, mul_sum, of_apply, ip, ← integral_mul_const, ← integral_const_mul, Pi.star_apply, Complex.star_def]
  --> ⊢ 0 ≤ ∑ x_1, ∑ x_2, ∫ (a : ℂ), (starRingEnd ℂ) (x x_1) * (↑(h a) * ((starRingEnd ℂ) (u x_1 a) * u x_2 a / (2 * ↑π) * ↑(gs (1 / 2) a)) * x x_2)
  simp_rw [← integral_finsetSum _ fun j _ => i _ j]
  --> ⊢ 0 ≤ ∑ x_1, ∫ (a : ℂ), ∑ i, (starRingEnd ℂ) (x x_1) * (↑(h a) * ((starRingEnd ℂ) (u x_1 a) * u i a / (2 * ↑π) * ↑(gs (1 / 2) a)) * x i)
  rw [← integral_finsetSum _ fun k _ => integrable_finsetSum _ fun j _ => i k j]
  --> ⊢ 0 ≤ ∫ (a : ℂ), ∑ i, ∑ i_1, (starRingEnd ℂ) (x i) * (↑(h a) * ((starRingEnd ℂ) (u i a) * u i_1 a / (2 * ↑π) * ↑(gs (1 / 2) a)) * x i_1)
  have : (0 : ℂ) ≤ ((∫ z, h z * (‖∑ i, x i * u i z‖ ^ 2 / (2 * π) * gs (1 / 2) z) : ℝ) : ℂ) :=
    Complex.zero_le_real.2 (integral_nonneg fun z => by have := (hh.2 z).1; have := gs_pos (1 / 2) z; /-> z : ℂ;  this✝ : 0 ≤ h z;  this : 0 < gs (1 / 2) z  ⊢ 0 z ≤ h z * (‖∑ i, x i * u i z‖ ^ 2 / (2 * π) * gs (1 / 2) z) -/ positivity)
  refine this.trans (le_of_eq ?_)
  --> ⊢ ↑(∫ (z : ℂ), h z * (‖∑ i, x i * u i z‖ ^ 2 / (2 * π) * gs (1 / 2) z)) = …
  rw [← integral_complex_ofReal]; congr 1; ext z; push_cast
  --> z : ℂ
  --> ⊢ ↑(h z) * (↑‖∑ i, x i * u i z‖ ^ 2 / (2 * ↑π) * ↑(gs (1 / 2) z)) = ∑ i, ∑ i_1, (starRingEnd ℂ) (x i) * (↑(h z) * ((starRingEnd ℂ) (u i z) * u i_1 z / (2 * ↑π) * ↑(gs (1 / 2) z)) * x i_1)
  rw [← Complex.conj_mul', map_sum, sum_mul_sum]; simp only [sum_div, sum_mul, mul_sum, map_mul]
  --> ⊢ ∑ x_1, ∑ i, ↑(h z) * ((starRingEnd ℂ) (x x_1) * (starRingEnd ℂ) (u x_1 z) * (x i * u i z) / (2 * ↑π) * ↑(gs (1 / 2) z)) = …
  exact sum_congr rfl fun _ _ => sum_congr rfl fun _ _ => by ring

open ComplexOrder Matrix MatrixOrder in
lemma bessel {M K : ℕ} {h} (hh : Pot h) (u : Fin M → ℂ → ℂ) (w : Fin K → ℂ → ℂ) (hu : ∀ i, Tame (u i))
    (hw : ∀ i, Tame (w i)) (l : Fin M → ℝ) (G : Matrix (Fin M) (Fin K) ℂ)
    (h1 : ∀ a b, ip h (u a) (u b) = l a * if a = b then 1 else 0) (h2 : ∀ a b, ip h (u a) (w b) = l a * G a b) :
    ∃ E : Fin K → Fin K → ℂ, ∀ b c, ip h (w b) (w c) = ∑ a, l a * (conj (G a b) * G a c) + ∑ j, conj (E j b) * E j c := by
  have p := (gram_psd hh (Sum.elim u w) (by rintro (i | i); exacts [hu i, hw i])).conjTranspose_mul_mul_same
    (fromRows (-G) (1 : Matrix (Fin K) (Fin K) ℂ))
  --> p : ((((-G).fromRows 1)ᴴ * of fun i j => ip h ((u ⊕ᵥ w) i) ((u ⊕ᵥ w) j)) * (-G).fromRows 1).PosSemidef
  obtain ⟨E, hE⟩ := CStarAlgebra.nonneg_iff_eq_star_mul_self.1 p.nonneg
  --> E : Matrix (Fin K) (Fin K) ℂ
  --> hE : (((-G).fromRows 1)ᴴ * of fun i j => ip h ((u ⊕ᵥ w) i) ((u ⊕ᵥ w) j)) * (-G).fromRows 1 = star E * E
  refine ⟨E, fun b c => ?_⟩
  --> b c : Fin K
  have h3 (a b) : ip h (w b) (u a) = l a * conj (G a b) := by rw [← ip_conj, h2]; /-> ⊢ (starRingEnd ℂ) (↑(l a) * G a b) = ↑(l a) * (starRingEnd ℂ) (G a b) -/ simp
  have := congrFun (congrFun hE b) c
  --> this : ((((-G).fromRows 1)ᴴ * of fun i j => ip h ((u ⊕ᵥ w) i) ((u ⊕ᵥ w) j)) * (-G).fromRows 1) b c = (star E * E) b c
  simp [mul_apply, h1, h2, h3, one_apply, apply_ite (starRingEnd ℂ), mul_comm _ (l _ : ℂ), mul_left_comm _ (l _ : ℂ)] at this
  --> this : -∑ x, ↑(l x) * ((starRingEnd ℂ) (G x b) * G x c) + ip h (w b) (w c) = ∑ j, (starRingEnd ℂ) (E j b) * E j c
  linear_combination this

end QH
end

/-! Fermions in finitely many orbitals. -/
noncomputable section
open MeasureTheory Finset ComplexConjugate Real
namespace QH

/-- The canonical anticommutation relations of the first `M` modes. -/
structure CAR {V : Type} [NormedAddCommGroup V] [InnerProductSpace ℂ V] (M : ℕ) (c d : ℕ → V →L[ℂ] V) : Prop where
  adj : ∀ a u v, inner ℂ (d a u) v = inner ℂ u (c a v)
  cc : ∀ a b v, c a (c b v) = -c b (c a v)
  cd : ∀ a < M, ∀ b < M, ∀ v, c a (d b v) = (if a = b then v else 0) - d b (c a v)

def jw {K : ℕ} (a : Fin K) (S : Finset (Fin K)) : ℂ := ∏ b ∈ S, if b < a then -1 else 1
lemma jw_sq {K} (a : Fin K) (S) : jw a S * jw a S = 1 := by
  rw [jw, ← prod_mul_distrib]; /-> ⊢ (∏ x ∈ S, (if x < a then -1 else 1) * if x < a then -1 else 1) = 1 -/ exact prod_eq_one fun b _ => by split_ifs <;> simp
lemma jw_conj {K} (a : Fin K) (S) : conj (jw a S) = jw a S := by
  rw [jw, map_prod]; /-> ⊢ ∏ x ∈ S, (starRingEnd ℂ) (if x < a then -1 else 1) = ∏ b ∈ S, if b < a then -1 else 1 -/ exact prod_congr rfl fun b _ => by split_ifs <;> simp
def flp {K : ℕ} (a : Fin K) (S : Finset (Fin K)) := if a ∈ S then S.erase a else insert a S
lemma mem_flp {K} (a b : Fin K) (S) : b ∈ flp a S ↔ if b = a then b ∉ S else b ∈ S := by unfold flp; /-> ⊢ (b ∈ if a ∈ S then S.erase a else insert a S) ↔ if b = a then b ∉ S else b ∈ S -/ grind
lemma flp_flp {K} (a : Fin K) (S) : flp a (flp a S) = S := by ext; simp only [mem_flp]; /-> ⊢ (if a✝ = a then ¬if a✝ = a then a✝ ∉ S else a✝ ∈ S else if a✝ = a then a✝ ∉ S else a✝ ∈ S) ↔ a✝ ∈ S -/ grind
lemma flp_comm {K} (a b : Fin K) (S) : flp a (flp b S) = flp b (flp a S) := by ext; simp only [mem_flp]; /-> ⊢ (if a✝ = a then ¬if a✝ = b then a✝ ∉ S else a✝ ∈ S else if a✝ = b then a✝ ∉ S else a✝ ∈ S) ↔ if a✝ = b then ¬if a✝ = a then a✝ ∉ S else a✝ ∈ S else if a✝ = a then a✝ ∉ S else a✝ ∈ S -/ grind
lemma jw_flp {K} (a b : Fin K) (S) : jw a (flp b S) = (if b < a then -1 else 1) * jw a S := by
  by_cases h : b ∈ S
  --> h : b ∈ S
  · rw [flp, if_pos h, jw, jw, ← mul_prod_erase _ _ h]; /-> ⊢ (∏ b ∈ S.erase b, if b < a then -1 else 1) = (if b < a then -1 else 1) * ((if b < a then -1 else 1) * ∏ x ∈ S.erase b, if x < a then -1 else 1) -/ split_ifs <;> simp
  --> h : b ∉ S
  · rw [flp, if_neg h, jw, prod_insert h, jw]
def jop {K : ℕ} (p : Bool) (a : Fin K) : EuclideanSpace ℂ (Finset (Fin K)) →L[ℂ] EuclideanSpace ℂ (Finset (Fin K)) :=
  LinearMap.toContinuousLinearMap
    { toFun := fun f => WithLp.toLp 2 fun S => (if (a ∈ S ↔ p) then jw a S else 0) * f (flp a S)
      map_add' := fun _ _ => by ext; /-> i✝ : Finset (Fin K)  ⊢ (WithLp.toLp 2 fun S => (if a ∈ S ↔ p = true then jw a S else 0) * (x✝¹ + x✝).ofLp (flp a S)).ofLp i✝ = ((WithLp.toLp 2 fun S => (if a ∈ S ↔ p = true then jw a S else 0) * x✝¹.ofLp (flp a S)) + WithLp.toLp 2 fun S => (if a ∈ S ↔ p = true then jw a S else 0) * x✝.ofLp (flp a S)).ofLp i✝ -/ exact mul_add _ _ _
      map_smul' := fun _ _ => by ext; exact mul_left_comm _ _ _ }
lemma jop_apply {K} (p) (a : Fin K) (f S) : jop p a f S = (if (a ∈ S ↔ p) then jw a S else 0) * f (flp a S) := rfl

lemma exists_fock (K : ℕ) : ∃ (V : Type) (_ : NormedAddCommGroup V) (_ : InnerProductSpace ℂ V) (c d : ℕ → V →L[ℂ] V)
    (o : V), CAR K c d ∧ inner ℂ o o = 1 ∧ ∀ a, c a o = 0 := by
  refine ⟨EuclideanSpace ℂ (Finset (Fin K)), inferInstance, inferInstance,
    fun a => if h : a < K then jop false ⟨a, h⟩ else 0, fun a => if h : a < K then jop true ⟨a, h⟩ else 0,
    EuclideanSpace.single ∅ 1, ⟨fun a u v => ?_, fun a b v => ?_, fun a ha b hb v => ?_⟩, by simp, fun a => ?_⟩
  --> a : ℕ;  u v : EuclideanSpace ℂ (Finset (Fin K))
  --> ⊢ inner ℂ ((if h : a < K then jop true ⟨a, h⟩ else 0) u) v = inner ℂ u ((if h : a < K then jop false ⟨a, h⟩ else 0) v)
  · split_ifs with h
    --> h : a < K  ⊢ inner ℂ ((jop true ⟨a, h⟩) u) v = inner ℂ u ((jop false ⟨a, h⟩) v)
    · generalize (⟨a, h⟩ : Fin K) = i
      --> i : Fin K  ⊢ inner ℂ ((jop true i) u) v = inner ℂ u ((jop false i) v)
      simp only [PiLp.inner_apply]
      --> ⊢ ∑ i_1, inner ℂ (((jop true i) u).ofLp i_1) (v.ofLp i_1) = ∑ i_1, inner ℂ (u.ofLp i_1) (((jop false i) v).ofLp i_1)
      refine Fintype.sum_bijective (flp i) (Function.Involutive.bijective (flp_flp i)) _ _ fun S => ?_
      --> S : Finset (Fin K)
      --> ⊢ inner ℂ (((jop true i) u).ofLp S) (v.ofLp S) = inner ℂ (u.ofLp (flp i S)) (((jop false i) v).ofLp (flp i S))
      by_cases h : i ∈ S <;> simp [jop_apply, mem_flp, flp_flp, jw_flp, h, jw_conj]; /-> h : i ∈ S  ⊢ v.ofLp S * (jw i S * (starRingEnd ℂ) (u.ofLp (flp i S))) = jw i S * v.ofLp S * (starRingEnd ℂ) (u.ofLp (flp i S)) -/ ring
    --> h : ¬a < K  ⊢ inner ℂ (0 u) v = inner ℂ u (0 v)
    · simp
  --> a b : ℕ;  v : EuclideanSpace ℂ (Finset (Fin K))
  --> ⊢ (if h : a < K then jop false ⟨a, h⟩ else 0) ((if h : b < K then jop false ⟨b, h⟩ else 0) v) = -(if h : b < K then jop false ⟨b, h⟩ else 0) ((if h : a < K then jop false ⟨a, h⟩ else 0) v)
  · split_ifs with ha hb <;> try simp
    --> ha : a < K;  hb : b < K
    --> ⊢ (jop false ⟨a, ha⟩) ((jop false ⟨b, hb⟩) v) = -(jop false ⟨b, hb⟩) ((jop false ⟨a, ha⟩) v)
    generalize (⟨a, ha⟩ : Fin K) = i; generalize (⟨b, hb⟩ : Fin K) = j
    --> i j : Fin K  ⊢ (jop false i) ((jop false j) v) = -(jop false j) ((jop false i) v)
    ext S; simp only [PiLp.neg_apply, jop_apply, mem_flp, jw_flp, flp_comm j i]; /-> S : Finset (Fin K)  ⊢ (if i ∈ S ↔ false = true then jw i S else 0) * ((if (if j = i then j ∉ S else j ∈ S) ↔ false = true then (if i < j then -1 else 1) * jw j S else 0) * v.ofLp (flp i (flp j S))) = -((if j ∈ S ↔ false = true then jw j S else 0) * ((if (if i = j then i ∉ S else i ∈ S) ↔ false = true then (if j < i then -1 else 1) * jw i S else 0) * v.ofLp (flp i (flp j S)))) -/ grind
  --> a : ℕ;  ha : a < K;  b : ℕ;  hb : b < K;  v : EuclideanSpace ℂ (Finset (Fin K))
  --> ⊢ (if h : a < K then jop false ⟨a, h⟩ else 0) ((if h : b < K then jop true ⟨b, h⟩ else 0) v) = (if a = b then v else 0) - (if h : b < K then jop true ⟨b, h⟩ else 0) ((if h : a < K then jop false ⟨a, h⟩ else 0) v)
  · rw [dif_pos ha, dif_pos hb]; simp only [← Fin.mk.inj_iff (ha := ha) (hb := hb)]
    --> ⊢ (jop false ⟨a, ha⟩) ((jop true ⟨b, hb⟩) v) = (if ⟨a, ha⟩ = ⟨b, hb⟩ then v else 0) - (jop true ⟨b, hb⟩) ((jop false ⟨a, ha⟩) v)
    generalize (⟨a, ha⟩ : Fin K) = i; generalize (⟨b, hb⟩ : Fin K) = j
    --> i j : Fin K
    --> ⊢ (jop false i) ((jop true j) v) = (if i = j then v else 0) - (jop true j) ((jop false i) v)
    ext S; by_cases h : i = j
    --> S : Finset (Fin K);  h : i = j
    --> ⊢ ((jop false i) ((jop true j) v)).ofLp S = ((if i = j then v else 0) - (jop true j) ((jop false i) v)).ofLp S
    · subst h; /-> ⊢ ((jop false i) ((jop true i) v)).ofLp S = ((if i = i then v else 0) - (jop true i) ((jop false i) v)).ofLp S -/ by_cases h : i ∈ S <;> simp [jop_apply, mem_flp, flp_flp, jw_flp, h, ← mul_assoc, jw_sq]
    --> S : Finset (Fin K);  h : ¬i = j
    --> ⊢ ((jop false i) ((jop true j) v)).ofLp S = ((if i = j then v else 0) - (jop true j) ((jop false i) v)).ofLp S
    · simp only [if_neg h, zero_sub, PiLp.neg_apply, jop_apply, mem_flp, jw_flp, flp_comm j i]; /-> ⊢ (if i ∈ S ↔ false = true then jw i S else 0) * ((if (if j = i then j ∉ S else j ∈ S) ↔ True then (if i < j then -1 else 1) * jw j S else 0) * v.ofLp (flp i (flp j S))) = -((if j ∈ S ↔ True then jw j S else 0) * ((if i ∈ S ↔ false = true then (if j < i then -1 else 1) * jw i S else 0) * v.ofLp (flp i (flp j S)))) -/ grind
  --> a : ℕ  ⊢ ((fun a => if h : a < K then jop false ⟨a, h⟩ else 0) a) (EuclideanSpace.single ∅ 1) = 0
  · dsimp only; split_ifs with h
    --> h : a < K  ⊢ (jop false ⟨a, h⟩) (EuclideanSpace.single ∅ 1) = 0
    · generalize (⟨a, h⟩ : Fin K) = i
      --> i : Fin K  ⊢ (jop false i) (EuclideanSpace.single ∅ 1) = 0
      ext S; /-> S : Finset (Fin K)  ⊢ ((jop false i) (EuclideanSpace.single ∅ 1)).ofLp S = WithLp.ofLp 0 S -/ by_cases h : i ∈ S <;> simp [jop_apply, h, flp]
    --> h : ¬a < K  ⊢ 0 (EuclideanSpace.single ∅ 1) = 0
    · simp

def Anti {n : ℕ} {ι : Type} (f : (Fin n → ι) → ℂ) : Prop := ∀ i j, i ≠ j → ∀ x, f (x ∘ Equiv.swap i j) = -f x
def slot {n : ℕ} {ι : Type} (a : ι) (f : (Fin (n + 1) → ι) → ℂ) : (Fin n → ι) → ℂ := fun x => f (Fin.cons a x)
lemma Anti.slot {n ι} {f : (Fin (n + 1) → ι) → ℂ} (h : Anti f) (a) : Anti (slot a f) := fun i j hij x => by
  --> ⊢ QH.slot a f (x ∘ ⇑(Equiv.swap i j)) = -QH.slot a f x
  unfold QH.slot; rw [← h i.succ j.succ (by simpa)]; congr 1; ext k
  --> k : Fin (n + 1)
  --> ⊢ Fin.cons a (x ∘ ⇑(Equiv.swap i j)) k = (Fin.cons a x ∘ ⇑(Equiv.swap i.succ j.succ)) k
  refine Fin.cases ?_ (fun k => ?_) k
  --> ⊢ Fin.cons a (x ∘ ⇑(Equiv.swap i j)) 0 = (Fin.cons a x ∘ ⇑(Equiv.swap i.succ j.succ)) 0
  · simp [Equiv.swap_apply_of_ne_of_ne (Fin.succ_ne_zero i).symm (Fin.succ_ne_zero j).symm]
  --> k : Fin n
  --> ⊢ Fin.cons a (x ∘ ⇑(Equiv.swap i j)) k.succ = (Fin.cons a x ∘ ⇑(Equiv.swap i.succ j.succ)) k.succ
  · simp [(Fin.succ_injective _).swap_apply]
lemma Anti.two {n ι} {f : (Fin (n + 2) → ι) → ℂ} (h : Anti f) (a b) : QH.slot a (QH.slot b f) = -QH.slot b (QH.slot a f) := by
  ext x; simp only [QH.slot, Pi.neg_apply]; rw [← h 0 1 (by simp)]; congr 1; ext k
  --> x : Fin n → ι;  k : Fin (n + 1 + 1)
  --> ⊢ Fin.cons b (Fin.cons a x) k = (Fin.cons a (Fin.cons b x) ∘ ⇑(Equiv.swap 0 1)) k
  refine Fin.cases (by simp) (Fin.cases (by simp) fun k => ?_) k
  --> k : Fin n
  --> ⊢ Fin.cons b (Fin.cons a x) k.succ.succ = (Fin.cons a (Fin.cons b x) ∘ ⇑(Equiv.swap 0 1)) k.succ.succ
  simp [Equiv.swap_apply_of_ne_of_ne (Fin.succ_ne_zero _) (Fin.succ_succ_ne_one k)]
lemma sum_cons' {n K : ℕ} {A} [AddCommMonoid A] (f : (Fin (n + 1) → Fin K) → A) :
    ∑ x, f x = ∑ a, ∑ x : Fin n → Fin K, f (Fin.cons a x) := by
  rw [← (Fin.consEquiv fun _ => Fin K).sum_comp, Fintype.sum_prod_type]; /-> ⊢ ∑ x, ∑ y, f ((Fin.consEquiv fun x => Fin K) (x, y)) = ∑ a, ∑ x, f (Fin.cons a x) -/ rfl

variable {V : Type} [NormedAddCommGroup V] [InnerProductSpace ℂ V] {M K : ℕ} {c d : ℕ → V →L[ℂ] V}
def vec (d : ℕ → V →L[ℂ] V) (o : V) : (n : ℕ) → ((Fin n → Fin K) → ℂ) → V
  | 0, f => f default • o
  | n + 1, f => (√(n + 1 : ℝ) : ℂ)⁻¹ • ∑ a : Fin K, d a (vec d o n (slot a f))
lemma vec_neg (o : V) (n) (f : (Fin n → Fin K) → ℂ) : vec d o n (-f) = -vec d o n f := by
  induction n with
  --> f : (Fin 0 → Fin K) → ℂ  ⊢ vec d o 0 (-f) = -vec d o 0 f
  | zero => simp [vec]
  --> ih : ∀ (f : (Fin n → Fin K) → ℂ), vec d o n (-f) = -vec d o n f;  f : (Fin (n + 1) → Fin K) → ℂ
  --> ⊢ vec d o (n + 1) (-f) = -vec d o (n + 1) f
  | succ n ih => simp [vec, show ∀ a, slot a (-f) = -slot a f from fun _ => rfl, ih]
lemma sqC (n : ℕ) : (√(n + 1 : ℝ) : ℂ) * (√(n + 1 : ℝ) : ℂ) = n + 1 := by
  rw [← Complex.ofReal_mul, mul_self_sqrt (by positivity)]; /-> ⊢ ↑(↑n + 1) = ↑n + 1 -/ simp
lemma sqC_ne (n : ℕ) : (√(n + 1 : ℝ) : ℂ) ≠ 0 := Complex.ofReal_ne_zero.2 (by positivity)
lemma c_vec (h : CAR M c d) (hK : K ≤ M) {o : V} (ho : ∀ a, c a o = 0) (n) (f : (Fin (n + 1) → Fin K) → ℂ) (hf : Anti f)
    (a : Fin K) : c a (vec d o (n + 1) f) = (√(n + 1 : ℝ) : ℂ) • vec d o n (slot a f) := by
  have cd (a b : Fin K) := h.cd a (by omega) b (by omega)
  --> cd : ∀ (a b : Fin K) (v : V), (c ↑a) ((d ↑b) v) = (if ↑a = ↑b then v else 0) - (d ↑b) ((c ↑a) v)
  induction n generalizing a with
  --> f : (Fin (0 + 1) → Fin K) → ℂ  ⊢ (c ↑a) (vec d o (0 + 1) f) = ↑√(↑0 + 1) • vec d o 0 (slot a f)
  | zero => simp [vec, cd, ho, Fin.val_inj]
  | succ n ih =>
    --> ih : ∀ (f : (Fin (n + 1) → Fin K) → ℂ), Anti f → ∀ (a : Fin K), (c ↑a) (vec d o (n + 1) f) = ↑√(↑n + 1) • vec d o n (slot a f)
    --> f : (Fin (n + 1 + 1) → Fin K) → ℂ
    --> ⊢ (c ↑a) (vec d o (n + 1 + 1) f) = ↑√(↑(n + 1) + 1) • vec d o (n + 1) (slot a f)
    have e : ∑ b : Fin K, d b (vec d o n (slot b (slot a f))) = (√(n + 1 : ℝ) : ℂ) • vec d o (n + 1) (slot a f) := by
      rw [vec, smul_inv_smul₀ (sqC_ne n)]
    rw [vec, map_smul, inv_smul_eq_iff₀ (sqC_ne _)]
    --> ⊢ (c ↑a) (∑ a, (d ↑a) (vec d o (n + 1) (slot a f))) = ↑√(↑(n + 1) + 1) • …
    simp only [map_sum, cd, ih _ (hf.slot _), hf.two a, vec_neg, map_smul, map_neg, sum_sub_distrib, ← smul_sum,
      sum_neg_distrib, e, Fin.val_inj, sum_ite_eq, mem_univ, if_true, smul_neg, smul_smul, sqC]
    --> ⊢ vec d o (n + 1) (slot a f) - -((↑n + 1) • vec d o (n + 1) (slot a f)) = (↑(n + 1) + 1) • vec d o (n + 1) (slot a f)
    push_cast; /-> ⊢ … = (↑n + 1 + 1) • vec d o (n + 1) (slot a f) -/ module
lemma inner_vec (h : CAR M c d) (hK : K ≤ M) {o : V} (ho : ∀ a, c a o = 0) (h1 : inner ℂ o o = 1) (n)
    (f g : (Fin n → Fin K) → ℂ) (hg : Anti g) : inner ℂ (vec d o n f) (vec d o n g) = ∑ x, conj (f x) * g x := by
  induction n with
  --> f g : (Fin 0 → Fin K) → ℂ  ⊢ inner ℂ (vec d o 0 f) (vec d o 0 g) = ∑ x, (starRingEnd ℂ) (f x) * g x
  | zero => simp only [vec, inner_smul_left, inner_smul_right, h1, Fintype.sum_unique]; /-> ⊢ g default * ((starRingEnd ℂ) (f default) * 1) = (starRingEnd ℂ) (f default) * g default -/ rw [mul_one, mul_comm]
  | succ n ih =>
    --> ih : ∀ (f g : (Fin n → Fin K) → ℂ), Anti g → inner ℂ (vec d o n f) (vec d o n g) = ∑ x, (starRingEnd ℂ) (f x) * g x
    --> f g : (Fin (n + 1) → Fin K) → ℂ
    --> ⊢ inner ℂ (vec d o (n + 1) f) (vec d o (n + 1) g) = ∑ x, (starRingEnd ℂ) (f x) * g x
    rw [vec, sum_cons', inner_smul_left, sum_inner, mul_sum]; refine sum_congr rfl fun a _ => ?_
    --> a : Fin K;  x✝ : a ∈ univ
    --> ⊢ (starRingEnd ℂ) (↑√(↑n + 1))⁻¹ * inner ℂ ((d ↑a) (vec d o n (slot a f))) (vec d o (n + 1) g) = ∑ x, (starRingEnd ℂ) (f (Fin.cons a x)) * g (Fin.cons a x)
    rw [h.adj, c_vec h hK ho n g hg, inner_smul_right, ih _ _ (hg.slot a), map_inv₀, Complex.conj_ofReal,
      inv_mul_cancel_left₀ (sqC_ne n)]; /-> ⊢ ∑ x, (starRingEnd ℂ) (slot a f x) * slot a g x = ∑ x, (starRingEnd ℂ) (f (Fin.cons a x)) * g (Fin.cons a x) -/ rfl

/-- A product of annihilators, applied to a vector. -/
def ann (c : ℕ → V →L[ℂ] V) (ψ : V) : List ℕ → V
  | [] => ψ
  | a :: l => c a (ann c ψ l)

/-- `y` has the moments of a unit vector, in the first `M` modes. -/
def St (M : ℕ) (y : List ℕ → List ℕ → ℝ) : Prop :=
  ∃ (V : Type) (_ : NormedAddCommGroup V) (_ : InnerProductSpace ℂ V) (c d : ℕ → V →L[ℂ] V) (ψ : V),
    CAR M c d ∧ y = fun S T => (inner ℂ (ann c ψ S) (ann c ψ T)).re

lemma CAR.norm_le (h : CAR M c d) {a} (ha : a < M) (v : V) : ‖c a v‖ ≤ ‖v‖ := by
  have e := h.adj a v (d a v)
  --> e : inner ℂ ((d a) v) ((d a) v) = inner ℂ v ((c a) ((d a) v))
  rw [h.cd a ha a ha, if_pos rfl, inner_sub_right, ← inner_conj_symm v (d a _), h.adj a (c a v) v] at e
  --> e : inner ℂ ((d a) v) ((d a) v) = inner ℂ v v - (starRingEnd ℂ) (inner ℂ ((c a) v) ((c a) v))
  simp only [inner_self_eq_norm_sq_to_K, map_pow, RCLike.conj_ofReal] at e
  --> e : ↑‖(d a) v‖ ^ 2 = ↑‖v‖ ^ 2 - ↑‖(c a) v‖ ^ 2
  have e' : ‖d a v‖ ^ 2 = ‖v‖ ^ 2 - ‖c a v‖ ^ 2 := by exact_mod_cast e
  exact le_of_sq_le_sq (by nlinarith [sq_nonneg ‖d a v‖]) (norm_nonneg _)

lemma re_self (v : V) : (inner ℂ v v).re = ‖v‖ ^ 2 := inner_self_eq_norm_sq (𝕜 := ℂ) v
lemma St.nonneg {y} (h : St M y) (S) : 0 ≤ y S S := by
  obtain ⟨V, _, _, c, d, ψ, h, rfl⟩ := h; simp only [re_self]; /-> V : Type;  w✝¹ : NormedAddCommGroup V;  w✝ : InnerProductSpace ℂ V;  c d : ℕ → V →L[ℂ] V;  ψ : V;  h : CAR M c d  ⊢ 0 ≤ ‖ann c ψ S‖ ^ 2 -/ positivity
lemma St.bound {y} (h : St M y) {S T : List ℕ} (hS : ∀ a ∈ S, a < M) (hT : ∀ a ∈ T, a < M) (A B) :
    |y (S ++ A) (T ++ B)| ≤ (y A A + y B B) / 2 := by
  obtain ⟨V, _, _, c, d, ψ, h, rfl⟩ := h
  --> V : Type;  w✝¹ : NormedAddCommGroup V;  w✝ : InnerProductSpace ℂ V;  c d : ℕ → V →L[ℂ] V;  ψ : V
  --> h : CAR M c d
  --> ⊢ |(fun S T => (inner ℂ (ann c ψ S) (ann c ψ T)).re) (S ++ A) (T ++ B)| ≤ ((fun S T => (inner ℂ (ann c ψ S) (ann c ψ T)).re) A A + (fun S T => (inner ℂ (ann c ψ S) (ann c ψ T)).re) B B) / 2
  have k (S A : List ℕ) (hS : ∀ a ∈ S, a < M) : ‖ann c ψ (S ++ A)‖ ≤ ‖ann c ψ A‖ := by
    induction S with
    --> hS : ∀ a ∈ [], a < M  ⊢ ‖ann c ψ ([] ++ A)‖ ≤ ‖ann c ψ A‖
    | nil => simp
    --> a : ℕ;  ih : (∀ a ∈ S, a < M) → ‖ann c ψ (S ++ A)‖ ≤ ‖ann c ψ A‖;  hS : ∀ a_1 ∈ a :: S, a_1 < M
    --> ⊢ ‖ann c ψ (a :: S ++ A)‖ ≤ ‖ann c ψ A‖
    | cons a S ih => exact (h.norm_le (hS a (by simp)) _).trans (ih fun b hb => hS b (by simp [hb]))
  refine ((Complex.abs_re_le_norm _).trans (norm_inner_le_norm _ _)).trans ?_
  --> ⊢ ‖ann c ψ (S ++ A)‖ * ‖ann c ψ (T ++ B)‖ ≤ …
  simp only [re_self]
  --> ⊢ ‖ann c ψ (S ++ A)‖ * ‖ann c ψ (T ++ B)‖ ≤ (‖ann c ψ A‖ ^ 2 + ‖ann c ψ B‖ ^ 2) / 2
  nlinarith [mul_le_mul (k S A hS) (k T B hT) (norm_nonneg _) (norm_nonneg _), sq_nonneg (‖ann c ψ A‖ - ‖ann c ψ B‖)]

/-- A one-body ladder operator, acting on each entry of a list in turn. -/
def der {E : Type*} [AddCommGroup E] [Module ℝ E] (w : ℕ → ℝ) (σ : ℕ → ℕ) : (List ℕ → E) → List ℕ → E
  | _, [] => 0
  | f, a :: l => w a • f (σ a :: l) + der w σ (fun l => f (a :: l)) l
abbrev up {E : Type*} [AddCommGroup E] [Module ℝ E] := der (E := E) (fun a => √(a + 1)) (· + 1)
abbrev dn {E : Type*} [AddCommGroup E] [Module ℝ E] := der (E := E) (fun a => √a) (· - 1)
lemma der_map {E F : Type*} [AddCommGroup E] [Module ℝ E] [AddCommGroup F] [Module ℝ F] (L : E →ₗ[ℝ] F) (w σ f l) :
    der w σ (fun l => L (f l)) l = L (der w σ f l) := by
  induction l generalizing f with
  --> ⊢ der w σ (fun l => L (f l)) [] = L (der w σ f [])
  | nil => simp [der]
  --> a : ℕ;  ih : ∀ (f : List ℕ → E), der w σ (fun l => L (f l)) l = L (der w σ f l)
  --> ⊢ der w σ (fun l => L (f l)) (a :: l) = L (der w σ f (a :: l))
  | cons a l ih => simp [der, ih]

/-- A finite linear combination of moments. -/
inductive Lin : ((List ℕ → List ℕ → ℝ) → ℝ) → Prop
  | ev (S T) : Lin fun y => y S T
  | add {F G} : Lin F → Lin G → Lin fun y => F y + G y
  | mul (r : ℝ) {F} : Lin F → Lin fun y => r * F y

/-- The moments of a translation-invariant state with filling `ν`. -/
structure Liquid (ν : ℝ) (y : List ℕ → List ℕ → ℝ) : Prop where
  valid : ∀ F M, Lin F → (∀ y, St M y → 0 ≤ F y) → 0 ≤ F y
  inv : ∀ S T : List ℕ, S.length = T.length → up (y S) T = dn (fun S => y S T) S
  one : y [] [] = 1
  fill : y [0] [0] = ν

end QH
end

/-! The moments of a state in the lowest Landau level, in the orbitals about each point. -/
noncomputable section
open MeasureTheory Finset ComplexConjugate Real
namespace QH
variable {n K M : ℕ}

def poly (f : (Fin n → Fin K) → ℂ) (z : Fin n → ℂ) : ℂ := ∑ x, f x * ∏ i, ob 0 (x i) (z i)
def wt (f : (Fin n → Fin K) → ℂ) (z : Fin n → ℂ) : ℝ := ‖poly f z‖ ^ 2 * ∏ i, gs (1 / 2) (z i) / (2 * π)
lemma wt_nonneg (f : (Fin n → Fin K) → ℂ) (z) : 0 ≤ wt f z :=
  mul_nonneg (sq_nonneg _) (prod_nonneg fun i _ => by have := gs_pos (1 / 2) (z i); /-> this : 0 < gs (1 / 2) (z i)  ⊢ 0 ≤ gs (1 / 2) (z i) / (2 * π) -/ positivity)

open MvPolynomial in
lemma exists_f (P : MvPolynomial (Fin n) ℂ) (hP : ∀ i j : Fin n, i ≠ j → rename (Equiv.swap i j) P = -P) :
    ∃ (K : ℕ) (f : (Fin n → Fin K) → ℂ), Anti f ∧ ∀ z, weight P z = (2 * π) ^ n * wt f z := by
  let e (x : Fin n → Fin (P.totalDegree + 1)) : Fin n →₀ ℕ := Finsupp.equivFunOnFinite.symm fun i => x i
  refine ⟨_, fun x => coeff (e x) P * ∏ i, (nrm (x i) : ℂ), fun i j h x => ?_, fun z => ?_⟩
  --> i j : Fin n;  h : i ≠ j;  x : Fin n → Fin (P.totalDegree + 1)
  --> ⊢ (fun x => coeff (e x) P * ∏ i, ↑(nrm ↑(x i))) (x ∘ ⇑(Equiv.swap i j)) = -(fun x => coeff (e x) P * ∏ i, ↑(nrm ↑(x i))) x
  · have := coeff_rename_mapDomain _ (Equiv.swap i j).injective P (e x)
    --> this : coeff (Finsupp.mapDomain (⇑(Equiv.swap i j)) (e x)) ((rename ⇑(Equiv.swap i j)) P) = coeff (e x) P
    have h2 : Finsupp.mapDomain (Equiv.swap i j) (e x) = e (x ∘ Equiv.swap i j) := by ext k; /-> k : Fin n  ⊢ (Finsupp.mapDomain (⇑(Equiv.swap i j)) (e x)) k = (e (x ∘ ⇑(Equiv.swap i j))) k -/ simp [e]
    rw [hP i j h, h2, coeff_neg] at this
    --> this : -coeff (e (x ∘ ⇑(Equiv.swap i j))) P = coeff (e x) P
    simp only [← this, Function.comp_apply, Equiv.prod_comp (Equiv.swap i j) fun i => (nrm (x i) : ℂ)]; /-> ⊢ coeff (e (x ∘ ⇑(Equiv.swap i j))) P * ∏ i, ↑(nrm ↑(x i)) = -(-coeff (e (x ∘ ⇑(Equiv.swap i j))) P * ∏ i, ↑(nrm ↑(x i))) -/ ring
  --> z : Fin n → ℂ  ⊢ weight P z = (2 * π) ^ n * wt (fun x => coeff (e x) P * ∏ i, ↑(nrm ↑(x i))) z
  · have : poly (fun x => coeff (e x) P * ∏ i, (nrm (x i) : ℂ)) z = eval z P := by
      have inj : Function.Injective e := fun x y h => funext fun i => Fin.ext (by simpa [e] using DFunLike.congr_fun h i)
      rw [eval_eq', sum_subset (s₂ := univ.image e), sum_image inj.injOn]
      --> ⊢ poly (fun x => coeff (e x) P * ∏ i, ↑(nrm ↑(x i))) z = ∑ x, coeff (e x) P * ∏ i, z i ^ (e x) i
      · refine sum_congr rfl fun x _ => ?_
        --> x : Fin n → Fin (P.totalDegree + 1);  x✝ : x ∈ univ
        --> ⊢ … x * ∏ i, ob 0 (↑(x i)) (z i) = coeff (e x) P * ∏ i, z i ^ (e x) i
        rw [mul_assoc, ← prod_mul_distrib]; congr 2; ext i; /-> i : Fin n  ⊢ ↑(nrm ↑(x i)) * ob 0 (↑(x i)) (z i) = z i ^ (e x) i -/ simp [ob_zero, e, mul_div_cancel₀ _ (nrm_ne _)]
      --> ⊢ P.support ⊆ image e univ
      · intro m hm
        --> m : Fin n →₀ ℕ;  hm : m ∈ P.support  ⊢ m ∈ image e univ
        refine mem_image.2 ⟨fun i => ⟨m i, Nat.lt_succ_of_le ((monomial_le_degreeOf i hm).trans (degreeOf_le_totalDegree _ _))⟩, mem_univ _, ?_⟩
        --> ⊢ (e fun i => ⟨m i, ⋯⟩) = m
        ext; /-> a✝ : Fin n  ⊢ (e fun i => ⟨m i, ⋯⟩) a✝ = m a✝ -/ simp [e]
      --> ⊢ ∀ x ∈ image e univ, x ∉ P.support → coeff x P * ∏ i, z i ^ x i = 0
      · intro m _ hm; /-> m : Fin n →₀ ℕ;  a✝ : m ∈ image e univ;  hm : m ∉ P.support  ⊢ coeff m P * ∏ i, z i ^ m i = 0 -/ simp [notMem_support_iff.1 hm]
    rw [wt, this, weight, prod_div_distrib]; simp only [gs, ← Real.exp_sum, ← mul_sum, prod_const, card_univ, Fintype.card_fin]
    --> ⊢ ‖(eval z) P‖ ^ 2 * rexp ((-∑ i, ‖z i‖ ^ 2) / 2) = (2 * π) ^ n * (‖(eval z) P‖ ^ 2 * (rexp (-(1 / 2) * ∑ i, ‖z i‖ ^ 2) / (2 * π) ^ n))
    field_simp

lemma poly_swap {f : (Fin n → Fin K) → ℂ} (hf : Anti f) {i j} (h : i ≠ j) (z) : poly f (z ∘ Equiv.swap i j) = -poly f z := by
  rw [poly, poly, ← sum_neg_distrib]; symm
  --> ⊢ ∑ x, -(f x * ∏ i, ob 0 (↑(x i)) (z i)) = ∑ x, f x * ∏ i_1, ob 0 (↑(x i_1)) ((z ∘ ⇑(Equiv.swap i j)) i_1)
  refine Fintype.sum_bijective (· ∘ Equiv.swap i j) (Function.Involutive.bijective fun x => by ext; simp) _ _ fun x => ?_
  --> x : Fin n → Fin K
  --> ⊢ -(f x * ∏ i, ob 0 (↑(x i)) (z i)) = f (x ∘ ⇑(Equiv.swap i j)) * ∏ i_1, ob 0 (↑((x ∘ ⇑(Equiv.swap i j)) i_1)) ((z ∘ ⇑(Equiv.swap i j)) i_1)
  simp only [hf i j h, Function.comp_apply, Equiv.prod_comp (Equiv.swap i j) fun i => ob 0 (x i) (z i)]; /-> ⊢ -(f x * ∏ i, ob 0 (↑(x i)) (z i)) = -f x * ∏ i, ob 0 (↑(x i)) (z i) -/ ring
lemma wt_zero {f : (Fin n → Fin K) → ℂ} (hf : Anti f) {z} (h : ¬Function.Injective z) : wt f z = 0 := by
  obtain ⟨i, j, e, h⟩ := Function.not_injective_iff.1 h
  --> i j : Fin n;  e : z i = z j;  h : i ≠ j
  have := poly_swap hf h z
  --> this : poly f (z ∘ ⇑(Equiv.swap i j)) = -poly f z
  rw [show z ∘ Equiv.swap i j = z from funext (Equiv.apply_swap_eq_self e), self_eq_neg] at this
  --> this : poly f z = 0
  simp [wt, this]
lemma int_perm {f : (Fin n → Fin K) → ℂ} (hf : Anti f) (σ : Equiv.Perm (Fin n)) (F : (Fin n → ℂ) → ℝ) :
    ∫ z, F (z ∘ σ) * wt f z = ∫ z, F z * wt f z := by
  have h (z) : wt f (z ∘ σ) = wt f z := by
    induction σ using Equiv.Perm.swap_induction_on' with
    --> ⊢ wt f (z ∘ ⇑1) = wt f z
    | one => rfl
    | mul_swap σ i j h ih =>
      --> i j : Fin n;  h : i ≠ j;  ih : wt f (z ∘ ⇑σ) = wt f z  ⊢ wt f (z ∘ ⇑(σ * Equiv.swap i j)) = wt f z
      rw [← ih, Equiv.Perm.coe_mul, ← Function.comp_assoc, wt, wt, poly_swap hf h, norm_neg]
      --> ⊢ ‖poly f (z ∘ ⇑σ)‖ ^ 2 * ∏ i_1, gs (1 / 2) (((z ∘ ⇑σ) ∘ ⇑(Equiv.swap i j)) i_1) / (2 * π) = ‖poly f (z ∘ ⇑σ)‖ ^ 2 * ∏ i, gs (1 / 2) ((z ∘ ⇑σ) i) / (2 * π)
      congr 1; /-> ⊢ ∏ i_1, gs (1 / 2) (((z ∘ ⇑σ) ∘ ⇑(Equiv.swap i j)) i_1) / (2 * π) = ∏ i, gs (1 / 2) ((z ∘ ⇑σ) i) / (2 * π) -/ exact Equiv.prod_comp (Equiv.swap i j) fun i => gs (1 / 2) ((z ∘ σ) i) / (2 * π)
  rw [← (volume_measurePreserving_piCongrLeft (fun _ : Fin n => ℂ) σ).symm.integral_comp' fun z => F z * wt f z]
  --> ⊢ … = ∫ (x : Fin n → ℂ), F ((MeasurableEquiv.piCongrLeft (fun x => ℂ) σ).symm x) * wt f ((MeasurableEquiv.piCongrLeft (fun x => ℂ) σ).symm x)
  congr 1; ext z; rw [← h z]; /-> z : Fin n → ℂ  ⊢ F (z ∘ ⇑σ) * wt f (z ∘ ⇑σ) = F (… z) * wt f (… z) -/ rfl

def form (h : Fin n → ℂ → ℝ) (f g : (Fin n → Fin K) → ℂ) : ℂ :=
  ∑ x, ∑ y, conj (f x) * g y * ∏ i, ip (h i) (ob 0 (x i)) (ob 0 (y i))
lemma int_form (h : Fin n → ℂ → ℝ) (hh : ∀ i, Pot (h i)) (f : (Fin n → Fin K) → ℂ) :
    ∫ z, (∏ i, h i (z i)) * wt f z = (form h f f).re := by
  have i (x y : Fin n → Fin K) := (Integrable.fintype_prod (μ := fun _ => volume) fun i =>
    ip_ible (hh i) (ob_tame 0 (x i)) (ob_tame 0 (y i))).const_mul (conj (f x) * f y)
  --> i : ∀ (x y : Fin n → Fin K), Integrable (fun x_1 => (starRingEnd ℂ) (f x) * f y * ∏ i, ↑(h i (x_1 i)) * ((starRingEnd ℂ) (ob 0 (↑(x i)) (x_1 i)) * ob 0 (↑(y i)) (x_1 i) / (2 * ↑π) * ↑(gs (1 / 2) (x_1 i)))) (Measure.pi fun x => volume)
  rw [← Complex.ofReal_re (∫ _, _), ← integral_complex_ofReal]; congr 1
  --> ⊢ ∫ (x : Fin n → ℂ), ↑((∏ i, h i (x i)) * wt f x) = form h f f
  simp only [form, ip, ← integral_fintype_prod_eq_prod, ← integral_const_mul]
  --> ⊢ … = ∑ x, ∑ x_1, ∫ (a : Fin n → ℂ), (starRingEnd ℂ) (f x) * f x_1 * ∏ i, ↑(h i (a i)) * ((starRingEnd ℂ) (ob 0 (↑(x i)) (a i)) * ob 0 (↑(x_1 i)) (a i) / (2 * ↑π) * ↑(gs (1 / 2) (a i))) ∂Measure.pi fun i => volume
  simp_rw [← integral_finsetSum _ fun j _ => i _ j]
  --> ⊢ … = ∑ x, ∫ (a : Fin n → ℂ), ∑ i, (starRingEnd ℂ) (f x) * f i * ∏ i_1, ↑(h i_1 (a i_1)) * ((starRingEnd ℂ) (ob 0 (↑(x i_1)) (a i_1)) * ob 0 (↑(i i_1)) (a i_1) / (2 * ↑π) * ↑(gs (1 / 2) (a i_1))) ∂Measure.pi fun i => volume
  rw [← integral_finsetSum _ fun k _ => integrable_finsetSum _ fun j _ => i k j]
  --> ⊢ … = ∫ (a : Fin n → ℂ), ∑ i, ∑ i_1, (starRingEnd ℂ) (f i) * f i_1 * ∏ i_2, ↑(h i_2 (a i_2)) * ((starRingEnd ℂ) (ob 0 (↑(i i_2)) (a i_2)) * ob 0 (↑(i_1 i_2)) (a i_2) / (2 * ↑π) * ↑(gs (1 / 2) (a i_2))) ∂Measure.pi fun x => volume
  congr 1; ext z; unfold wt poly; push_cast
  --> z : Fin n → ℂ
  --> ⊢ (∏ i, ↑(h i (z i))) * (↑‖∑ x, f x * ∏ i, ob 0 (↑(x i)) (z i)‖ ^ 2 * ∏ x, ↑(gs (1 / 2) (z x)) / (2 * ↑π)) = ∑ i, ∑ i_1, (starRingEnd ℂ) (f i) * f i_1 * ∏ i_2, ↑(h i_2 (z i_2)) * ((starRingEnd ℂ) (ob 0 (↑(i i_2)) (z i_2)) * ob 0 (↑(i_1 i_2)) (z i_2) / (2 * ↑π) * ↑(gs (1 / 2) (z i_2)))
  rw [← Complex.conj_mul', map_sum, sum_mul_sum]; simp only [sum_mul, mul_sum, map_mul, map_prod, prod_mul_distrib, prod_div_distrib]
  --> ⊢ ∑ x, ∑ i, (∏ i, ↑(h i (z i))) * (((starRingEnd ℂ) (f x) * ∏ x_1, (starRingEnd ℂ) (ob 0 (↑(x x_1)) (z x_1))) * (f i * ∏ i_1, ob 0 (↑(i i_1)) (z i_1)) * ((∏ x, ↑(gs (1 / 2) (z x))) / ((∏ x, 2) * ∏ x, ↑π))) = ∑ x, ∑ x_1, (starRingEnd ℂ) (f x) * f x_1 * ((∏ i, ↑(h i (z i))) * (((∏ x_2, (starRingEnd ℂ) (ob 0 (↑(x x_2)) (z x_2))) * ∏ x, ob 0 (↑(x_1 x)) (z x)) / ((∏ x, 2) * ∏ x, ↑π) * ∏ x, ↑(gs (1 / 2) (z x))))
  exact sum_congr rfl fun _ _ => sum_congr rfl fun _ _ => by ring
lemma form_one (f g : (Fin n → Fin K) → ℂ) : form (fun _ _ => 1) f g = ∑ x, conj (f x) * g x := by
  simp [form, ip_one, Fin.val_inj, prod_ite_zero, ← funext_iff]
lemma form_cons (h0) (h : Fin n → ℂ → ℝ) (f g : (Fin (n + 1) → Fin K) → ℂ) :
    form (Fin.cons h0 h) f g = ∑ a : Fin K, ∑ b : Fin K, ip h0 (ob 0 a) (ob 0 b) * form h (slot a f) (slot b g) := by
  simp only [form, sum_cons', Fin.prod_univ_succ, Fin.cons_zero, Fin.cons_succ, slot, mul_sum]
  --> ⊢ ∑ x, ∑ x_1, ∑ x_2, ∑ x_3, (starRingEnd ℂ) (f (Fin.cons x x_1)) * g (Fin.cons x_2 x_3) * (ip h0 (ob 0 ↑x) (ob 0 ↑x_2) * ∏ x, ip (h x) (ob 0 ↑(x_1 x)) (ob 0 ↑(x_3 x))) = ∑ x, ∑ b, ∑ x_1, ∑ i, ip h0 (ob 0 ↑x) (ob 0 ↑b) * ((starRingEnd ℂ) (f (Fin.cons x x_1)) * g (Fin.cons b i) * ∏ i_1, ip (h i_1) (ob 0 ↑(x_1 i_1)) (ob 0 ↑(i i_1)))
  refine sum_congr rfl fun a _ => ?_
  --> a : Fin K;  x✝ : a ∈ univ
  --> ⊢ ∑ x, ∑ x_1, ∑ x_2, (starRingEnd ℂ) (f (Fin.cons a x)) * g (Fin.cons x_1 x_2) * (ip h0 (ob 0 ↑a) (ob 0 ↑x_1) * ∏ x_3, ip (h x_3) (ob 0 ↑(x x_3)) (ob 0 ↑(x_2 x_3))) = ∑ b, ∑ x, ∑ i, ip h0 (ob 0 ↑a) (ob 0 ↑b) * ((starRingEnd ℂ) (f (Fin.cons a x)) * g (Fin.cons b i) * ∏ i_1, ip (h i_1) (ob 0 ↑(x i_1)) (ob 0 ↑(i i_1)))
  rw [sum_comm]; /-> ⊢ ∑ y, ∑ x, ∑ x_1, (starRingEnd ℂ) (f (Fin.cons a x)) * g (Fin.cons y x_1) * (ip h0 (ob 0 ↑a) (ob 0 ↑y) * ∏ x_2, ip (h x_2) (ob 0 ↑(x x_2)) (ob 0 ↑(x_1 x_2))) = … -/ exact sum_congr rfl fun _ _ => sum_congr rfl fun _ _ => sum_congr rfl fun _ _ => by ring

variable {V : Type} [NormedAddCommGroup V] [InnerProductSpace ℂ V] {c d : ℕ → V →L[ℂ] V}
def lc (c : ℕ → V →L[ℂ] V) (w : Fin K → ℂ) : V →L[ℂ] V := ∑ b, w b • c b
lemma lc_apply (w : Fin K → ℂ) (v : V) : lc c w v = ∑ b, w b • c b v := by simp [lc]
lemma lc_lc (w u : Fin K → ℂ) (v : V) : lc c w (lc d u v) = ∑ a, ∑ b, (w a * u b) • c a (d b v) := by
  rw [lc_apply]; /-> ⊢ ∑ b, w b • (c ↑b) ((lc d u) v) = ∑ a, ∑ b, (w a * u b) • (c ↑a) ((d ↑b) v) -/ simp only [lc_apply, map_sum, map_smul, smul_sum, smul_smul]
def cR (c : ℕ → V →L[ℂ] V) (K : ℕ) (R : ℂ) (a : ℕ) := lc c fun b : Fin K => Dm a b R

lemma CAR.rot (h : CAR K c d) (W : ℕ → Fin K → ℂ)
    (hW : ∀ a < M, ∀ b < M, ∑ x, W a x * conj (W b x) = if a = b then 1 else 0) :
    CAR M (fun a => lc c (W a)) (fun a => lc d fun x => conj (W a x)) := by
  refine ⟨fun a u v => ?_, fun a b v => ?_, fun a ha b hb v => ?_⟩
  --> a : ℕ;  u v : V  ⊢ inner ℂ ((lc d fun x => (starRingEnd ℂ) (W a x)) u) v = inner ℂ u ((lc c (W a)) v)
  · simp [lc_apply, h.adj, mul_comm]
  --> a b : ℕ;  v : V  ⊢ (lc c (W a)) ((lc c (W b)) v) = -(lc c (W b)) ((lc c (W a)) v)
  · rw [lc_lc, lc_lc, sum_comm]; simp only [← sum_neg_distrib]
    --> ⊢ ∑ y, ∑ x, (W a x * W b y) • (c ↑x) ((c ↑y) v) = ∑ x, ∑ x_1, -((W b x * W a x_1) • (c ↑x) ((c ↑x_1) v))
    exact sum_congr rfl fun _ _ => sum_congr rfl fun _ _ => by rw [h.cc, mul_comm, smul_neg]
  --> a : ℕ;  ha : a < M;  b : ℕ;  hb : b < M;  v : V
  --> ⊢ (lc c (W a)) ((lc d fun x => (starRingEnd ℂ) (W b x)) v) = (if a = b then v else 0) - (lc d fun x => (starRingEnd ℂ) (W b x)) ((lc c (W a)) v)
  · have cd (a b : Fin K) := h.cd a a.2 b b.2
    --> cd : ∀ (a b : Fin K) (v : V), (c ↑a) ((d ↑b) v) = (if ↑a = ↑b then v else 0) - (d ↑b) ((c ↑a) v)
    rw [lc_lc, lc_lc]; simp only [cd, smul_sub, sum_sub_distrib]; congr 1
    --> ⊢ (∑ x, ∑ x_1, (W a x * (starRingEnd ℂ) (W b x_1)) • if ↑x = ↑x_1 then v else 0) = if a = b then v else 0
    · simp [Fin.val_inj, ← sum_smul, hW a ha b hb]
    --> ⊢ ∑ x, ∑ x_1, (W a x * (starRingEnd ℂ) (W b x_1)) • (d ↑x_1) ((c ↑x) v) = ∑ a_1, ∑ b_1, ((starRingEnd ℂ) (W b a_1) * W a b_1) • (d ↑a_1) ((c ↑b_1) v)
    · rw [sum_comm]; /-> ⊢ ∑ y, ∑ x, (W a x * (starRingEnd ℂ) (W b y)) • (d ↑y) ((c ↑x) v) = … -/ simp only [mul_comm]

lemma st_R (h : CAR (K + M) c d) {ψ : V} (hψ : ∀ j < M, c (K + j) ψ = 0) (R : ℂ) :
    St M fun S T => (inner ℂ (ann (cR c K R) ψ S) (ann (cR c K R) ψ T)).re := by
  obtain ⟨E, hE⟩ := bessel pot_one (fun b : Fin K => ob 0 b) (fun a : Fin M => ob R a) (fun _ => ob_tame _ _)
    (fun _ => ob_tame _ _) (fun _ => 1) (fun b a => conj (Dm a b R)) (by simp [ip_one, Fin.val_inj])
    (fun b a => by rw [← ip_conj]; /-> b : Fin K;  a : Fin M  ⊢ (starRingEnd ℂ) (ip (fun x => 1) (ob R ↑a) (ob 0 ↑b)) = ↑1 * (starRingEnd ℂ) (Dm (↑a) (↑b) R) -/ simpa [gs] using congrArg conj (ip_D le_rfl R a b))
  --> E : Fin M → Fin M → ℂ
  --> hE : ∀ (b c : Fin M), ip (fun x => 1) (ob R ↑b) (ob R ↑c) = ∑ a, ↑1 * ((starRingEnd ℂ) ((starRingEnd ℂ) (Dm (↑b) (↑a) R)) * (starRingEnd ℂ) (Dm (↑c) (↑a) R)) + ∑ j, (starRingEnd ℂ) (E j b) * E j c
  let W (a : ℕ) : Fin (K + M) → ℂ := Fin.append (fun b => Dm a b R) fun j => if h : a < M then conj (E j ⟨a, h⟩) else 0
  have z (S) (j : Fin M) : c (K + j) (ann (cR c K R) ψ S) = 0 := by
    induction S with
    --> ⊢ (c (K + ↑j)) (ann (cR c K R) ψ []) = 0
    | nil => exact hψ j j.2
    --> a : ℕ;  ih : (c (K + ↑j)) (ann (cR c K R) ψ S) = 0  ⊢ (c (K + ↑j)) (ann (cR c K R) ψ (a :: S)) = 0
    | cons a S ih => rw [ann, cR, lc_apply]; /-> ⊢ (c (K + ↑j)) (∑ b, Dm a (↑b) R • (c ↑b) (ann (cR c K R) ψ S)) = 0 -/ simp [h.cc (K + j), ih]
  have e (S) : ann (fun a => lc c (W a)) ψ S = ann (cR c K R) ψ S := by
    induction S with
    --> ⊢ ann (fun a => lc c (W a)) ψ [] = ann (cR c K R) ψ []
    | nil => rfl
    --> a : ℕ;  ih : ann (fun a => lc c (W a)) ψ S = ann (cR c K R) ψ S
    --> ⊢ ann (fun a => lc c (W a)) ψ (a :: S) = ann (cR c K R) ψ (a :: S)
    | cons a S ih => rw [ann, ih, ann, cR, lc_apply, lc_apply, Fin.sum_univ_add]; /-> ⊢ ∑ i, W a (Fin.castAdd M i) • (c ↑(Fin.castAdd M i)) (ann (cR c K R) ψ S) + ∑ i, W a (Fin.natAdd K i) • (c ↑(Fin.natAdd K i)) (ann (cR c K R) ψ S) = ∑ b, Dm a (↑b) R • (c ↑b) (ann (cR c K R) ψ S) -/ simp [W, z]
  refine ⟨V, _, _, _, _, ψ, h.rot W fun a ha b hb => ?_, by simp only [e]⟩
  --> a : ℕ;  ha : a < M;  b : ℕ;  hb : b < M
  --> ⊢ ∑ x, W a x * (starRingEnd ℂ) (W b x) = if a = b then 1 else 0
  simpa [W, Fin.sum_univ_add, ha, hb, ip_one] using (hE ⟨a, ha⟩ ⟨b, hb⟩).symm

lemma ann_W (ψ : V) (T : List ℕ) (R : ℂ) : HasW (fun R => ann (cR c K R) ψ T)
    (((√2 / 2 : ℝ) : ℂ) • up (ann (cR c K R) ψ) T + (T.length * conj R / 4) • ann (cR c K R) ψ T)
    (-((√2 / 2 : ℝ) : ℂ) • dn (ann (cR c K R) ψ) T - (T.length * R / 4) • ann (cR c K R) ψ T) R := by
  induction T with
  --> ⊢ HasW (fun R => ann (cR c K R) ψ []) (↑(√2 / 2) • up (ann (cR c K R) ψ) [] + (↑[].length * (starRingEnd ℂ) R / 4) • ann (cR c K R) ψ []) (-↑(√2 / 2) • dn (ann (cR c K R) ψ) [] - (↑[].length * R / 4) • ann (cR c K R) ψ []) R
  | nil => simpa [ann, der] using HasW.const ψ
  | cons a T ih =>
    --> a : ℕ
    --> ih : HasW (fun R => ann (cR c K R) ψ T) (↑(√2 / 2) • up (ann (cR c K R) ψ) T + (↑T.length * (starRingEnd ℂ) R / 4) • ann (cR c K R) ψ T) (-↑(√2 / 2) • dn (ann (cR c K R) ψ) T - (↑T.length * R / 4) • ann (cR c K R) ψ T) R
    --> ⊢ HasW (fun R => ann (cR c K R) ψ (a :: T)) (↑(√2 / 2) • up (ann (cR c K R) ψ) (a :: T) + (↑(a :: T).length * (starRingEnd ℂ) R / 4) • ann (cR c K R) ψ (a :: T)) (-↑(√2 / 2) • dn (ann (cR c K R) ψ) (a :: T) - (↑(a :: T).length * R / 4) • ann (cR c K R) ψ (a :: T)) R
    have m (w σ f) : der w σ (fun l => cR c K R a (f l)) T = cR c K R a (der w σ f T) :=
      der_map ((cR c K R a).toLinearMap.restrictScalars ℝ) w σ f T
    have ap (R a v) : cR c K R a v = _ := lc_apply _ v
    --> ap : ∀ (R : ℂ) (a : ℕ) (v : V), (cR c K R a) v = ∑ b, Dm a (↑b) R • (c ↑b) v
    refine (HasW.sum univ fun b : Fin K => (Dm_W a b R).smul (ih.clm (c b))).of (fun R => lc_apply _ _) ?_ ?_ <;>
    · simp only [up, dn, der, ann, m]
      simp only [ap, smul_sum, ← sum_add_distrib, ← sum_sub_distrib]
      refine sum_congr rfl fun b _ => ?_
      simp only [map_add, map_sub, map_smul, ← Complex.coe_smul, List.length_cons, Nat.cast_succ]; module

lemma ann_cont (ψ : V) (T) : Continuous fun R => ann (cR c K R) ψ T := by
  induction T with
  --> ⊢ Continuous fun R => ann (cR c K R) ψ []
  | nil => exact continuous_const
  | cons a T ih =>
    --> a : ℕ;  ih : Continuous fun R => ann (cR c K R) ψ T  ⊢ Continuous fun R => ann (cR c K R) ψ (a :: T)
    have (b : ℕ) : Continuous (Dm a b) := ((Tame.id.he Tame.id.cj a b).div _).1.mul (by fun_prop)
    exact Continuous.clm_apply (by unfold cR lc; fun_prop) ih
lemma ann_bound (ψ : V) (T : List ℕ) : ∃ C, 0 ≤ C ∧ ∀ R, ‖ann (cR c K R) ψ T‖ ≤ C * gs (1 / 4 / 2) R ^ T.length := by
  induction T with
  --> ⊢ ∃ C, 0 ≤ C ∧ ∀ (R : ℂ), ‖ann (cR c K R) ψ []‖ ≤ C * gs (1 / 4 / 2) R ^ [].length
  | nil => exact ⟨‖ψ‖, by simp [ann]⟩
  | cons a T ih =>
    --> a : ℕ;  ih : ∃ C, 0 ≤ C ∧ ∀ (R : ℂ), ‖ann (cR c K R) ψ T‖ ≤ C * gs (1 / 4 / 2) R ^ T.length
    --> ⊢ ∃ C, 0 ≤ C ∧ ∀ (R : ℂ), ‖ann (cR c K R) ψ (a :: T)‖ ≤ C * gs (1 / 4 / 2) R ^ (a :: T).length
    obtain ⟨C, hC, ih⟩ := ih
    --> C : ℝ;  hC : 0 ≤ C;  ih : ∀ (R : ℂ), ‖ann (cR c K R) ψ T‖ ≤ C * gs (1 / 4 / 2) R ^ T.length
    choose B hB h using fun b : Fin K => ((Tame.id.he Tame.id.cj a b).div (nrm a * nrm b)).bound (s := 1 / 4) (by norm_num)
    --> B : Fin K → ℝ;  hB : ∀ (b : Fin K), 0 ≤ B b
    --> h : ∀ (b : Fin K) (z : ℂ), ‖He a (↑b) z ((starRingEnd ℂ) z) / (↑(nrm a) * ↑(nrm ↑b)) * ↑(gs (1 / 4) z)‖ ≤ B b * gs (1 / 4 / 2) z
    refine ⟨∑ b, B b * ‖c b‖ * C, sum_nonneg fun b _ => by have := hB b; positivity, fun R => ?_⟩
    --> R : ℂ  ⊢ ‖ann (cR c K R) ψ (a :: T)‖ ≤ (∑ b, B b * ‖c ↑b‖ * C) * gs (1 / 4 / 2) R ^ (a :: T).length
    rw [ann, cR, lc_apply, sum_mul]; refine norm_sum_le_of_le _ fun b _ => ?_
    --> b : Fin K;  x✝ : b ∈ univ
    --> ⊢ ‖Dm a (↑b) R • (c ↑b) (ann (cR c K R) ψ T)‖ ≤ B b * ‖c ↑b‖ * C * gs (1 / 4 / 2) R ^ (a :: T).length
    rw [norm_smul]; refine (mul_le_mul (h b R) ((c b).le_opNorm_of_le (ih R)) (norm_nonneg _)
      (mul_nonneg (hB b) (gs_pos _ _).le)).trans (le_of_eq ?_)
    --> ⊢ B b * gs (1 / 4 / 2) R * (‖c ↑b‖ * (C * gs (1 / 4 / 2) R ^ T.length)) = …
    rw [List.length_cons]; /-> ⊢ … = B b * ‖c ↑b‖ * C * gs (1 / 4 / 2) R ^ (T.length + 1) -/ ring
lemma ann_ible (ψ : V) (S T : List ℕ) (h : T.length ≠ 0) :
    Integrable fun R => inner ℂ (ann (cR c K R) ψ S) (ann (cR c K R) ψ T) := by
  obtain ⟨A, hA, a⟩ := ann_bound (c := c) (K := K) ψ S; obtain ⟨B, hB, b⟩ := ann_bound (c := c) (K := K) ψ T
  --> A : ℝ;  hA : 0 ≤ A;  a : ∀ (R : ℂ), ‖ann (cR c K R) ψ S‖ ≤ A * gs (1 / 4 / 2) R ^ S.length;  B : ℝ
  --> hB : 0 ≤ B;  b : ∀ (R : ℂ), ‖ann (cR c K R) ψ T‖ ≤ B * gs (1 / 4 / 2) R ^ T.length
  refine ((gs_ible (s := 1 / 4 / 2) (by norm_num)).const_mul (A * B)).mono'
    ((ann_cont ψ S).inner (ann_cont ψ T)).aestronglyMeasurable (.of_forall fun R => (norm_inner_le_norm _ _).trans ?_)
  --> R : ℂ  ⊢ ‖ann (cR c K R) ψ S‖ * ‖ann (cR c K R) ψ T‖ ≤ A * B * gs (1 / 4 / 2) R
  have p := gs_pos (1 / 4 / 2) R
  --> p : 0 < gs (1 / 4 / 2) R
  refine (mul_le_mul (a R) (b R) (norm_nonneg _) (by positivity)).trans ?_
  --> ⊢ A * gs (1 / 4 / 2) R ^ S.length * (B * gs (1 / 4 / 2) R ^ T.length) ≤ A * B * gs (1 / 4 / 2) R
  rw [mul_mul_mul_comm, ← pow_add]; gcongr; /-> ⊢ gs (1 / 4 / 2) R ^ (S.length + T.length) ≤ gs (1 / 4 / 2) R -/ exact pow_le_of_le_one p.le (gs_le (by norm_num) _) (by omega)

lemma der_int (w σ) (F : ℂ → List ℕ → ℂ) (l : List ℕ) (h : ∀ l' : List ℕ, l'.length = l.length → Integrable fun R => F R l') :
    Integrable (fun R => der w σ (F R) l) ∧ (∫ R, der w σ (F R) l).re = der w σ (fun l => ∫ R, (F R l).re) l := by
  induction l generalizing F with
  --> h : ∀ (l' : List ℕ), l'.length = [].length → Integrable (fun R => F R l') volume
  --> ⊢ Integrable (fun R => der w σ (F R) []) volume ∧ (∫ (R : ℂ), der w σ (F R) []).re = der w σ (fun l => ∫ (R : ℂ), (F R l).re) []
  | nil => simp [der]
  | cons a l ih =>
    --> a : ℕ
    --> ih : ∀ (F : ℂ → List ℕ → ℂ), (∀ (l' : List ℕ), l'.length = l.length → Integrable (fun R => F R l') volume) → Integrable (fun R => der w σ (F R) l) volume ∧ (∫ (R : ℂ), der w σ (F R) l).re = der w σ (fun l => ∫ (R : ℂ), (F R l).re) l
    --> h : ∀ (l' : List ℕ), l'.length = (a :: l).length → Integrable (fun R => F R l') volume
    --> ⊢ Integrable (fun R => der w σ (F R) (a :: l)) volume ∧ (∫ (R : ℂ), der w σ (F R) (a :: l)).re = der w σ (fun l => ∫ (R : ℂ), (F R l).re) (a :: l)
    obtain ⟨i, e⟩ := ih (fun R l => F R (a :: l)) fun l' e => h _ (by simp [e])
    --> i : Integrable (fun R => der w σ (fun l => F R (a :: l)) l) volume
    --> e : (∫ (R : ℂ), der w σ (fun l => F R (a :: l)) l).re = der w σ (fun l => ∫ (R : ℂ), (F R (a :: l)).re) l
    have j := h (σ a :: l) rfl
    --> j : Integrable (fun R => F R (σ a :: l)) volume
    have r : _ = (∫ R, F R (σ a :: l)).re := integral_re j
    --> r : ∫ (x : ℂ), RCLike.re (F x (σ a :: l)) ∂volume = (∫ (R : ℂ), F R (σ a :: l)).re
    refine ⟨(j.smul (w a)).add i, ?_⟩
    --> ⊢ (∫ (R : ℂ), der w σ (F R) (a :: l)).re = der w σ (fun l => ∫ (R : ℂ), (F R l).re) (a :: l)
    simp only [der]; rw [integral_add (j.fun_smul (w a)) i, integral_smul, Complex.add_re, e, Complex.smul_re, ← r]; /-> ⊢ w a • ∫ (x : ℂ), RCLike.re (F x (σ a :: l)) ∂volume + der w σ (fun l => ∫ (R : ℂ), (F R (a :: l)).re) l = (w a • ∫ (R : ℂ), (F R (σ a :: l)).re) + der w σ (fun l => ∫ (R : ℂ), (F R (a :: l)).re) l -/ rfl

lemma ann_inv (ψ : V) (S T : List ℕ) (e : S.length = T.length) (h : T.length ≠ 0) :
    up (fun T => ∫ R, (inner ℂ (ann (cR c K R) ψ S) (ann (cR c K R) ψ T)).re) T =
    dn (fun S => ∫ R, (inner ℂ (ann (cR c K R) ψ S) (ann (cR c K R) ψ T)).re) S := by
  have r (w σ) := der_int w σ (fun R T => inner ℂ (ann (cR c K R) ψ S) (ann (cR c K R) ψ T)) T
    fun l e => ann_ible ψ _ _ (by omega)
  --> r : ∀ (w : ℕ → ℝ) (σ : ℕ → ℕ), Integrable (fun R => der w σ (fun T => inner ℂ (ann (cR c K R) ψ S) (ann (cR c K R) ψ T)) T) volume ∧ (∫ (R : ℂ), der w σ (fun T => inner ℂ (ann (cR c K R) ψ S) (ann (cR c K R) ψ T)) T).re = der w σ (fun l => ∫ (R : ℂ), (inner ℂ (ann (cR c K R) ψ S) (ann (cR c K R) ψ l)).re) T
  have l (w σ) := der_int w σ (fun R S => inner ℂ (ann (cR c K R) ψ S) (ann (cR c K R) ψ T)) S fun l _ => ann_ible ψ _ _ h
  --> l : ∀ (w : ℕ → ℝ) (σ : ℕ → ℕ), Integrable (fun R => der w σ (fun S => inner ℂ (ann (cR c K R) ψ S) (ann (cR c K R) ψ T)) S) volume ∧ (∫ (R : ℂ), der w σ (fun S => inner ℂ (ann (cR c K R) ψ S) (ann (cR c K R) ψ T)) S).re = der w σ (fun l => ∫ (R : ℂ), (inner ℂ (ann (cR c K R) ψ l) (ann (cR c K R) ψ T)).re) S
  have mr (w σ f) (u : V) : der w σ (fun l => inner ℂ u (f l)) T = inner ℂ u (der w σ f T) :=
    der_map ((innerₛₗ ℂ u).restrictScalars ℝ) w σ f T
  have ml (w σ f) (u : V) : der w σ (fun l => inner ℂ (f l) u) S = inner ℂ (der w σ f S) u := by
    simpa using der_map (Complex.conjAe.toLinearMap.comp ((innerₛₗ ℂ u).restrictScalars ℝ)) w σ f S
  have := (intW (ann_ible (c := c) (K := K) ψ S T h)
    (((r (fun a => √(a + 1)) (· + 1)).1.sub (l (fun a => √a) (· - 1)).1).const_mul ((√2 / 2 : ℝ) : ℂ))
    (((l (fun a => √(a + 1)) (· + 1)).1.sub (r (fun a => √a) (· - 1)).1).const_mul ((√2 / 2 : ℝ) : ℂ))
    fun R t => ((ann_W ψ S R t).inner ℂ (ann_W ψ T R t)).congr_deriv (by
      --> R t : ℂ  ⊢ (long)
      simp only [zero_smul, add_zero, inner_add_left, inner_add_right, inner_sub_left, inner_sub_right, inner_smul_left,
        inner_smul_right, Pi.sub_apply, mr, ml, up, dn, e, map_mul, map_div₀, map_neg, map_natCast, map_ofNat,
        Complex.conj_ofReal, Complex.conj_conj]; ring)).1
  --> this : ∫ (z : ℂ), ↑(√2 / 2) * ((fun R => der (fun a => √(↑a + 1)) (fun x => x + 1) (fun T => inner ℂ (ann (cR c K R) ψ S) (ann (cR c K R) ψ T)) T) - fun R => der (fun a => √↑a) (fun x => x - 1) (fun S => inner ℂ (ann (cR c K R) ψ S) (ann (cR c K R) ψ T)) S) z = 0
  simp only [Pi.sub_apply] at this
  --> this : ∫ (z : ℂ), ↑(√2 / 2) * (der (fun a => √(↑a + 1)) (fun x => x + 1) (fun T => inner ℂ (ann (cR c K z) ψ S) (ann (cR c K z) ψ T)) T - der (fun a => √↑a) (fun x => x - 1) (fun S => inner ℂ (ann (cR c K z) ψ S) (ann (cR c K z) ψ T)) S) = 0
  rw [integral_const_mul, integral_sub (r _ _).1 (l _ _).1] at this
  --> this : ↑(√2 / 2) * ((∫ (a : ℂ), der (fun a => √(↑a + 1)) (fun x => x + 1) (fun T => inner ℂ (ann (cR c K a) ψ S) (ann (cR c K a) ψ T)) T) - ∫ (a : ℂ), der (fun a => √↑a) (fun x => x - 1) (fun S => inner ℂ (ann (cR c K a) ψ S) (ann (cR c K a) ψ T)) S) = 0
  rw [up, dn, ← (r _ _).2, ← (l _ _).2, sub_eq_zero.1 ((mul_eq_zero.1 this).resolve_left (by simp))]

lemma inner_sums (F G : Fin K → ℂ) (u v : Fin K → V) :
    inner ℂ (∑ b, F b • u b) (∑ b, G b • v b) = ∑ a, ∑ b, conj (F a) * G b * inner ℂ (u a) (v b) := by
  rw [sum_inner]; simp only [inner_sum, inner_smul_left, inner_smul_right]
  --> ⊢ ∑ x, ∑ x_1, G x_1 * ((starRingEnd ℂ) (F x) * inner ℂ (u x) (v x_1)) = …
  exact sum_congr rfl fun _ _ => sum_congr rfl fun _ _ => by ring
lemma factor {ι} [Fintype ι] (l : ι → ℝ) (F : ι → Fin K → ℂ) (u v : Fin K → V) :
    ∑ a, ∑ b, (∑ i, l i * (conj (F i a) * F i b)) * inner ℂ (u a) (v b) =
      ∑ i, l i * inner ℂ (∑ b, F i b • u b) (∑ b, F i b • v b) := by
  simp only [inner_sums, sum_mul, mul_sum, mul_assoc]; /-> ⊢ ∑ x, ∑ x_1, ∑ x_2, ↑(l x_2) * ((starRingEnd ℂ) (F x_2 x) * (F x_2 x_1 * inner ℂ (u x) (v x_1))) = ∑ x, ∑ x_1, ∑ i, ↑(l x) * ((starRingEnd ℂ) (F x x_1) * (F x i * inner ℂ (u x_1) (v i))) -/ rw [sum_comm_cycle]

def lam (s : ℝ) : ℝ := (1 + 2 * s)⁻¹

/-- What the proof uses about a probability density `w` in the lowest Landau level, and its moments `Y R` about `R`. -/
structure Cloud (n : ℕ) (w : (Fin n → ℂ) → ℝ) (Y : ℂ → List ℕ → List ℕ → ℝ) : Prop where
  pos : ∀ z, 0 ≤ w z
  mass : ∫ z, w z = 1
  zero : ∀ z, ¬Function.Injective z → w z = 0
  cont : ∀ S T, Continuous fun R => Y R S T
  st : ∀ R, St n (Y R)
  one : ∀ R, Y R [] [] = 1
  ible : ∀ S T, T.length ≠ 0 → Integrable fun R => Y R S T
  inv : ∀ S T : List ℕ, S.length = T.length → T.length ≠ 0 → up (fun T => ∫ R, Y R S T) T = dn (fun S => ∫ R, Y R S T) S
  fill : ∫ R, Y R [0] [0] = 2 * π * n
  b1 : ∀ s, 0 ≤ s → ∀ R a, lam s ^ (a + 1) * Y R [a] [a] ≤ ∫ z, (∑ i, gs s (z i - R)) * w z
  b2 : ∀ s, 0 ≤ s → ∀ R M, ∑ a ∈ range M, ∑ b ∈ range M, lam s ^ (a + b + 2) * Y R [a, b] [a, b] ≤
    ∫ z, (∑ p ∈ (univ : Finset (Fin n)).offDiag, gs s (z p.1 - R) * gs s (z p.2 - R)) * w z

lemma cloud {f : (Fin (n + 2) → Fin K) → ℂ} (hf : Anti f) (h1 : ∫ z, wt f z = 1) : ∃ Y, Cloud (n + 2) (wt f) Y := by
  obtain ⟨V, _, _, c, d, o, h, o1, ho⟩ := exists_fock (K + (n + 2))
  --> V : Type;  w✝¹ : NormedAddCommGroup V;  w✝ : InnerProductSpace ℂ V;  c d : ℕ → V →L[ℂ] V;  o : V
  --> h : CAR (K + (n + 2)) c d;  o1 : inner ℂ o o = 1;  ho : ∀ (a : ℕ), (c a) o = 0
  have hK : K ≤ K + (n + 2) := by omega
  have iv := inner_vec h hK ho o1
  --> iv : ∀ (n : ℕ) (f g : (Fin n → Fin K) → ℂ), Anti g → inner ℂ (vec d o n f) (vec d o n g) = ∑ x, (starRingEnd ℂ) (f x) * g x
  have cv := c_vec h hK ho
  --> cv : ∀ (n : ℕ) (f : (Fin (n + 1) → Fin K) → ℂ), Anti f → ∀ (a : Fin K), (c ↑a) (vec d o (n + 1) f) = ↑√(↑n + 1) • vec d o n (slot a f)
  have iw : Integrable (wt f) := .of_integral_ne_zero (by simp [h1])
  have z (m) (g : (Fin m → Fin K) → ℂ) (j) (hj : j < n + 2) : c (K + j) (vec d o m g) = 0 := by
    induction m with
    --> g : (Fin 0 → Fin K) → ℂ  ⊢ (c (K + j)) (vec d o 0 g) = 0
    | zero => simp [vec, ho]
    | succ m ih =>
      --> ih : ∀ (g : (Fin m → Fin K) → ℂ), (c (K + j)) (vec d o m g) = 0;  g : (Fin (m + 1) → Fin K) → ℂ
      --> ⊢ (c (K + j)) (vec d o (m + 1) g) = 0
      rw [vec, map_smul, map_sum, sum_eq_zero, smul_zero]; intro b _
      --> b : Fin K;  a✝ : b ∈ univ  ⊢ (c (K + j)) ((d ↑b) (vec d o m (slot b g))) = 0
      rw [h.cd _ (by omega) _ (by omega), ih, if_neg (by omega)]; /-> ⊢ 0 - (d ↑b) 0 = 0 -/ simp
  set ψ := vec d o (n + 2) f with hψ
  have i1 (a b : Fin K) : inner ℂ (c a ψ) (c b ψ) = (n + 2 : ℝ) * form (fun _ _ => 1) (slot a f) (slot b f) := by
    rw [cv _ f hf, cv _ f hf, inner_smul_left, inner_smul_right, iv _ _ _ (hf.slot b), form_one, Complex.conj_ofReal, ← mul_assoc, sqC]
    --> ⊢ (↑(n + 1) + 1) * ∑ x, (starRingEnd ℂ) (slot a f x) * slot b f x = ↑(↑n + 2) * ∑ x, (starRingEnd ℂ) (slot a f x) * slot b f x
    push_cast; /-> ⊢ (↑n + 1 + 1) * … = (↑n + 2) * … -/ ring
  --> i1 : ∀ (a b : Fin K), inner ℂ ((c ↑a) ψ) ((c ↑b) ψ) = ↑(↑n + 2) * form (fun x x_1 => 1) (slot a f) (slot b f)
  have i2 (a b a' b' : Fin K) : inner ℂ (c a' (c a ψ)) (c b' (c b ψ)) =
      ((n + 2) * (n + 1) : ℝ) * form (fun _ _ => 1) (slot a' (slot a f)) (slot b' (slot b f)) := by
    rw [cv _ f hf, cv _ f hf, map_smul, map_smul, inner_smul_left, inner_smul_right, Complex.conj_ofReal, ← mul_assoc, sqC,
      cv _ _ (hf.slot a), cv _ _ (hf.slot b), inner_smul_left, inner_smul_right, Complex.conj_ofReal, ← mul_assoc (√_ : ℂ), sqC,
      iv _ _ _ ((hf.slot b).slot b'), form_one]
    --> ⊢ (↑(n + 1) + 1) * ((↑n + 1) * ∑ x, (starRingEnd ℂ) (slot a' (slot a f) x) * slot b' (slot b f) x) = ↑((↑n + 2) * (↑n + 1)) * ∑ x, (starRingEnd ℂ) (slot a' (slot a f) x) * slot b' (slot b f) x
    push_cast; /-> ⊢ (↑n + 1 + 1) * … = (↑n + 2) * (↑n + 1) * … -/ ring
  --> i2 : ∀ (a b a' b' : Fin K), inner ℂ ((c ↑a') ((c ↑a) ψ)) ((c ↑b') ((c ↑b) ψ)) = ↑((↑n + 2) * (↑n + 1)) * form (fun x x_1 => 1) (slot a' (slot a f)) (slot b' (slot b f))
  have n1 : (form (fun _ _ => 1) f f).re = 1 := by rw [← int_form _ fun _ => pot_one]; /-> ⊢ ∫ (z : Fin (n + 2) → ℂ), (∏ i, 1) * wt f z = 1 -/ simpa using h1
  --> n1 : (form (fun x x_1 => 1) f f).re = 1
  have fac {s} (hs : 0 ≤ s) (R M) : ∃ E : Fin K → Fin K → ℂ, ∀ a b : Fin K, ip (fun z => gs s (z - R)) (ob 0 a) (ob 0 b) =
      ∑ i, ((Sum.elim (fun a : Fin M => lam s ^ (a.1 + 1)) (fun _ : Fin K => 1) i : ℝ) : ℂ) *
        (conj (Sum.elim (fun (a : Fin M) (b : Fin K) => Dm a b R) E i a) * Sum.elim (fun (a : Fin M) (b : Fin K) => Dm a b R) E i b) := by
    obtain ⟨E, hE⟩ := bessel (pot_gs hs R) (fun a : Fin M => ob R a) (fun b : Fin K => ob 0 b) (fun _ => ob_tame _ _)
      (fun _ => ob_tame _ _) (fun a => lam s ^ (a.1 + 1)) (fun a b => Dm a b R) (by simp [ip_same hs, Fin.val_inj, lam])
      (fun a b => ip_D hs R a b)
    --> E : Fin K → Fin K → ℂ
    --> hE : ∀ (b c : Fin K), ip (fun z => gs s (z - R)) (ob 0 ↑b) (ob 0 ↑c) = ∑ a, ↑(lam s ^ (↑a + 1)) * ((starRingEnd ℂ) (Dm (↑a) (↑b) R) * Dm (↑a) (↑c) R) + ∑ j, (starRingEnd ℂ) (E j b) * E j c
    exact ⟨E, fun a b => by simp [hE]⟩
  --> fac : ∀ {s : ℝ}, 0 ≤ s → ∀ (R : ℂ) (M : ℕ), ∃ E, ∀ (a b : Fin K), ip (fun z => gs s (z - R)) (ob 0 ↑a) (ob 0 ↑b) = ∑ i, ↑(Sum.elim (fun a => lam s ^ (↑a + 1)) (fun x => 1) i) * ((starRingEnd ℂ) (Sum.elim (fun a b => Dm (↑a) (↑b) R) E i a) * Sum.elim (fun a b => Dm (↑a) (↑b) R) E i b)
  refine ⟨fun R S T => (inner ℂ (ann (cR c K R) ψ S) (ann (cR c K R) ψ T)).re, wt_nonneg f, h1, fun z => wt_zero hf,
    fun S T => Complex.continuous_re.comp ((ann_cont ψ S).inner (ann_cont ψ T)), st_R h (z _ f), fun R => ?_,
    fun S T h => (ann_ible ψ S T h).re, ann_inv ψ, ?_, fun s hs R a => ?_, fun s hs R M => ?_⟩
  --> R : ℂ  ⊢ (inner ℂ (ann (cR c K R) ψ []) (ann (cR c K R) ψ [])).re = 1
  · rw [ann, iv _ _ _ hf, ← form_one, n1]
  --> ⊢ ∫ (R : ℂ), (inner ℂ (ann (cR c K R) ψ [0]) (ann (cR c K R) ψ [0])).re = 2 * π * ↑(n + 2)
  · have e (a b R) : conj (Dm 0 a R) * Dm 0 b R = 2 * π * (((1 : ℝ) : ℂ) * (conj (ob 0 a R) * ob 0 b R / (2 * π) * gs (1 / 2) R)) := by
      have : (gs (1 / 2) R : ℂ) = gs (1 / 4) R * gs (1 / 4) R := by simp only [gs_cast, ← Complex.exp_add]; congr 1; push_cast; /-> ⊢ -(1 / 2) * (R * (starRingEnd ℂ) R) = -(1 / 4) * (R * (starRingEnd ℂ) R) + -(1 / 4) * (R * (starRingEnd ℂ) R) -/ ring
      have hp : (π : ℂ) ≠ 0 := by simp
      simp only [this, Dm, He, nrm, ob_zero, map_mul, map_div₀, Complex.conj_ofReal]; push_cast; /-> ⊢ (starRingEnd ℂ) (R ^ a) / (1 * ↑(nrm a)) * ↑(gs (1 / 4) R) * (R ^ b / (1 * ↑(nrm b)) * ↑(gs (1 / 4) R)) = 2 * ↑π * (1 * ((starRingEnd ℂ) (R ^ a) / ↑(nrm a) * (R ^ b / ↑(nrm b)) / (2 * ↑π) * (↑(gs (1 / 4) R) * ↑(gs (1 / 4) R)))) -/ field_simp
    have i (a b : Fin K) := ((ip_ible pot_one (ob_tame 0 a) (ob_tame 0 b)).const_mul (2 * π : ℂ)).mul_const (inner ℂ (c a ψ) (c b ψ))
    --> i : ∀ (a b : Fin K), Integrable (fun x => 2 * ↑π * (↑1 * ((starRingEnd ℂ) (ob 0 (↑a) x) * ob 0 (↑b) x / (2 * ↑π) * ↑(gs (1 / 2) x))) * inner ℂ ((c ↑a) ψ) ((c ↑b) ψ)) volume
    have : ∫ R, inner ℂ (ann (cR c K R) ψ [0]) (ann (cR c K R) ψ [0]) = (2 * π * (n + 2 : ℕ) : ℝ) * form (fun _ _ => 1) f f := by
      simp only [ann, cR, lc_apply, inner_sums, e]
      --> ⊢ ∫ (R : ℂ), ∑ x, ∑ x_1, 2 * ↑π * (↑1 * ((starRingEnd ℂ) (ob 0 (↑x) R) * ob 0 (↑x_1) R / (2 * ↑π) * ↑(gs (1 / 2) R))) * inner ℂ ((c ↑x) ψ) ((c ↑x_1) ψ) = …
      rw [integral_finsetSum _ fun k _ => integrable_finsetSum _ fun j _ => i k j]
      --> ⊢ ∑ i, ∫ (a : ℂ), ∑ i_1, 2 * ↑π * (↑1 * ((starRingEnd ℂ) (ob 0 (↑i) a) * ob 0 (↑i_1) a / (2 * ↑π) * ↑(gs (1 / 2) a))) * inner ℂ ((c ↑i) ψ) ((c ↑i_1) ψ) = …
      simp_rw [integral_finsetSum _ fun j _ => i _ j, integral_mul_const, integral_const_mul (2 * π : ℂ)]
      --> ⊢ ∑ x, ∑ x_1, (2 * ↑π * ∫ (a : ℂ), ↑1 * ((starRingEnd ℂ) (ob 0 (↑x) a) * ob 0 (↑x_1) a / (2 * ↑π) * ↑(gs (1 / 2) a))) * inner ℂ ((c ↑x) ψ) ((c ↑x_1) ψ) = …
      have := ip_one 0; unfold ip at this
      --> this : ∀ (a b : ℕ), ∫ (z : ℂ), ↑((fun x => 1) z) * ((starRingEnd ℂ) (ob 0 a z) * ob 0 b z / (2 * ↑π) * ↑(gs (1 / 2) z)) = if a = b then 1 else 0
      simp only [this, i1, form_one]; rw [sum_cons' fun x => conj (f x) * f x]; /-> ⊢ ∑ x, ∑ x_1, (2 * ↑π * if ↑x = ↑x_1 then 1 else 0) * (↑(↑n + 2) * ∑ x_2, (starRingEnd ℂ) (slot x f x_2) * slot x_1 f x_2) = ↑(2 * π * ↑(n + 2)) * ∑ a, ∑ x, (starRingEnd ℂ) (f (Fin.cons a x)) * f (Fin.cons a x) -/ simp [Fin.val_inj, slot, mul_sum, mul_assoc]
    --> this : ∫ (R : ℂ), inner ℂ (ann (cR c K R) ψ [0]) (ann (cR c K R) ψ [0]) = ↑(2 * π * ↑(n + 2)) * form (fun x x_1 => 1) f f
    refine (integral_re (ann_ible ψ [0] [0] (by simp))).trans ?_
    --> ⊢ RCLike.re (∫ (x : ℂ), inner ℂ (ann (cR c K x) ψ [0]) (ann (cR c K x) ψ [0])) = 2 * π * ↑(n + 2)
    rw [this, RCLike.re_to_complex, Complex.re_ofReal_mul, n1, mul_one]
  --> s : ℝ;  hs : 0 ≤ s;  R : ℂ;  a : ℕ
  --> ⊢ lam s ^ (a + 1) * (inner ℂ (ann (cR c K R) ψ [a]) (ann (cR c K R) ψ [a])).re ≤ ∫ (z : Fin (n + 2) → ℂ), (∑ i, gs s (z i - R)) * wt f z
  · obtain ⟨E, hE⟩ := fac hs R (a + 1)
    --> E : Fin K → Fin K → ℂ
    --> hE : ∀ (a_1 b : Fin K), ip (fun z => gs s (z - R)) (ob 0 ↑a_1) (ob 0 ↑b) = ∑ i, ↑(Sum.elim (fun a_2 => lam s ^ (↑a_2 + 1)) (fun x => 1) i) * ((starRingEnd ℂ) (Sum.elim (fun a_2 b => Dm (↑a_2) (↑b) R) E i a_1) * Sum.elim (fun a_2 b => Dm (↑a_2) (↑b) R) E i b)
    have e (i) : ∫ z, gs s (z i - R) * wt f z = (form (Fin.cons (fun z => gs s (z - R)) fun _ _ => 1) f f).re := by
      rw [← int_form _ (Fin.cases (pot_gs hs R) fun _ => pot_one), ← int_perm hf (Equiv.swap 0 i)]
      --> ⊢ ∫ (z : Fin (n + 2) → ℂ), gs s ((z ∘ ⇑(Equiv.swap 0 i)) i - R) * wt f z = ∫ (z : Fin (n + 1 + 1) → ℂ), (∏ i, Fin.cons (fun z => gs s (z - R)) (fun x x_1 => 1) i (z i)) * wt f z
      simp [Fin.prod_univ_succ (n := n + 1)]
    --> e : ∀ (i : Fin (n + 2)), ∫ (z : Fin (n + 2) → ℂ), gs s (z i - R) * wt f z = (form (Fin.cons (fun z => gs s (z - R)) fun x x_1 => 1) f f).re
    rw [funext fun z => sum_mul _ _ (wt f z), integral_finsetSum _ fun i _ => iw.bdd_mul (c := 1) (Continuous.aestronglyMeasurable (by fun_prop))
      (.of_forall fun z => by rw [norm_of_nonneg (gs_pos _ _).le]; /-> i : Fin (n + 2);  x✝ : i ∈ univ;  z : Fin (n + 2) → ℂ  ⊢ gs s (z i - R) ≤ 1 -/ exact gs_le hs _)]
    --> ⊢ … ≤ ∑ i, ∫ (a : Fin (n + 2) → ℂ), gs s (a i - R) * wt f a
    simp only [e, sum_const, card_univ, Fintype.card_fin, nsmul_eq_mul, ← Complex.re_ofReal_mul ((n + 2 : ℕ) : ℝ), form_cons, mul_sum]
    --> ⊢ … ≤ (∑ x, ∑ i, ↑↑(n + 2) * (ip (fun z => gs s (z - R)) (ob 0 ↑x) (ob 0 ↑i) * form (fun x x_1 => 1) (slot x f) (slot i f))).re
    simp only [Nat.cast_add, Nat.cast_ofNat, mul_left_comm ((n + 2 : ℝ) : ℂ), ← i1, hE, factor, Complex.re_sum, Complex.re_ofReal_mul, re_self]
    --> ⊢ lam s ^ (a + 1) * ‖ann (cR c K R) ψ [a]‖ ^ 2 ≤ ∑ x, Sum.elim (fun a_1 => lam s ^ (↑a_1 + 1)) (fun x => 1) x * ‖∑ b, Sum.elim (fun a_1 b => Dm (↑a_1) (↑b) R) E x b • (c ↑b) ψ‖ ^ 2
    refine le_trans (le_of_eq ?_) (single_le_sum (fun i _ => ?_) (mem_univ (Sum.inl (Fin.last a))))
    --> ⊢ … = Sum.elim (fun a_1 => lam s ^ (↑a_1 + 1)) (fun x => 1) (Sum.inl (Fin.last a)) * ‖∑ b, Sum.elim (fun a_1 b => Dm (↑a_1) (↑b) R) E (Sum.inl (Fin.last a)) b • (c ↑b) ψ‖ ^ 2
    · simp [ann, cR, lc_apply]
    --> i : Fin (a + 1) ⊕ Fin K;  x✝ : i ∈ univ
    --> ⊢ 0 ≤ Sum.elim (fun a_1 => lam s ^ (↑a_1 + 1)) (fun x => 1) i * ‖∑ b, Sum.elim (fun a_1 b => Dm (↑a_1) (↑b) R) E i b • (c ↑b) ψ‖ ^ 2
    · cases i <;> simp only [Sum.elim_inl, Sum.elim_inr, lam] <;> positivity
  --> s : ℝ;  hs : 0 ≤ s;  R : ℂ;  M : ℕ
  --> ⊢ ∑ a ∈ range M, ∑ b ∈ range M, lam s ^ (a + b + 2) * (inner ℂ (ann (cR c K R) ψ [a, b]) (ann (cR c K R) ψ [a, b])).re ≤ ∫ (z : Fin (n + 2) → ℂ), (∑ p ∈ univ.offDiag, gs s (z p.1 - R) * gs s (z p.2 - R)) * wt f z
  · obtain ⟨E, hE⟩ := fac hs R M
    --> E : Fin K → Fin K → ℂ
    --> hE : ∀ (a b : Fin K), ip (fun z => gs s (z - R)) (ob 0 ↑a) (ob 0 ↑b) = ∑ i, ↑(Sum.elim (fun a => lam s ^ (↑a + 1)) (fun x => 1) i) * ((starRingEnd ℂ) (Sum.elim (fun a b => Dm (↑a) (↑b) R) E i a) * Sum.elim (fun a b => Dm (↑a) (↑b) R) E i b)
    have e (p) (hp : p ∈ (univ : Finset (Fin (n + 2))).offDiag) : ∫ z, gs s (z p.1 - R) * gs s (z p.2 - R) * wt f z =
        (form (Fin.cons (fun z => gs s (z - R)) (Fin.cons (fun z => gs s (z - R)) fun _ _ => 1)) f f).re := by
      have ne : Equiv.swap 0 p.1 p.2 ≠ 0 := by simp [Equiv.swap_apply_eq_iff] at hp ⊢; /-> hp : ¬p.1 = p.2  ⊢ ¬p.2 = p.1 -/ exact Ne.symm hp
      rw [← int_form _ (Fin.cases (pot_gs hs R) (Fin.cases (pot_gs hs R) fun _ => pot_one)),
        ← int_perm hf (Equiv.swap 1 (Equiv.swap 0 p.1 p.2) * Equiv.swap 0 p.1)]
      --> ⊢ ∫ (z : Fin (n + 2) → ℂ), gs s ((z ∘ ⇑(Equiv.swap 1 ((Equiv.swap 0 p.1) p.2) * Equiv.swap 0 p.1)) p.1 - R) * gs s ((z ∘ ⇑(Equiv.swap 1 ((Equiv.swap 0 p.1) p.2) * Equiv.swap 0 p.1)) p.2 - R) * wt f z = ∫ (z : Fin (n + 1 + 1) → ℂ), (∏ i, Fin.cons (fun z => gs s (z - R)) … i (z i)) * wt f z
      simp [Fin.prod_univ_succ, Equiv.swap_apply_of_ne_of_ne (by simp : (0 : Fin (n + 2)) ≠ 1) ne.symm]
    --> e : ∀ p ∈ univ.offDiag, ∫ (z : Fin (n + 2) → ℂ), gs s (z p.1 - R) * gs s (z p.2 - R) * wt f z = (form (Fin.cons (fun z => gs s (z - R)) (Fin.cons (fun z => gs s (z - R)) fun x x_1 => 1)) f f).re
    rw [funext fun z => sum_mul _ _ (wt f z), integral_finsetSum _ fun i _ => iw.bdd_mul (c := 1) (Continuous.aestronglyMeasurable (by fun_prop))
      (.of_forall fun z => by
        --> i : Fin (n + 2) × Fin (n + 2);  x✝ : i ∈ univ.offDiag;  z : Fin (n + 2) → ℂ
        --> ⊢ ‖gs s (z i.1 - R) * gs s (z i.2 - R)‖ ≤ 1
        rw [norm_of_nonneg (mul_pos (gs_pos _ _) (gs_pos _ _)).le]; /-> ⊢ gs s (z i.1 - R) * gs s (z i.2 - R) ≤ 1 -/ exact mul_le_one₀ (gs_le hs _) (gs_pos _ _).le (gs_le hs _))]
    --> ⊢ … ≤ ∑ i ∈ univ.offDiag, ∫ (a : Fin (n + 2) → ℂ), gs s (a i.1 - R) * gs s (a i.2 - R) * wt f a
    have cd : (#(univ : Finset (Fin (n + 2))).offDiag : ℝ) = (n + 2) * (n + 1) := by
      rw [offDiag_card, Nat.cast_sub (Nat.le_mul_self _)]; simp; /-> ⊢ (↑n + 2) * (↑n + 2) - (↑n + 2) = (↑n + 2) * (↑n + 1) -/ ring
    rw [sum_congr rfl e, sum_const, nsmul_eq_mul, cd, ← Complex.re_ofReal_mul]
    --> ⊢ … ≤ (↑((↑n + 2) * (↑n + 1)) * form (Fin.cons (fun z => gs s (z - R)) (Fin.cons (fun z => gs s (z - R)) fun x x_1 => 1)) f f).re
    simp only [form_cons, mul_sum _ _ (((n + 2) * (n + 1) : ℝ) : ℂ), mul_left_comm (((n + 2) * (n + 1) : ℝ) : ℂ), ← i2, hE, factor, ← lc_apply]
    --> ⊢ … ≤ (∑ x, ∑ x_1, (∑ i, ↑(Sum.elim (fun a => lam s ^ (↑a + 1)) (fun x => 1) i) * ((starRingEnd ℂ) (Sum.elim (fun a b => Dm (↑a) (↑b) R) E i x) * Sum.elim (fun a b => Dm (↑a) (↑b) R) E i x_1)) * ∑ x_2, ↑(Sum.elim (fun a => lam s ^ (↑a + 1)) (fun x => 1) x_2) * inner ℂ ((lc c (Sum.elim (fun a b => Dm (↑a) (↑b) R) E x_2)) ((c ↑x) ψ)) ((lc c (Sum.elim (fun a b => Dm (↑a) (↑b) R) E x_2)) ((c ↑x_1) ψ))).re
    generalize hl : Sum.elim (fun a : Fin M => lam s ^ (a.1 + 1)) (fun _ : Fin K => (1 : ℝ)) = l
    --> l : Fin M ⊕ Fin K → ℝ;  hl : (Sum.elim (fun a => lam s ^ (↑a + 1)) fun x => 1) = l
    --> ⊢ … ≤ (∑ x, ∑ x_1, (∑ i, ↑(l i) * …) * ∑ x_2, ↑(l x_2) * …).re
    generalize hF : Sum.elim (fun (a : Fin M) (b : Fin K) => Dm a b R) E = F
    --> F : Fin M ⊕ Fin K → Fin K → ℂ;  hF : Sum.elim (fun a b => Dm (↑a) (↑b) R) E = F
    --> ⊢ … ≤ (∑ x, ∑ x_1, (∑ i, ↑(l i) * ((starRingEnd ℂ) (F i x) * F i x_1)) * ∑ x_2, ↑(l x_2) * inner ℂ ((lc c (F x_2)) ((c ↑x) ψ)) ((lc c (F x_2)) ((c ↑x_1) ψ))).re
    have l0 (i) : 0 ≤ l i := by subst hl; /-> ⊢ 0 ≤ Sum.elim (fun a => lam s ^ (↑a + 1)) (fun x => 1) i -/ cases i <;> simp only [Sum.elim_inl, Sum.elim_inr, lam] <;> positivity
    have sw (h : Fin K → Fin K → ℂ) (x : _ → Fin K → Fin K → ℂ) :
        ∑ a, ∑ b, h a b * ∑ i, l i * x i a b = ∑ i, l i * ∑ a, ∑ b, h a b * x i a b := by
      simp only [mul_sum, mul_left_comm (h _ _)]; /-> ⊢ ∑ x_1, ∑ x_2, ∑ x_3, ↑(l x_3) * (h x_1 x_2 * x x_3 x_1 x_2) = ∑ x_1, ∑ x_2, ∑ i, ↑(l x_1) * (h x_2 i * x x_1 x_2 i) -/ rw [sum_comm_cycle]
    rw [sw]; simp only [factor, ← map_smul (lc c _), ← map_sum (lc c _), ← lc_apply, Complex.re_sum, Complex.re_ofReal_mul, re_self]
    --> ⊢ ∑ x ∈ range M, ∑ x_1 ∈ range M, lam s ^ (x + x_1 + 2) * ‖ann (cR c K R) ψ [x, x_1]‖ ^ 2 ≤ ∑ x, l x * ∑ x_1, l x_1 * ‖(lc c (F x)) ((lc c (F x_1)) ψ)‖ ^ 2
    rw [Fintype.sum_sum_type, sum_range]
    --> ⊢ ∑ i, ∑ x ∈ range M, lam s ^ (↑i + x + 2) * ‖ann (cR c K R) ψ [↑i, x]‖ ^ 2 ≤ ∑ a₁, l (Sum.inl a₁) * ∑ x, l x * ‖(lc c (F (Sum.inl a₁))) ((lc c (F x)) ψ)‖ ^ 2 + ∑ a₂, l (Sum.inr a₂) * ∑ x, l x * ‖(lc c (F (Sum.inr a₂))) ((lc c (F x)) ψ)‖ ^ 2
    refine le_add_of_le_of_nonneg (sum_le_sum fun a _ => ?_) (sum_nonneg fun _ _ => mul_nonneg (l0 _) (sum_nonneg fun _ _ => mul_nonneg (l0 _) (sq_nonneg _)))
    --> a : Fin M;  x✝ : a ∈ univ
    --> ⊢ ∑ x ∈ range M, lam s ^ (↑a + x + 2) * ‖ann (cR c K R) ψ [↑a, x]‖ ^ 2 ≤ l (Sum.inl a) * ∑ x, l x * ‖(lc c (F (Sum.inl a))) ((lc c (F x)) ψ)‖ ^ 2
    rw [mul_sum, Fintype.sum_sum_type, sum_range]
    --> ⊢ ∑ i, lam s ^ (↑a + ↑i + 2) * ‖ann (cR c K R) ψ [↑a, ↑i]‖ ^ 2 ≤ ∑ a₁, l (Sum.inl a) * (l (Sum.inl a₁) * ‖(lc c (F (Sum.inl a))) ((lc c (F (Sum.inl a₁))) ψ)‖ ^ 2) + ∑ a₂, l (Sum.inl a) * (l (Sum.inr a₂) * ‖(lc c (F (Sum.inl a))) ((lc c (F (Sum.inr a₂))) ψ)‖ ^ 2)
    refine le_add_of_le_of_nonneg (sum_le_sum fun b _ => le_of_eq ?_) (sum_nonneg fun _ _ => mul_nonneg (l0 _) (mul_nonneg (l0 _) (sq_nonneg _)))
    --> b : Fin M;  x✝ : b ∈ univ
    --> ⊢ lam s ^ (↑a + ↑b + 2) * ‖ann (cR c K R) ψ [↑a, ↑b]‖ ^ 2 = l (Sum.inl a) * (l (Sum.inl b) * ‖(lc c (F (Sum.inl a))) ((lc c (F (Sum.inl b))) ψ)‖ ^ 2)
    subst hl hF; simp only [Sum.elim_inl, ann, cR]; ring

end QH
end

/-! The Coulomb energy as an integral of Gaussian energies. -/
noncomputable section
open MeasureTheory Finset Real Filter Topology
namespace QH
variable {n : ℕ} {t : ℝ}

lemma flux_pos : 0 < flux := by norm_num [flux]
def rho : ℝ := (2 * π * flux)⁻¹
lemma rho_pos : 0 < rho := by have := flux_pos; unfold rho; /-> this : 0 < flux  ⊢ 0 < (2 * π * flux)⁻¹ -/ positivity
instance : IsFiniteMeasure (volume.restrict (disc n)) := isFiniteMeasure_restrict.2 measure_ball_lt_top.ne
lemma disc_meas : MeasurableSet (disc n) := measurableSet_ball
lemma vol_ball {r : ℝ} (h : 0 ≤ r) : volume.real (Metric.ball (0 : ℂ) r) = r ^ 2 * π := by simp [Measure.real, h]
lemma vol_disc : volume.real (disc n) = n / rho := by
  have := flux_pos; rw [disc, vol_ball (sqrt_nonneg _), sq_sqrt (by positivity), rho]; /-> this : 0 < flux  ⊢ 2 * flux * ↑n * π = ↑n / (2 * π * flux)⁻¹ -/ field_simp
lemma gs_sub (s z w) : gs s (z - w) = gs s (w - z) := by rw [gs, norm_sub_rev, gs]
lemma gs_norm {s : ℝ} (hs : 0 ≤ s) (z) : ‖gs s z‖ ≤ 1 := by rw [norm_of_nonneg (gs_pos _ _).le]; /-> ⊢ gs s z ≤ 1 -/ exact gs_le hs _
lemma gs_int' {s : ℝ} (hs : 0 < s) (z) : ∫ R, gs s (z - R) = π / s := by rw [integral_sub_left_eq_self, gs_int hs]
lemma conv {s : ℝ} (hs : 0 < s) (z w : ℂ) : ∫ R, gs (2 * s) (z - R) * gs (2 * s) (w - R) = π / (4 * s) * gs s (z - w) := by
  rw [← gs_int' (by positivity) ((z + w) / 2), ← integral_mul_const]; congr 1; ext R
  --> R : ℂ  ⊢ gs (2 * s) (z - R) * gs (2 * s) (w - R) = gs (4 * s) ((z + w) / 2 - R) * gs s (z - w)
  simp only [gs, ← Real.exp_add, Complex.sq_norm, Complex.normSq_apply]; congr 1; simp; /-> ⊢ -(2 * s * ((z.re - R.re) * (z.re - R.re) + (z.im - R.im) * (z.im - R.im))) + -(2 * s * ((w.re - R.re) * (w.re - R.re) + (w.im - R.im) * (w.im - R.im))) = -(4 * s * (((z.re + w.re) / 2 - R.re) * ((z.re + w.re) / 2 - R.re) + ((z.im + w.im) / 2 - R.im) * ((z.im + w.im) / 2 - R.im))) + -(s * ((z.re - w.re) * (z.re - w.re) + (z.im - w.im) * (z.im - w.im))) -/ ring

def bg (n : ℕ) (t : ℝ) (z : ℂ) : ℝ := ∫ w in disc n, gs (t ^ 2) (z - w)
def og (n : ℕ) (t : ℝ) (z : ℂ) : ℝ := ∫ w in (disc n)ᶜ, gs (t ^ 2) (z - w)
def bb (n : ℕ) (t : ℝ) : ℝ := ∫ w in disc n, bg n t w
def pr (t : ℝ) (z : Fin n → ℂ) : ℝ := ∑ p ∈ (univ : Finset (Fin n)).offDiag, gs (t ^ 2) (z p.1 - z p.2)
def UU (t : ℝ) (z : Fin n → ℂ) : ℝ := pr t z / 2 - rho * ∑ i, bg n t (z i) + rho ^ 2 / 2 * bb n t
lemma bg_nonneg (z) : 0 ≤ bg n t z := integral_nonneg fun _ => (gs_pos _ _).le
lemma og_nonneg (z) : 0 ≤ og n t z := integral_nonneg fun _ => (gs_pos _ _).le
lemma bg_og (ht : 0 < t) (z) : bg n t z + og n t z = π / t ^ 2 := by
  rw [bg, og, integral_add_compl disc_meas ((gs_ible (by positivity)).comp_sub_left z), gs_int' (by positivity)]
lemma bg_le (ht : 0 < t) (z) : bg n t z ≤ π / t ^ 2 := by linarith [bg_og (n := n) ht z, og_nonneg (n := n) (t := t) z]
lemma disc_le {f : ℂ → ℝ} {C} (h : ∀ z, ‖f z‖ ≤ C) : ‖∫ w in disc n, f w‖ ≤ C * (n / rho) :=
  vol_disc ▸ norm_setIntegral_le_of_norm_le_const measure_ball_lt_top fun z _ => h z
lemma bg_norm (z) : ‖bg n t z‖ ≤ n / rho := (disc_le fun _ => gs_norm (sq_nonneg t) _).trans (one_mul _).le
@[fun_prop] lemma bg_cont {X : Type*} [TopologicalSpace X] {t : X → ℝ} {z : X → ℂ} (ht : Continuous t) (hz : Continuous z) :
    Continuous fun x => bg n (t x) (z x) := by
  have : Continuous fun p : ℝ × ℂ => bg n p.1 p.2 := continuous_of_dominated (bound := fun _ => 1)
    (fun _ => Continuous.aestronglyMeasurable (by fun_prop)) (fun _ => .of_forall fun _ => gs_norm (sq_nonneg _) _)
    (integrable_const _) (.of_forall fun _ => by fun_prop)
  exact this.comp (ht.prodMk hz)
@[fun_prop] lemma bb_cont : Continuous (bb n) := continuous_of_dominated (bound := fun _ => n / rho)
  (fun _ => Continuous.aestronglyMeasurable (by fun_prop)) (fun _ => .of_forall bg_norm) (integrable_const _) (.of_forall fun _ => by fun_prop)

lemma smear {X : Type} [MeasurableSpace X] [TopologicalSpace X] [BorelSpace X] {μ : Measure X} [SFinite μ] {w : X → ℝ}
    (hw : Integrable w μ) {s : ℝ} (hs : 0 < s) (p : X → ℂ) (hp : Continuous p) (F : X → ℂ → ℝ)
    (hF : Continuous fun q : X × ℂ => F q.1 q.2) {C} (hC : ∀ x R, ‖F x R‖ ≤ C) :
    Integrable (Function.uncurry fun x R => gs s (p x - R) * F x R * w x) (μ.prod volume) := by
  have : Integrable (fun q : X × ℂ => gs s (p q.1 - q.2) * w q.1) (μ.prod volume) := by
    refine (integrable_prod_iff ((Continuous.aestronglyMeasurable (by fun_prop)).mul hw.1.comp_fst)).2
      ⟨.of_forall fun x => ((gs_ible hs).comp_sub_left (p x)).mul_const (w x), ?_⟩
    --> ⊢ Integrable (fun x => ∫ (y : ℂ), ‖((fun q => gs s (p q.1 - q.2)) * fun z => w z.1) (x, y)‖) μ
    simp only [Pi.mul_apply, norm_mul, norm_of_nonneg (gs_pos _ _).le, integral_mul_const, gs_int' hs]
    --> ⊢ Integrable (fun x => π / s * ‖w x‖) μ
    exact hw.norm.const_mul _
  exact (this.bdd_mul hF.aestronglyMeasurable (.of_forall fun q => hC _ _)).congr (.of_forall fun q => by simp only [Function.uncurry]; /-> q : X × ℂ  ⊢ F q.1 q.2 * (gs s (p q.1 - q.2) * w q.1) = gs s (p q.1 - q.2) * F q.1 q.2 * w q.1 -/ ring)

lemma posdef (ht : 0 < t) (z : Fin n → ℂ) (κ : ℝ) : 0 ≤ pr t z + n - 2 * κ * ∑ i, bg n t (z i) + κ ^ 2 * bb n t := by
  have hs : 0 < t ^ 2 := by positivity
  have h2 : 0 < 2 * t ^ 2 := by positivity
  let H (R) := bg n (√2 * t) R
  have cH : Continuous H := by fun_prop
  have fub (F : ℂ → ℝ) (hF : Continuous F) {C} (hC : ∀ R, ‖F R‖ ≤ C) :
      Integrable (fun R => H R * F R) ∧ ∫ R, H R * F R = ∫ w in disc n, ∫ R, gs (2 * t ^ 2) (w - R) * F R := by
    have i := smear (integrable_const (μ := volume.restrict (disc n)) 1) h2 (fun w => w) continuous_id (fun _ R => F R) (by fun_prop) fun _ => hC
    --> i : Integrable (Function.uncurry fun x R => gs (2 * t ^ 2) (x - R) * F R * 1) ((volume.restrict (disc n)).prod volume)
    simp only [mul_one] at i
    --> i : Integrable (Function.uncurry fun x R => gs (2 * t ^ 2) (x - R) * F R) ((volume.restrict (disc n)).prod volume)
    have e (R) : H R * F R = ∫ w in disc n, gs (2 * t ^ 2) (w - R) * F R := by simp [H, bg, integral_mul_const, mul_pow, gs_sub _ R]
    simp only [e]; /-> ⊢ Integrable (fun R => ∫ (w : ℂ) in disc n, gs (2 * t ^ 2) (w - R) * F R) volume ∧ ∫ (R : ℂ), ∫ (w : ℂ) in disc n, gs (2 * t ^ 2) (w - R) * F R = … -/ exact ⟨i.integral_prod_right, (integral_integral_swap i).symm⟩
  have a (x : ℂ) := fub (fun R => gs (2 * t ^ 2) (x - R)) (by fun_prop) fun _ => gs_norm h2.le _
  --> a : ∀ (x : ℂ), Integrable (fun R => H R * gs (2 * t ^ 2) (x - R)) volume ∧ ∫ (R : ℂ), H R * gs (2 * t ^ 2) (x - R) = ∫ (w : ℂ) in disc n, ∫ (R : ℂ), gs (2 * t ^ 2) (w - R) * gs (2 * t ^ 2) (x - R)
  have a2 (x : ℂ) : ∫ R, H R * gs (2 * t ^ 2) (x - R) = π / (4 * t ^ 2) * bg n t x := by
    rw [(a x).2]; simp only [conv hs, integral_const_mul]; /-> ⊢ π / (4 * t ^ 2) * ∫ (a : ℂ) in disc n, gs (t ^ 2) (a - x) = π / (4 * t ^ 2) * bg n t x -/ simp only [bg, gs_sub _ x]
  obtain ⟨b, b2⟩ := fub H cH bg_norm
  --> b : Integrable (fun R => H R * H R) volume
  --> b2 : ∫ (R : ℂ), H R * H R = ∫ (w : ℂ) in disc n, ∫ (R : ℂ), gs (2 * t ^ 2) (w - R) * H R
  simp only [mul_comm (gs _ _) (H _), a2, integral_const_mul] at b2
  --> b2 : ∫ (R : ℂ), H R * H R = π / (4 * t ^ 2) * ∫ (a : ℂ) in disc n, bg n t a
  have c (x y : ℂ) : Integrable fun R => gs (2 * t ^ 2) (x - R) * gs (2 * t ^ 2) (y - R) :=
    .of_integral_ne_zero (by rw [conv hs]; have := gs_pos (t ^ 2) (x - y); /-> x y : ℂ;  this : 0 < gs (t ^ 2) (x - y)  ⊢ π / (4 * t ^ 2) * gs (t ^ 2) (x - y) ≠ 0 -/ positivity)
  have : 0 ≤ ∫ R, (∑ p : Fin n × Fin n, gs (2 * t ^ 2) (z p.1 - R) * gs (2 * t ^ 2) (z p.2 - R)) -
      2 * κ * (∑ i, H R * gs (2 * t ^ 2) (z i - R)) + κ ^ 2 * (H R * H R) := integral_nonneg fun R => by
    --> R : ℂ
    --> ⊢ 0 R ≤ ∑ p, gs (2 * t ^ 2) (z p.1 - R) * gs (2 * t ^ 2) (z p.2 - R) - 2 * κ * ∑ i, H R * gs (2 * t ^ 2) (z i - R) + κ ^ 2 * (H R * H R)
    simp only [Fintype.sum_prod_type, ← mul_sum, ← sum_mul, Pi.zero_apply]
    --> ⊢ 0 ≤ (∑ i, gs (2 * t ^ 2) (z i - R)) * ∑ i, gs (2 * t ^ 2) (z i - R) - 2 * κ * (H R * ∑ i, gs (2 * t ^ 2) (z i - R)) + κ ^ 2 * (H R * H R)
    nlinarith [sq_nonneg (∑ i, gs (2 * t ^ 2) (z i - R) - κ * H R)]
  have i1 := integrable_finsetSum univ fun (p : Fin n × Fin n) _ => c (z p.1) (z p.2)
  --> i1 : Integrable (fun a => ∑ i, gs (2 * t ^ 2) (z i.1 - a) * gs (2 * t ^ 2) (z i.2 - a)) volume
  have i2 := (integrable_finsetSum univ fun i _ => (a (z i)).1).const_mul (2 * κ)
  --> i2 : Integrable (fun x => 2 * κ * ∑ i, H x * gs (2 * t ^ 2) (z i - x)) volume
  rw [integral_add (i1.sub' i2) (b.const_mul _), integral_sub i1 i2, integral_const_mul, integral_const_mul, b2,
    integral_finsetSum _ fun _ _ => c _ _, integral_finsetSum _ fun _ _ => (a _).1] at this
  --> this : 0 ≤ ((∑ i, ∫ (a : ℂ), gs (2 * t ^ 2) (z i.1 - a) * gs (2 * t ^ 2) (z i.2 - a)) - 2 * κ * ∑ i, ∫ (a : ℂ), H a * gs (2 * t ^ 2) (z i - a)) + κ ^ 2 * (π / (4 * t ^ 2) * ∫ (a : ℂ) in disc n, bg n t a)
  simp only [conv hs, a2, ← mul_sum] at this
  --> this : 0 ≤ π / (4 * t ^ 2) * ∑ i, gs (t ^ 2) (z i.1 - z i.2) - 2 * κ * (π / (4 * t ^ 2) * ∑ i, bg n t (z i)) + …
  rw [← univ_product_univ, ← diag_union_offDiag, sum_union (disjoint_diag_offDiag _), sum_diag] at this
  --> this : 0 ≤ π / (4 * t ^ 2) * (∑ i, gs (t ^ 2) (z (i, i).1 - z (i, i).2) + ∑ x ∈ univ.offDiag, gs (t ^ 2) (z x.1 - z x.2)) - … + …
  simp only [sub_self, show gs (t ^ 2) 0 = 1 by simp [gs], sum_const, card_univ, Fintype.card_fin, nsmul_eq_mul] at this
  --> this : 0 ≤ π / (4 * t ^ 2) * (↑n * 1 + …) - … + …
  refine nonneg_of_mul_nonneg_right (a := π / (4 * t ^ 2)) ?_ (by positivity)
  --> ⊢ 0 ≤ π / (4 * t ^ 2) * (pr t z + ↑n - 2 * κ * ∑ i, bg n t (z i) + κ ^ 2 * bb n t)
  unfold pr bb; /-> ⊢ 0 ≤ π / (4 * t ^ 2) * (∑ p ∈ univ.offDiag, gs (t ^ 2) (z p.1 - z p.2) + ↑n - 2 * κ * ∑ i, bg n t (z i) + κ ^ 2 * ∫ (w : ℂ) in disc n, bg n t w) -/ linarith

lemma og_le (ht : 0 < t) (h1 : t ≤ 1) (z) : og n 1 z ≤ 2 * t ^ 2 * og n t z := by
  let F (c : ℝ) (u : ℂ) := (disc n)ᶜ.indicator (fun w => gs (c ^ 2) (z - w)) (z + c⁻¹ • u)
  have e (c : ℝ) : ∫ u, F c u = c ^ 2 * og n c z := by
    rw [Measure.integral_comp_inv_smul volume (fun u => (disc n)ᶜ.indicator (fun w => gs (c ^ 2) (z - w)) (z + u)),
      integral_add_left_eq_self, integral_indicator disc_meas.compl]; /-> ⊢ |c ^ Module.finrank ℝ ℂ| • ∫ (x : ℂ) in (disc n)ᶜ, gs (c ^ 2) (z - x) ∂volume = c ^ 2 * og n c z -/ simp [og]
  have i {c : ℝ} (h : c ≠ 0) : Integrable (F c) :=
    ((((gs_ible (by positivity)).comp_sub_left z).indicator disc_meas.compl).comp_add_left z).comp_smul (inv_ne_zero h)
  have g {c : ℝ} (h : c ≠ 0) (u : ℂ) : gs (c ^ 2) (z - (z + c⁻¹ • u)) = gs 1 u := by simp [gs, mul_pow, h]
  have hn : -t ≠ 0 := by linarith
  have := integral_mono (i one_ne_zero) ((i ht.ne').add (i hn)) fun u => by
    --> u : ℂ  ⊢ F 1 u ≤ (F t + F (-t)) u
    have p := gs_pos 1 u
    --> p : 0 < gs 1 u
    have cv (a : z + t⁻¹ • u ∈ disc n) (b : z + (-t)⁻¹ • u ∈ disc n) : z + (1 : ℝ)⁻¹ • u ∈ disc n := by
      have := convex_ball (0 : ℂ) √(2 * flux * n) a b (by linarith : 0 ≤ (1 + t) / 2) (by linarith : 0 ≤ (1 - t) / 2) (by ring)
      --> this : ((1 + t) / 2) • (z + t⁻¹ • u) + ((1 - t) / 2) • (z + (-t)⁻¹ • u) ∈ Metric.ball 0 √(2 * flux * ↑n)
      unfold disc; convert this using 1; /-> ⊢ z + 1⁻¹ • u = ((1 + t) / 2) • (z + t⁻¹ • u) + ((1 - t) / 2) • (z + (-t)⁻¹ • u) -/ match_scalars <;> field_simp <;> ring
    simp only [F, Pi.add_apply, Set.indicator, g one_ne_zero, g ht.ne', g hn, Set.mem_compl_iff]
    --> ⊢ (if z + 1⁻¹ • u ∈ (disc n)ᶜ then gs 1 u else 0) ≤ (if z + t⁻¹ • u ∈ (disc n)ᶜ then gs 1 u else 0) + if z + (-t)⁻¹ • u ∈ (disc n)ᶜ then gs 1 u else 0
    split_ifs <;> first | linarith | tauto
  --> this : ∫ (x : ℂ), F 1 x ≤ ∫ (x : ℂ), (F t + F (-t)) x
  rw [integral_add' (i ht.ne') (i hn), e, e, e, show og n (-t) z = og n t z by simp [og]] at this; /-> this : 1 ^ 2 * og n 1 z ≤ t ^ 2 * og n t z + (-t) ^ 2 * og n t z -/ linarith

def ell (t : ℝ) : ℝ := (1 + t ^ 2)⁻¹
lemma ell_pos : 0 < ell t := by unfold ell; positivity
lemma ell_ible : Integrable ell (volume.restrict (Set.Ioi 0)) := integrable_inv_one_add_sq.restrict
lemma le_ell {x a b : ℝ} (ht : 0 < t) (ha : x ≤ a) (hb : x ≤ b / t ^ 2) : x ≤ (a + b) * ell t := by
  rw [le_div_iff₀ (by positivity)] at hb; rw [ell, le_mul_inv_iff₀ (by positivity)]; /-> hb : x * t ^ 2 ≤ b  ⊢ x * (1 + t ^ 2) ≤ a + b -/ linarith
lemma sum_bg (ht : 0 < t) (z : Fin n → ℂ) : ∑ i, bg n t (z i) ≤ n * (π / t ^ 2) := by
  simpa using sum_le_sum (s := univ) fun i _ => bg_le (n := n) ht (z i)
lemma UU_ge (ht : 0 < t) (z : Fin n → ℂ) : -(n * ((1 / 2 + rho * π) * ell t)) ≤ UU t z := by
  have := le_ell (x := -UU t z) (a := n / 2) (b := rho * n * π) ht (by unfold UU; linarith [posdef ht z rho]) (by
    --> ⊢ -UU t z ≤ rho * ↑n * π / t ^ 2
    have a : 0 ≤ pr t z := sum_nonneg fun _ _ => (gs_pos _ _).le
    have b : 0 ≤ rho ^ 2 * bb n t := mul_nonneg (sq_nonneg _) (integral_nonneg bg_nonneg)
    unfold UU; /-> ⊢ -(pr t z / 2 - rho * ∑ i, bg n t (z i) + rho ^ 2 / 2 * bb n t) ≤ rho * ↑n * π / t ^ 2 -/ linear_combination mul_le_mul_of_nonneg_left (sum_bg ht z) rho_pos.le + a / 2 + b / 2)
  --> this : -UU t z ≤ (↑n / 2 + rho * ↑n * π) * ell t
  linarith

lemma int_t (u : ℂ) : ∫ t in Set.Ioi 0, gs (t ^ 2) u = √π / 2 * (1 / ‖u‖) := by
  simp only [gs, neg_mul, mul_comm _ (‖u‖ ^ 2)]; simp only [mul_neg, ← neg_mul]
  --> ⊢ ∫ (t : ℝ) in Set.Ioi 0, rexp (-‖u‖ ^ 2 * t ^ 2) = √π / 2 * (1 / ‖u‖)
  rw [integral_gaussian_Ioi, sqrt_div pi_pos.le, sqrt_sq (norm_nonneg _)]; /-> ⊢ √π / ‖u‖ / 2 = √π / 2 * (1 / ‖u‖) -/ ring
lemma swap_t (F : ℝ → ℂ → ℝ) (hc : Continuous (Function.uncurry F)) (h0 : ∀ t z, 0 ≤ F t z) {B C} (hB : ∀ t z, ‖F t z‖ ≤ B)
    (hC : ∀ t, 0 < t → ‖∫ z in disc n, F t z‖ ≤ C * ell t) :
    Integrable (Function.uncurry F) ((volume.restrict (Set.Ioi 0)).prod (volume.restrict (disc n))) := by
  refine (integrable_prod_iff hc.aestronglyMeasurable).2 ⟨.of_forall fun t =>
    .of_bound (hc.uncurry_left t).aestronglyMeasurable B (.of_forall (hB t)), ?_⟩
  --> ⊢ Integrable (fun x => ∫ (y : ℂ) in disc n, ‖Function.uncurry F (x, y)‖ ∂volume) (volume.restrict (Set.Ioi 0))
  refine (ell_ible.const_mul C).mono' hc.aestronglyMeasurable.norm.integral_prod_right' (ae_restrict_of_forall_mem measurableSet_Ioi fun t ht => ?_)
  --> t : ℝ;  ht : t ∈ Set.Ioi 0  ⊢ ‖∫ (y : ℂ) in disc n, ‖Function.uncurry F (t, y)‖ ∂volume‖ ≤ C * ell t
  simpa only [Function.uncurry, norm_of_nonneg (h0 _ _)] using hC t ht
lemma coulomb_eq {z : Fin n → ℂ} (hz : Function.Injective z) :
    Integrable (fun t => UU t z) (volume.restrict (Set.Ioi 0)) ∧ ∫ t in Set.Ioi 0, UU t z = √π / 2 * coulomb z := by
  have le (z t) (ht : 0 < t) : ‖bg n t z‖ ≤ (n / rho + π) * ell t :=
    le_ell ht (bg_norm z) (by rw [norm_of_nonneg (bg_nonneg _)]; /-> hz : Function.Injective z✝;  z : ℂ;  t : ℝ;  ht : 0 < t  ⊢ bg n t z ≤ π / t ^ 2 -/ exact bg_le ht z)
  have a (z) := swap_t (n := n) (fun t w => gs (t ^ 2) (z - w)) (by fun_prop) (fun _ _ => (gs_pos _ _).le) (fun _ _ => gs_norm (sq_nonneg _) _) (le z)
  --> a : ∀ (z : ℂ), Integrable (Function.uncurry fun t w => gs (t ^ 2) (z - w)) ((volume.restrict (Set.Ioi 0)).prod (volume.restrict (disc n)))
  have b := swap_t (n := n) (bg n) (by fun_prop) (fun _ => bg_nonneg) (fun _ => bg_norm)
    fun t ht => (disc_le fun z => le z t ht).trans (mul_right_comm _ _ _).le
  --> b : Integrable (Function.uncurry (bg n)) ((volume.restrict (Set.Ioi 0)).prod (volume.restrict (disc n)))
  have a1 (z) : Integrable (fun t => bg n t z) (volume.restrict (Set.Ioi 0)) := (a z).integral_prod_left
  have b1 : Integrable (fun t => bb n t) (volume.restrict (Set.Ioi 0)) := b.integral_prod_left
  have a2 (z) : ∫ t in Set.Ioi 0, bg n t z = √π / 2 / rho * background n z := by
    have := flux_pos
    --> this : 0 < flux
    unfold bg; rw [integral_integral_swap (a z)]; simp only [int_t, integral_const_mul, background, rho]; /-> ⊢ √π / 2 * ∫ (a : ℂ) in disc n, 1 / ‖z - a‖ = √π / 2 / (2 * π * flux)⁻¹ * ((∫ (a : ℂ) in disc n, 1 / ‖z - a‖) / (2 * π * flux)) -/ field_simp
  have b2 : ∫ t in Set.Ioi 0, bb n t = √π / 2 / rho * ∫ z in disc n, background n z := by
    unfold bb; rw [integral_integral_swap b]; /-> ⊢ ∫ (y : ℂ) in disc n, ∫ (x : ℝ) in Set.Ioi 0, bg n x y = √π / 2 / rho * ∫ (z : ℂ) in disc n, background n z -/ simp only [a2, integral_const_mul]
  have c (p) (hp : p ∈ (univ : Finset (Fin n)).offDiag) : Integrable (fun t => gs (t ^ 2) (z p.1 - z p.2)) (volume.restrict (Set.Ioi 0)) :=
    .of_integral_ne_zero (by have := norm_pos_iff.2 (sub_ne_zero.2 (hz.ne (mem_offDiag.1 hp).2.2)); rw [int_t]; /-> p : Fin n × Fin n;  hp : p ∈ univ.offDiag;  this : 0 < ‖z p.1 - z p.2‖  ⊢ √π / 2 * (1 / ‖z p.1 - z p.2‖) ≠ 0 -/ positivity)
  have i1 := (integrable_finsetSum _ c).div_const 2
  --> i1 : Integrable (fun x => (∑ i ∈ univ.offDiag, gs (x ^ 2) (z i.1 - z i.2)) / 2) (volume.restrict (Set.Ioi 0))
  have i2 := (integrable_finsetSum univ fun i _ => a1 (z i)).const_mul rho
  --> i2 : Integrable (fun x => rho * ∑ i, bg n x (z i)) (volume.restrict (Set.Ioi 0))
  refine ⟨(i1.sub i2).add (b1.const_mul _), ?_⟩
  --> ⊢ ∫ (t : ℝ) in Set.Ioi 0, UU t z = √π / 2 * coulomb z
  have e : ∑ p ∈ (univ : Finset (Fin n)).offDiag, 1 / ‖z p.1 - z p.2‖ = 2 * ∑ i, ∑ j ∈ Iio i, 1 / ‖z i - z j‖ := by
    rw [sum_subset (subset_univ _) (by simp +contextual), Fintype.sum_prod_type, two_mul]
    --> ⊢ ∑ x, ∑ y, 1 / ‖z (x, y).1 - z (x, y).2‖ = ∑ i, ∑ j < i, 1 / ‖z i - z j‖ + ∑ i, ∑ j < i, 1 / ‖z i - z j‖
    simp only [← filter_gt_eq_Iio, sum_filter]; nth_rw 3 [sum_comm]; simp only [← sum_add_distrib]
    --> ⊢ ∑ x, ∑ x_1, 1 / ‖z x - z x_1‖ = ∑ x, ∑ x_1, ((if x_1 < x then 1 / ‖z x - z x_1‖ else 0) + if x < x_1 then 1 / ‖z x_1 - z x‖ else 0)
    refine sum_congr rfl fun i _ => sum_congr rfl fun j _ => ?_
    --> i : Fin n;  x✝¹ : i ∈ univ;  j : Fin n;  x✝ : j ∈ univ
    --> ⊢ 1 / ‖z i - z j‖ = (if j < i then 1 / ‖z i - z j‖ else 0) + if i < j then 1 / ‖z j - z i‖ else 0
    rcases lt_trichotomy i j with h | h | h
    --> h : i < j
    · simp [h, h.not_gt, norm_sub_rev]
    --> h : i = j
    · simp [h]
    --> h : j < i
    · simp [h, h.not_gt]
  unfold UU pr coulomb
  --> ⊢ ∫ (t : ℝ) in Set.Ioi 0, (∑ p ∈ univ.offDiag, gs (t ^ 2) (z p.1 - z p.2)) / 2 - rho * ∑ i, bg n t (z i) + rho ^ 2 / 2 * bb n t = √π / 2 * (∑ i, ∑ j < i, 1 / ‖z i - z j‖ - ∑ i, background n (z i) + (∫ (w : ℂ) in disc n, background n w) / (2 * π * flux) / 2)
  rw [integral_add (i1.sub' i2) (b1.const_mul _), integral_sub i1 i2, integral_const_mul, integral_const_mul, integral_div, b2,
    integral_finsetSum _ c, integral_finsetSum _ fun _ _ => a1 _]
  --> ⊢ ((∑ i ∈ univ.offDiag, ∫ (a : ℝ) in Set.Ioi 0, gs (a ^ 2) (z i.1 - z i.2)) / 2 - rho * ∑ i, ∫ (a : ℝ) in Set.Ioi 0, bg n a (z i)) + rho ^ 2 / 2 * (√π / 2 / rho * ∫ (z : ℂ) in disc n, background n z) = …
  simp only [int_t, a2, ← mul_sum, e, rho]; have := flux_pos; /-> this : 0 < flux  ⊢ √π / 2 * (2 * ∑ i, ∑ j < i, 1 / ‖z i - z j‖) / 2 - (2 * π * flux)⁻¹ * (√π / 2 / (2 * π * flux)⁻¹ * ∑ i, background n (z i)) + (2 * π * flux)⁻¹ ^ 2 / 2 * (√π / 2 / (2 * π * flux)⁻¹ * ∫ (z : ℂ) in disc n, background n z) = √π / 2 * (… + (∫ (z : ℂ) in disc n, background n z) / (2 * π * flux) / 2) -/ field_simp

variable {w : (Fin n → ℂ) → ℝ} {Y : ℂ → List ℕ → List ℕ → ℝ}
lemma Cloud.iw (h : Cloud n w Y) : Integrable w := .of_integral_ne_zero (by simp [h.mass])
lemma Cloud.bdd (h : Cloud n w Y) {F : (Fin n → ℂ) → ℝ} {C} (hC : ∀ z, ‖F z‖ ≤ C) (hF : Continuous F) :
    Integrable fun z => F z * w z := h.iw.bdd_mul hF.aestronglyMeasurable (.of_forall hC)
lemma Cloud.ipr (h : Cloud n w Y) (t) : Integrable fun z => pr t z * w z := by
  simp only [pr, sum_mul]; /-> ⊢ Integrable (fun z => ∑ i ∈ univ.offDiag, gs (t ^ 2) (z i.1 - z i.2) * w z) volume -/ exact integrable_finsetSum _ fun _ _ => h.bdd (fun _ => gs_norm (sq_nonneg _) _) (by fun_prop)
lemma Cloud.iU (h : Cloud n w Y) (t) : Integrable fun z => UU t z * w z :=
  ((((h.ipr t).div_const 2).sub ((integrable_finsetSum univ fun i _ => h.bdd (fun z => bg_norm (n := n) (t := t) (z i)) (by fun_prop)).const_mul rho)).add
    (h.iw.const_mul (rho ^ 2 / 2 * bb n t))).congr (.of_forall fun z => by simp only [UU, Pi.add_apply, Pi.sub_apply, ← sum_mul]; /-> ⊢ pr t z * w z / 2 - rho * ((∑ i, bg n t (z i)) * w z) + rho ^ 2 / 2 * bb n t * w z = (pr t z / 2 - rho * ∑ i, bg n t (z i) + rho ^ 2 / 2 * bb n t) * w z -/ ring)
lemma Cloud.mono (h : Cloud n w Y) {F : (Fin n → ℂ) → ℝ} (hF : Integrable fun z => F z * w z) {a b} (le : ∀ z, a * F z + b ≤ UU t z) :
    a * (∫ z, F z * w z) + b ≤ ∫ z, UU t z * w z := by
  have := integral_mono ((hF.const_mul a).add (h.iw.const_mul b)) (h.iU t) fun z => by
    --> z : Fin n → ℂ  ⊢ ((fun x => a * (F x * w x)) + fun x => b * w x) z ≤ UU t z * w z
    simp only [Pi.add_apply]; /-> ⊢ a * (F z * w z) + b * w z ≤ UU t z * w z -/ nlinarith [le z, h.pos z]
  --> this : ∫ (x : Fin n → ℂ), ((fun x => a * (F x * w x)) + fun x => b * w x) x ≤ ∫ (x : Fin n → ℂ), UU t x * w x
  rwa [integral_add' (hF.const_mul a) (h.iw.const_mul b), integral_const_mul, integral_const_mul, h.mass, mul_one] at this
lemma Cloud.ge (h : Cloud n w Y) (ht : 0 < t) : -(n * ((1 / 2 + rho * π) * ell t)) ≤ ∫ z, UU t z * w z := by
  simpa only [zero_mul, zero_add] using h.mono (h.iU t) (a := 0) fun z => by simpa only [zero_mul, zero_add] using UU_ge ht z

lemma Cloud.energy (h : Cloud n w Y) (hi : Integrable fun z => coulomb z * w z) :
    Integrable (fun t => ∫ z, UU t z * w z) (volume.restrict (Set.Ioi 0)) ∧
      ∫ t in Set.Ioi 0, ∫ z, UU t z * w z = √π / 2 * ∫ z, coulomb z * w z := by
  have l := (ell_ible.const_mul (1 / 2 + rho * π)).const_mul (n : ℝ)
  --> l : Integrable (fun x => ↑n * ((1 / 2 + rho * π) * ell x)) (volume.restrict (Set.Ioi 0))
  have c (z : Fin n → ℂ) : Integrable (fun t => UU t z * w z) (volume.restrict (Set.Ioi 0)) ∧
      ∫ t in Set.Ioi 0, UU t z * w z = √π / 2 * (coulomb z * w z) := by
    by_cases hz : Function.Injective z
    --> hz : Function.Injective z
    · exact ⟨(coulomb_eq hz).1.mul_const _, by rw [integral_mul_const, (coulomb_eq hz).2, mul_assoc]⟩
    --> hz : ¬Function.Injective z
    · simp [h.zero z hz]
  have lw := l.mul_prod h.iw
  --> lw : Integrable (fun z => ↑n * ((1 / 2 + rho * π) * ell z.1) * w z.2) ((volume.restrict (Set.Ioi 0)).prod volume)
  have : Integrable (Function.uncurry fun t z => UU t z * w z) ((volume.restrict (Set.Ioi 0)).prod volume) := by
    have cu : Continuous fun p : ℝ × (Fin n → ℂ) => UU p.1 p.2 := by unfold UU pr; /-> ⊢ Continuous fun p => (∑ p_1 ∈ univ.offDiag, gs (p.1 ^ 2) (p.2 p_1.1 - p.2 p_1.2)) / 2 - rho * ∑ i, bg n p.1 (p.2 i) + rho ^ 2 / 2 * bb n p.1 -/ fun_prop
    rw [← integrable_add_iff_integrable_left' lw]
    --> ⊢ Integrable (fun x => Function.uncurry (fun t z => UU t z * w z) x + ↑n * ((1 / 2 + rho * π) * ell x.1) * w x.2) …
    refine (integrable_prod_iff' ((cu.aestronglyMeasurable.mul h.iw.1.comp_snd).add lw.1)).2 ⟨.of_forall fun z => (c z).1.add (l.mul_const (w z)), ?_⟩
    --> ⊢ Integrable (fun y => ∫ (x : ℝ) in Set.Ioi 0, ‖(((fun p => UU p.1 p.2) * fun z => w z.2) + fun z => ↑n * ((1 / 2 + rho * π) * ell z.1) * w z.2) (x, y)‖ ∂volume) volume
    refine ((hi.const_mul (√π / 2)).add (h.iw.const_mul (∫ t in Set.Ioi 0, n * ((1 / 2 + rho * π) * ell t)))).congr (.of_forall fun z => ?_)
    --> z : Fin n → ℂ
    --> ⊢ ((fun x => √π / 2 * (coulomb x * w x)) + fun x => (∫ (t : ℝ) in Set.Ioi 0, ↑n * ((1 / 2 + rho * π) * ell t)) * w x) z = … z
    simp only [Pi.add_apply, Pi.mul_apply]
    --> ⊢ √π / 2 * (coulomb z * w z) + … * w z = ∫ (x : ℝ) in Set.Ioi 0, ‖UU x z * w z + ↑n * ((1 / 2 + rho * π) * ell x) * w z‖ ∂volume
    rw [← (c z).2, ← integral_mul_const, ← integral_add (c z).1 (l.mul_const _)]
    --> ⊢ ∫ (a : ℝ) in Set.Ioi 0, UU a z * w z + ↑n * ((1 / 2 + rho * π) * ell a) * w z = …
    refine setIntegral_congr_fun measurableSet_Ioi fun t ht => (norm_of_nonneg ?_).symm
    --> t : ℝ;  ht : t ∈ Set.Ioi 0  ⊢ 0 ≤ UU t z * w z + ↑n * ((1 / 2 + rho * π) * ell t) * w z
    nlinarith [UU_ge ht z, h.pos z]
  exact ⟨this.integral_prod_left, by rw [integral_integral_swap this]; /-> ⊢ ∫ (y : Fin n → ℂ), ∫ (x : ℝ) in Set.Ioi 0, UU x y * w y = √π / 2 * ∫ (z : Fin n → ℂ), coulomb z * w z -/ simp only [(c _).2, integral_const_mul]⟩

lemma Cloud.pairs (h : Cloud n w Y) (ht : 0 < t) (M) :
    2 * t ^ 2 / π * ∑ a ∈ range M, ∑ b ∈ range M, lam (2 * t ^ 2) ^ (a + b + 2) * (∫ R in disc n, Y R [a, b] [a, b]) +
      (rho ^ 2 / 2 * bb n t - rho * (n * (π / t ^ 2))) ≤ ∫ z, UU t z * w z := by
  have hs : 0 < t ^ 2 := by positivity
  have h2 : 0 < 2 * t ^ 2 := by positivity
  refine le_trans (add_le_add ?_ le_rfl) (h.mono (h.ipr t) (a := 1 / 2) fun z => by unfold UU; /-> z : Fin n → ℂ  ⊢ 1 / 2 * pr t z + … ≤ pr t z / 2 - rho * ∑ i, bg n t (z i) + rho ^ 2 / 2 * bb n t -/ nlinarith [sum_bg ht z, rho_pos])
  --> ⊢ 2 * t ^ 2 / π * … ≤ 1 / 2 * ∫ (z : Fin n → ℂ), pr t z * w z
  have i : Integrable (Function.uncurry fun (z : Fin n → ℂ) R =>
      (∑ p ∈ (univ : Finset (Fin n)).offDiag, gs (2 * t ^ 2) (z p.1 - R) * gs (2 * t ^ 2) (z p.2 - R)) * w z) (volume.prod volume) := by
    simp only [sum_mul]
    --> ⊢ Integrable (Function.uncurry fun z R => ∑ i ∈ univ.offDiag, gs (2 * t ^ 2) (z i.1 - R) * gs (2 * t ^ 2) (z i.2 - R) * w z) (volume.prod volume)
    exact integrable_finsetSum _ fun (p : Fin n × Fin n) _ => smear h.iw h2 (fun z => z p.1) (by fun_prop) (fun z R => gs (2 * t ^ 2) (z p.2 - R)) (by fun_prop) fun _ _ => gs_norm h2.le _
  have j (a b) := (h.ible [a, b] [a, b] (by simp)).const_mul (lam (2 * t ^ 2) ^ (a + b + 2))
  --> j : ∀ (a b : ℕ), Integrable (fun x => lam (2 * t ^ 2) ^ (a + b + 2) * Y x [a, b] [a, b]) volume
  have := integral_mono (integrable_finsetSum _ fun a _ => integrable_finsetSum _ fun b _ => j a b) i.integral_prod_right fun R => h.b2 _ h2.le R M
  --> this : ∫ (x : ℂ), ∑ i ∈ range M, ∑ i_1 ∈ range M, lam (2 * t ^ 2) ^ (i + i_1 + 2) * Y x [i, i_1] [i, i_1] ∂volume ≤ ∫ (x : ℂ), ∫ (x_1 : Fin n → ℂ), Function.uncurry (fun z R => (∑ p ∈ univ.offDiag, gs (2 * t ^ 2) (z p.1 - R) * gs (2 * t ^ 2) (z p.2 - R)) * w z) (x_1, x) ∂volume
  simp only [Function.uncurry] at this
  --> this : … ≤ ∫ (x : ℂ), ∫ (x_1 : Fin n → ℂ), (∑ x_2 ∈ univ.offDiag, gs (2 * t ^ 2) (x_1 x_2.1 - x) * gs (2 * t ^ 2) (x_1 x_2.2 - x)) * w x_1 ∂volume
  rw [← integral_integral_swap i, integral_finsetSum _ fun a _ => integrable_finsetSum _ fun b _ => j a b] at this
  --> this : ∑ i ∈ range M, ∫ (a : ℂ), ∑ i_1 ∈ range M, lam (2 * t ^ 2) ^ (i + i_1 + 2) * Y a [i, i_1] [i, i_1] ∂volume ≤ ∫ (x : Fin n → ℂ) (y : ℂ), (∑ p ∈ univ.offDiag, gs (2 * t ^ 2) (x p.1 - y) * gs (2 * t ^ 2) (x p.2 - y)) * w x
  have c (x y : ℂ) : Integrable fun R => gs (2 * t ^ 2) (x - R) * gs (2 * t ^ 2) (y - R) :=
    .of_integral_ne_zero (by rw [conv hs]; have := gs_pos (t ^ 2) (x - y); positivity)
  simp only [integral_finsetSum _ fun b _ => j _ b, integral_mul_const, integral_const_mul, integral_finsetSum _ fun _ _ => c _ _,
    conv hs, ← mul_sum, mul_assoc (π / _)] at this
  --> this : ∑ x ∈ range M, ∑ x_1 ∈ range M, lam (2 * t ^ 2) ^ (x + x_1 + 2) * ∫ (a : ℂ), Y a [x, x_1] [x, x_1] ∂volume ≤ π / (4 * t ^ 2) * ∫ (a : Fin n → ℂ), (∑ i ∈ univ.offDiag, gs (t ^ 2) (a i.1 - a i.2)) * w a
  refine le_trans (mul_le_mul_of_nonneg_left (le_trans ?_ this) (by positivity)) (le_of_eq (by unfold pr; field_simp; /-> ⊢ 2 ^ 2 * ∫ (a : Fin n → ℂ), (∑ x ∈ univ.offDiag, gs (t ^ 2) (a x.1 - a x.2)) * w a = 4 * ∫ (a : Fin n → ℂ), (∑ x ∈ univ.offDiag, gs (t ^ 2) (a x.1 - a x.2)) * w a -/ ring))
  --> ⊢ … ≤ ∑ x ∈ range M, ∑ x_1 ∈ range M, lam (2 * t ^ 2) ^ (x + x_1 + 2) * ∫ (a : ℂ), Y a [x, x_1] [x, x_1] ∂volume
  exact sum_le_sum fun a _ => sum_le_sum fun b _ => mul_le_mul_of_nonneg_left
    (setIntegral_le_integral (h.ible _ _ (by simp)) (.of_forall fun R => (h.st R).nonneg _)) (by unfold lam; /-> a : ℕ;  x✝¹ : a ∈ range M;  b : ℕ;  x✝ : b ∈ range M  ⊢ 0 ≤ (1 + 2 * (2 * t ^ 2))⁻¹ ^ (a + b + 2) -/ positivity)

/-- `π` times a smoothed count of the electrons outside the disc. -/
def out (w : (Fin n → ℂ) → ℝ) : ℝ := ∫ z, (∑ i, og n 1 (z i)) * w z
lemma Cloud.outside (h : Cloud n w Y) : Integrable (fun z => (∑ i, og n 1 (z i)) * w z) ∧
    ∀ a, lam 1 ^ (a + 1) * ∫ R in (disc n)ᶜ, Y R [a] [a] ≤ out w := by
  have i : Integrable (Function.uncurry fun (z : Fin n → ℂ) R => (∑ i, gs 1 (z i - R)) * w z) (volume.prod (volume.restrict (disc n)ᶜ)) := by
    refine Integrable.mono_measure (ν := volume.prod volume) ?_ (Measure.prod_mono le_rfl Measure.restrict_le_self)
    --> ⊢ Integrable (Function.uncurry fun z R => (∑ i, gs 1 (z i - R)) * w z) (volume.prod volume)
    simp only [sum_mul]
    --> ⊢ Integrable (Function.uncurry fun z R => ∑ i, gs 1 (z i - R) * w z) (volume.prod volume)
    refine integrable_finsetSum _ fun (i : Fin n) _ => ?_
    --> i : Fin n;  x✝ : i ∈ univ  ⊢ Integrable (fun a => gs 1 (a.1 i - a.2) * w a.1) (volume.prod volume)
    have := smear h.iw one_pos (fun z => z i) (by fun_prop) (fun _ _ => 1) (by fun_prop) fun _ _ => le_rfl
    --> this : Integrable (Function.uncurry fun x R => gs 1 (x i - R) * 1 * w x) (volume.prod volume)
    simp only [mul_one] at this; /-> this : Integrable (Function.uncurry fun x R => gs 1 (x i - R) * w x) (volume.prod volume) -/ exact this
  have e (z : Fin n → ℂ) : (∑ i, og n 1 (z i)) * w z = ∫ R in (disc n)ᶜ, (∑ i, gs 1 (z i - R)) * w z := by
    rw [integral_mul_const, integral_finsetSum _ fun i _ => ((gs_ible one_pos).comp_sub_left _).restrict]; /-> ⊢ (∑ i, og n 1 (z i)) * w z = (∑ i, ∫ (a : ℂ) in (disc n)ᶜ, gs 1 (z i - a)) * w z -/ simp [og]
  simp only [out, e]; refine ⟨i.integral_prod_left, fun a => ?_⟩
  --> a : ℕ  ⊢ … ≤ ∫ (z : Fin n → ℂ), ∫ (R : ℂ) in (disc n)ᶜ, (∑ i, gs 1 (z i - R)) * w z
  rw [integral_integral_swap i, ← integral_const_mul]
  --> ⊢ ∫ (a_1 : ℂ) in (disc n)ᶜ, lam 1 ^ (a + 1) * Y a_1 [a] [a] ≤ ∫ (y : ℂ) in (disc n)ᶜ, ∫ (x : Fin n → ℂ), (∑ i, gs 1 (x i - y)) * w x
  exact integral_mono ((h.ible _ _ (by simp)).const_mul _).restrict i.integral_prod_right fun R => h.b1 1 zero_le_one R a
lemma Cloud.out_mem (h : Cloud n w Y) : out w / n ∈ Set.Icc 0 π := by
  refine ⟨div_nonneg (integral_nonneg fun z => mul_nonneg (sum_nonneg fun _ _ => og_nonneg _) (h.pos z)) (by simp),
    div_le_of_le_mul₀ (by simp) pi_pos.le ?_⟩
  --> ⊢ out w ≤ π * ↑n
  refine (integral_mono h.outside.1 (h.iw.const_mul (∑ _ : Fin n, π)) fun z => mul_le_mul_of_nonneg_right (sum_le_sum fun i _ => ?_) (h.pos z)).trans ?_
  --> z : Fin n → ℂ;  i : Fin n;  x✝ : i ∈ univ  ⊢ og n 1 (z i) ≤ π
  · have := bg_og (n := n) one_pos (z i); simp at this; /-> this : bg n 1 (z i) + og n 1 (z i) = π -/ linarith [bg_nonneg (n := n) (t := 1) (z i)]
  --> ⊢ ∫ (x : Fin n → ℂ), (∑ x, π) * w x ≤ π * ↑n
  · rw [integral_const_mul, h.mass]; /-> ⊢ (∑ x, π) * 1 ≤ π * ↑n -/ simp [mul_comm]
lemma Cloud.escape (h : Cloud n w Y) (ht : 0 < t) (h1 : t ≤ 1) {ε : ℝ} (he : 0 ≤ ε) :
    rho * ε / (2 * t ^ 2) * out w + (rho ^ 2 * (ε - ε ^ 2 / 2) * bb n t - n / 2 - rho * ε * n * (π / t ^ 2)) ≤ ∫ z, UU t z * w z := by
  refine h.mono h.outside.1 fun z => ?_
  --> z : Fin n → ℂ  ⊢ rho * ε / (2 * t ^ 2) * ∑ i, og n 1 (z i) + … ≤ UU t z
  have : ∑ i, (bg n t (z i) + og n 1 (z i) / (2 * t ^ 2)) ≤ ∑ _ : Fin n, π / t ^ 2 := sum_le_sum fun i _ => by
    --> i : Fin n;  x✝ : i ∈ univ  ⊢ bg n t (z i) + og n 1 (z i) / (2 * t ^ 2) ≤ π / t ^ 2
    rw [← bg_og (n := n) ht (z i), add_le_add_iff_left, div_le_iff₀' (by positivity)]; /-> ⊢ og n 1 (z i) ≤ 2 * t ^ 2 * og n t (z i) -/ exact og_le ht h1 _
  --> this : ∑ i, (bg n t (z i) + og n 1 (z i) / (2 * t ^ 2)) ≤ ∑ x, π / t ^ 2
  rw [sum_add_distrib, ← sum_div, sum_const, card_univ, Fintype.card_fin, nsmul_eq_mul] at this
  --> this : ∑ x, bg n t (z x) + (∑ i, og n 1 (z i)) / (2 * t ^ 2) ≤ ↑n * (π / t ^ 2)
  unfold UU; /-> ⊢ … ≤ pr t z / 2 - rho * ∑ i, bg n t (z i) + rho ^ 2 / 2 * bb n t -/ linear_combination mul_le_mul_of_nonneg_left this (mul_nonneg rho_pos.le he) + posdef ht z (rho * (1 - ε)) / 2

lemma bb_lim (ht : 0 < t) : Tendsto (fun n : ℕ => rho / n * bb n t) atTop (𝓝 (π / t ^ 2)) := by
  have hs : 0 < t ^ 2 := by positivity
  have hf := flux_pos; have hr := rho_pos
  --> hf : 0 < flux;  hr : 0 < rho
  have l1 : Tendsto (fun n : ℕ => √√(2 * flux * n)) atTop atTop :=
    tendsto_sqrt_atTop.comp (tendsto_sqrt_atTop.comp (tendsto_natCast_atTop_atTop.const_mul_atTop (by positivity)))
  have l2 := (((tendsto_const_nhds (x := (1 : ℝ))).sub l1.inv_tendsto_atTop).pow 2).mul
    ((aecover_ball (x := (0 : ℂ)) (μ := volume) l1).integral_tendsto_of_countably_generated (gs_ible hs))
  --> l2 : Tendsto (fun x => (1 - (fun n => √√(2 * flux * ↑n))⁻¹ x) ^ 2 * ∫ (x : ℂ) in Metric.ball 0 √√(2 * flux * ↑x), gs (t ^ 2) x) atTop (𝓝 ((1 - 0) ^ 2 * ∫ (x : ℂ), gs (t ^ 2) x))
  rw [gs_int hs, sub_zero, one_pow, one_mul] at l2
  --> l2 : Tendsto … atTop (𝓝 (π / t ^ 2))
  refine tendsto_of_tendsto_of_tendsto_of_le_of_le' l2 tendsto_const_nhds ?_ ?_
  --> ⊢ ∀ᶠ (b : ℕ) in atTop, (1 - (fun n => √√(2 * flux * ↑n))⁻¹ b) ^ 2 * ∫ (x : ℂ) in Metric.ball 0 √√(2 * flux * ↑b), gs (t ^ 2) x ≤ rho / ↑b * bb b t
  · filter_upwards [l1.eventually_ge_atTop 1, eventually_gt_atTop 0] with n h1 hn
    --> n : ℕ;  h1 : 1 ≤ √√(2 * flux * ↑n);  hn : 0 < n
    --> ⊢ (1 - (fun n => √√(2 * flux * ↑n))⁻¹ n) ^ 2 * ∫ (x : ℂ) in Metric.ball 0 √√(2 * flux * ↑n), gs (t ^ 2) x ≤ rho / ↑n * bb n t
    simp only [Pi.inv_apply]
    --> ⊢ (1 - (√√(2 * flux * ↑n))⁻¹) ^ 2 * … ≤ rho / ↑n * bb n t
    have e1 := sq_sqrt (sqrt_nonneg (2 * flux * n))
    --> e1 : √√(2 * flux * ↑n) ^ 2 = √(2 * flux * ↑n)
    generalize √√(2 * flux * n) = δ at *
    --> δ : ℝ;  h1 : 1 ≤ δ;  e1 : δ ^ 2 = √(2 * flux * ↑n)
    --> ⊢ (1 - δ⁻¹) ^ 2 * ∫ (x : ℂ) in Metric.ball 0 δ, gs (t ^ 2) x ≤ rho / ↑n * bb n t
    have e2 : (n : ℝ) = (δ ^ 2) ^ 2 / (2 * flux) := by rw [e1, sq_sqrt (by positivity)]; /-> ⊢ ↑n = 2 * flux * ↑n / (2 * flux) -/ field_simp
    have ib : IntegrableOn (bg n t) (disc n) := Integrable.of_bound (Continuous.aestronglyMeasurable (by fun_prop)) _ (.of_forall bg_norm)
    have sub : Metric.ball 0 (δ ^ 2 - δ) ⊆ disc n := Metric.ball_subset_ball (by linarith)
    have := (setIntegral_ge_of_const_le_real (c := ∫ u in Metric.ball 0 δ, gs (t ^ 2) u) measurableSet_ball measure_ball_lt_top.ne (fun z hz => by
      --> z : ℂ;  hz : z ∈ Metric.ball 0 (δ ^ 2 - δ)  ⊢ ∫ (u : ℂ) in Metric.ball 0 δ, gs (t ^ 2) u ≤ bg n t z
      rw [bg, ← integral_indicator measurableSet_ball, ← integral_indicator disc_meas, ← integral_sub_left_eq_self _ _ z]
      --> ⊢ ∫ (x : ℂ), (Metric.ball 0 δ).indicator (gs (t ^ 2)) (z - x) ∂volume ≤ ∫ (x : ℂ), (disc n).indicator (fun w => gs (t ^ 2) (z - w)) x ∂volume
      refine integral_mono (((gs_ible hs).indicator measurableSet_ball).comp_sub_left z) (((gs_ible hs).comp_sub_left z).indicator disc_meas) fun x => ?_
      --> x : ℂ
      --> ⊢ (Metric.ball 0 δ).indicator (gs (t ^ 2)) (z - x) ≤ (disc n).indicator (fun w => gs (t ^ 2) (z - w)) x
      simp only [Set.indicator, disc, mem_ball_zero_iff] at hz ⊢
      --> hz : ‖z‖ < δ ^ 2 - δ
      --> ⊢ (if ‖z - x‖ < δ then gs (t ^ 2) (z - x) else 0) ≤ if ‖x‖ < √(2 * flux * ↑n) then gs (t ^ 2) (z - x) else 0
      split_ifs <;> linarith [gs_pos (t ^ 2) (z - x), norm_le_insert z x]) (ib.mono_set sub)).trans
      (setIntegral_mono_set ib (.of_forall bg_nonneg) sub.eventuallyLE)
    --> this : (∫ (u : ℂ) in Metric.ball 0 δ, gs (t ^ 2) u) * volume.real (Metric.ball 0 (δ ^ 2 - δ)) ≤ ∫ (x : ℂ) in disc n, bg n t x
    refine le_trans (le_of_eq ?_) (mul_le_mul_of_nonneg_left this (by positivity))
    --> ⊢ … = rho / ↑n * ((∫ (u : ℂ) in Metric.ball 0 δ, gs (t ^ 2) u) * volume.real (Metric.ball 0 (δ ^ 2 - δ)))
    rw [vol_ball (by nlinarith), e2, rho]; /-> ⊢ … = (2 * π * flux)⁻¹ / ((δ ^ 2) ^ 2 / (2 * flux)) * (… * ((δ ^ 2 - δ) ^ 2 * π)) -/ field_simp
  --> ⊢ ∀ᶠ (b : ℕ) in atTop, rho / ↑b * bb b t ≤ π / t ^ 2
  · filter_upwards [eventually_gt_atTop 0] with n hn
    --> n : ℕ;  hn : 0 < n  ⊢ rho / ↑n * bb n t ≤ π / t ^ 2
    refine (mul_le_mul_of_nonneg_left ((le_abs_self _).trans (disc_le (C := π / t ^ 2) fun z => ?_)) (by positivity)).trans (le_of_eq (by field_simp))
    --> z : ℂ  ⊢ ‖bg n t z‖ ≤ π / t ^ 2
    rw [norm_of_nonneg (bg_nonneg _)]; /-> ⊢ bg n t z ≤ π / t ^ 2 -/ exact bg_le ht z

end QH
end

/-! The thermodynamic limit: a sequence of states of low energy gives a translation-invariant state of low energy. -/
noncomputable section
open MeasureTheory Finset Real Filter Topology
namespace QH

lemma fatou {u : ℕ → ℝ → ℝ} {f : ℝ → ℝ} {C B : ℝ} (hu : ∀ k, Integrable (u k) (volume.restrict (Set.Ioi 0)))
    (hB : ∀ k, ∫ t in Set.Ioi 0, u k t ≤ B) (hC : ∀ k t, 0 < t → -(C * ell t) ≤ u k t)
    (hf : Integrable f (volume.restrict (Set.Ioi 0))) (h : ∀ t, 0 < t → ∀ x < f t, ∀ᶠ k in atTop, x < u k t) :
    ∫ t in Set.Ioi 0, f t ≤ B := by
  refine le_of_tendsto' (tendsto_integral_of_dominated_convergence (F := fun k => u k ⊓ f) (fun t => |C * ell t| + |f t|)
    (fun k => ((hu k).inf hf).1) ((ell_ible.const_mul C).abs.add hf.abs)
    (fun k => ae_restrict_of_forall_mem measurableSet_Ioi fun t ht => ?_) (ae_restrict_of_forall_mem measurableSet_Ioi fun t ht => ?_))
    fun k => (integral_mono ((hu k).inf hf) (hu k) inf_le_left).trans (hB k)
  --> k : ℕ;  t : ℝ;  ht : t ∈ Set.Ioi 0  ⊢ ‖(u k ⊓ f) t‖ ≤ |C * ell t| + |f t|
  · have := hC k t ht; simp only [Pi.inf_apply, norm_eq_abs]; /-> this : -(C * ell t) ≤ u k t  ⊢ |min (u k t) (f t)| ≤ |C * ell t| + |f t| -/ grind
  --> t : ℝ;  ht : t ∈ Set.Ioi 0  ⊢ Tendsto (fun n => (u n ⊓ f) t) atTop (𝓝 (f t))
  · exact tendsto_order.2 ⟨fun x hx => (h t ht x hx).mono fun k hk => lt_min hk hx, fun x hx => .of_forall fun k => min_lt_of_right_lt hx⟩

lemma Lin.cont {F} (h : Lin F) : Continuous F := by induction h <;> fun_prop
lemma Lin.int {F} (h : Lin F) {μ : Measure ℂ} {Y : ℂ → List ℕ → List ℕ → ℝ} (hY : ∀ S T, Integrable (fun R => Y R S T) μ) (c : ℝ) :
    Integrable (fun R => F (Y R)) μ ∧ F (fun S T => c * ∫ R, Y R S T ∂μ) = c * ∫ R, F (Y R) ∂μ := by
  induction h with
  --> S T : List ℕ
  --> ⊢ Integrable (fun R => (fun y => y S T) (Y R)) μ ∧ ((fun y => y S T) …) = c * ∫ (R : ℂ), (fun y => y S T) (Y R) ∂μ
  | ev S T => exact ⟨hY S T, rfl⟩
  --> a✝¹ : Lin F✝;  a✝ : Lin G✝
  --> a : Integrable (fun R => F✝ (Y R)) μ ∧ (F✝ fun S T => c * ∫ (R : ℂ), Y R S T ∂μ) = c * ∫ (R : ℂ), F✝ (Y R) ∂μ
  --> b : Integrable (fun R => G✝ (Y R)) μ ∧ (G✝ fun S T => c * ∫ (R : ℂ), Y R S T ∂μ) = c * ∫ (R : ℂ), G✝ (Y R) ∂μ
  --> ⊢ Integrable (fun R => (fun y => F✝ y + G✝ y) (Y R)) μ ∧ ((fun y => F✝ y + G✝ y) …) = c * ∫ (R : ℂ), (fun y => F✝ y + G✝ y) (Y R) ∂μ
  | add _ _ a b => exact ⟨a.1.add b.1, by simp only [a.2, b.2, integral_add a.1 b.1, mul_add]⟩
  --> r : ℝ;  a✝ : Lin F✝
  --> a : Integrable (fun R => F✝ (Y R)) μ ∧ (F✝ fun S T => c * ∫ (R : ℂ), Y R S T ∂μ) = c * ∫ (R : ℂ), F✝ (Y R) ∂μ
  --> ⊢ Integrable (fun R => (fun y => r * F✝ y) (Y R)) μ ∧ ((fun y => r * F✝ y) …) = c * ∫ (R : ℂ), (fun y => r * F✝ y) (Y R) ∂μ
  | mul r _ a => exact ⟨a.1.const_mul r, by simp only [a.2, integral_const_mul]; /-> ⊢ r * (c * ∫ (R : ℂ), F✝ (Y R) ∂μ) = c * (r * ∫ (R : ℂ), F✝ (Y R) ∂μ) -/ ring⟩
lemma der_lim (w σ) (F : ℕ → List ℕ → ℝ) (f : List ℕ → ℝ) (l : List ℕ)
    (h : ∀ l' : List ℕ, l'.length = l.length → Tendsto (fun k => F k l') atTop (𝓝 (f l'))) :
    Tendsto (fun k => der w σ (F k) l) atTop (𝓝 (der w σ f l)) := by
  induction l generalizing F f with
  --> h : ∀ (l' : List ℕ), l'.length = [].length → Tendsto (fun k => F k l') atTop (𝓝 (f l'))
  --> ⊢ Tendsto (fun k => der w σ (F k) []) atTop (𝓝 (der w σ f []))
  | nil => simp [der]
  --> a : ℕ
  --> ih : ∀ (F : ℕ → List ℕ → ℝ) (f : List ℕ → ℝ), (∀ (l' : List ℕ), l'.length = l.length → Tendsto (fun k => F k l') atTop (𝓝 (f l'))) → Tendsto (fun k => der w σ (F k) l) atTop (𝓝 (der w σ f l))
  --> h : ∀ (l' : List ℕ), l'.length = (a :: l).length → Tendsto (fun k => F k l') atTop (𝓝 (f l'))
  --> ⊢ Tendsto (fun k => der w σ (F k) (a :: l)) atTop (𝓝 (der w σ f (a :: l)))
  | cons a l ih => exact ((h (σ a :: l) rfl).const_smul _).add (ih _ _ fun l' e => h _ (by simp [e]))

/-- The energy per electron of the interaction `exp (-t² r²)`, from the first `M` orbitals. -/
def gaussE (ν : ℝ) (y : List ℕ → List ℕ → ℝ) (t : ℝ) (M : ℕ) : ℝ :=
  4 * t ^ 2 / ν * ∑ a ∈ range M, ∑ b ∈ range M, (1 + 4 * t ^ 2)⁻¹ ^ (a + b + 2) * y [a, b] [a, b] - ν / (4 * t ^ 2)
/-- Every translation-invariant state has an energy per electron above `b`. -/
def Above (ν b : ℝ) : Prop := ∀ y, Liquid ν y → ∃ f : ℝ → ℝ, Integrable f (volume.restrict (Set.Ioi 0)) ∧
  (∀ t, 0 < t → ∀ x < f t, ∃ M, x < gaussE ν y t M) ∧ √π / 2 * b < ∫ t in Set.Ioi 0, f t

lemma limit {b : ℝ} (hb : Above flux⁻¹ b) {N : ℕ → ℕ} (hN : Tendsto N atTop atTop) (N0 : ∀ k, 0 < N k)
    {w : ∀ k, (Fin (N k) → ℂ) → ℝ} {Y : ℕ → ℂ → List ℕ → List ℕ → ℝ} (h : ∀ k, Cloud (N k) (w k) (Y k))
    (hi : ∀ k, Integrable fun z => coulomb z * w k z) (he : ∀ k, ∫ z, coulomb z * w k z ≤ N k * b) {y : List ℕ → List ℕ → ℝ}
    (hy : ∀ S T, Tendsto (fun k => rho / N k * ∫ R in disc (N k), Y k R S T) atTop (𝓝 (y S T)))
    {o : ℝ} (o0 : 0 ≤ o) (ho : Tendsto (fun k => out (w k) / N k) atTop (𝓝 o)) : False := by
  have hr := rho_pos; have hf := flux_pos
  --> hr : 0 < rho;  hf : 0 < flux
  have Np (k) : (0 : ℝ) < N k := by exact_mod_cast N0 k
  have fat {f} := fatou (u := fun k t => (∫ z, UU t z * w k z) / N k) (f := f) (C := 1 / 2 + rho * π) (B := √π / 2 * b)
    (fun k => ((h k).energy (hi k)).1.div_const _)
    (fun k => by rw [integral_div, ((h k).energy (hi k)).2, mul_div_assoc]; gcongr; /-> f : ℝ → ℝ;  k : ℕ  ⊢ (∫ (z : Fin (N k) → ℂ), coulomb z * w k z) / ↑(N k) ≤ b -/ exact (div_le_iff₀' (Np k)).2 (he k))
    fun k t ht => by rw [le_div_iff₀ (Np k)]; /-> f : ℝ → ℝ;  k : ℕ;  t : ℝ;  ht : 0 < t  ⊢ -((1 / 2 + rho * π) * ell t) * ↑(N k) ≤ ∫ (z : Fin (N k) → ℂ), UU t z * w k z -/ linarith [(h k).ge ht]
  --> fat : ∀ {f : ℝ → ℝ}, Integrable f (volume.restrict (Set.Ioi 0)) → (∀ (t : ℝ), 0 < t → ∀ x < f t, ∀ᶠ (k : ℕ) in atTop, x < (∫ (z : Fin (N k) → ℂ), UU t z * w k z) / ↑(N k)) → ∫ (t : ℝ) in Set.Ioi 0, f t ≤ √π / 2 * b
  obtain rfl : o = 0 := by
    obtain ⟨ε, rfl⟩ : ∃ ε, o = 2 * π * ε := ⟨o / (2 * π), by field_simp⟩
    --> ⊢ 2 * π * ε = 0
    by_contra ne
    --> ne : ¬2 * π * ε = 0  ⊢ False
    have e0 : 0 < ε := pos_of_mul_pos_right (o0.lt_of_ne' ne) (by positivity)
    have key : ∀ᶠ η in 𝓝[>] (0 : ℝ), rho * π * ε ^ 2 / 2 * η⁻¹ ≤ √π / 2 * b + ∫ t in Set.Ioi 0, (1 + rho * π) * ell t := by
      filter_upwards [Ioo_mem_nhdsGT one_pos] with η ⟨η0, η1⟩
      --> η : ℝ;  η0 : 0 < η;  η1 : η < 1
      have i : Integrable ((Set.Ioo 0 η).indicator fun _ => rho * π * ε ^ 2 / 2 / η ^ 2) (volume.restrict (Set.Ioi 0)) :=
        ((integrableOn_const (by simp)).integrable_indicator measurableSet_Ioo).restrict
      --> i : Integrable ((Set.Ioo 0 η).indicator fun x => rho * π * ε ^ 2 / 2 / η ^ 2) (volume.restrict (Set.Ioi 0))
      have := fat (i.sub' (ell_ible.const_mul (1 + rho * π))) fun t ht x hx => by
        --> t : ℝ;  ht : 0 < t;  x : ℝ
        --> hx : x < (Set.Ioo 0 η).indicator (fun x => rho * π * ε ^ 2 / 2 / η ^ 2) t - (1 + rho * π) * ell t
        --> ⊢ ∀ᶠ (k : ℕ) in atTop, x < (∫ (z : Fin (N k) → ℂ), UU t z * w k z) / ↑(N k)
        have ep := ell_pos (t := t)
        --> ep : 0 < ell t
        by_cases m : t ∈ Set.Ioo 0 η
        --> m : t ∈ Set.Ioo 0 η
        · have t1 : t ≤ 1 := by linarith [m.2]
          have a : 1 / 2 ≤ ell t := by rw [ell, one_div]; /-> ⊢ 2⁻¹ ≤ (1 + t ^ 2)⁻¹ -/ exact inv_anti₀ (by positivity) (by nlinarith)
          have c : rho * π * ε ^ 2 / 2 / η ^ 2 ≤ rho * π * ε ^ 2 / 2 / t ^ 2 := by gcongr; /-> ⊢ t ≤ η -/ exact m.2.le
          have d : 0 ≤ rho * π * ell t := by positivity
          simp only [Set.indicator_of_mem m] at hx
          --> hx : x < rho * π * ε ^ 2 / 2 / η ^ 2 - (1 + rho * π) * ell t
          have := ((ho.const_mul (rho * ε / (2 * t ^ 2))).add ((((bb_lim ht).comp hN).const_mul (rho * (ε - ε ^ 2 / 2))).sub_const
            (1 / 2 + rho * ε * (π / t ^ 2)))).eventually_const_lt (u := x) (by linear_combination hx + a + c + d)
          --> this : ∀ᶠ (a : ℕ) in atTop, x < rho * ε / (2 * t ^ 2) * (out (w a) / ↑(N a)) + (rho * (ε - ε ^ 2 / 2) * ((fun n => rho / ↑n * bb n t) ∘ N) a - (1 / 2 + rho * ε * (π / t ^ 2)))
          filter_upwards [this] with k hk
          --> k : ℕ
          --> hk : x < rho * ε / (2 * t ^ 2) * (out (w k) / ↑(N k)) + (rho * (ε - ε ^ 2 / 2) * ((fun n => rho / ↑n * bb n t) ∘ N) k - (1 / 2 + rho * ε * (π / t ^ 2)))
          refine hk.trans_le (le_trans (le_of_eq ?_) (div_le_div_of_nonneg_right ((h k).escape ht t1 e0.le) (Np k).le))
          --> ⊢ rho * ε / (2 * t ^ 2) * (out (w k) / ↑(N k)) + (rho * (ε - ε ^ 2 / 2) * ((fun n => rho / ↑n * bb n t) ∘ N) k - (1 / 2 + rho * ε * (π / t ^ 2))) = (rho * ε / (2 * t ^ 2) * out (w k) + (rho ^ 2 * (ε - ε ^ 2 / 2) * bb (N k) t - ↑(N k) / 2 - rho * ε * ↑(N k) * (π / t ^ 2))) / ↑(N k)
          have := Np k; simp only [Function.comp]; field_simp; /-> this : 0 < ↑(N k)  ⊢ rho * ε * out (w k) + (rho ^ 2 * ε * t ^ 2 * (2 - ε) * bb (N k) t - ↑(N k) * (t ^ 2 + rho * ε * 2 * π)) = rho * ε * out (w k) + (t ^ 2 * (rho ^ 2 * ε * (2 - ε) * bb (N k) t - ↑(N k)) - rho * ε * 2 * ↑(N k) * π) -/ ring
        --> m : t ∉ Set.Ioo 0 η
        · simp only [Set.indicator_of_notMem m] at hx
          --> hx : x < 0 - (1 + rho * π) * ell t
          exact .of_forall fun k => by rw [lt_div_iff₀ (Np k)]; /-> k : ℕ  ⊢ x * ↑(N k) < ∫ (z : Fin (N k) → ℂ), UU t z * w k z -/ nlinarith [(h k).ge ht, Np k]
      --> this : ∫ (t : ℝ) in Set.Ioi 0, (Set.Ioo 0 η).indicator (fun x => rho * π * ε ^ 2 / 2 / η ^ 2) t - (1 + rho * π) * ell t ≤ √π / 2 * b
      rw [integral_sub i (ell_ible.const_mul _), setIntegral_indicator measurableSet_Ioo, Set.inter_eq_right.2 Set.Ioo_subset_Ioi_self,
        setIntegral_const, volume_real_Ioo_of_le η0.le, sub_le_iff_le_add] at this
      --> this : (η - 0) • (rho * π * ε ^ 2 / 2 / η ^ 2) ≤ √π / 2 * b + ∫ (a : ℝ) in Set.Ioi 0, (1 + rho * π) * ell a
      exact le_trans (le_of_eq (by rw [smul_eq_mul, sub_zero]; field_simp)) this
    obtain ⟨η, a, b⟩ := (key.and ((tendsto_inv_nhdsGT_zero.const_mul_atTop (r := rho * π * ε ^ 2 / 2) (by positivity)).eventually_gt_atTop _)).exists
    --> hb : Above flux⁻¹ b✝;  he : ∀ (k : ℕ), ∫ (z : Fin (N k) → ℂ), coulomb z * w k z ≤ ↑(N k) * b✝
    --> fat : ∀ {f : ℝ → ℝ}, … → … → ∫ (t : ℝ) in Set.Ioi 0, f t ≤ √π / 2 * b✝
    --> key : ∀ᶠ (η : ℝ) in 𝓝[>] 0, rho * π * ε ^ 2 / 2 * η⁻¹ ≤ √π / 2 * b✝ + ∫ (t : ℝ) in Set.Ioi 0, (1 + rho * π) * ell t
    --> η : ℝ;  a : rho * π * ε ^ 2 / 2 * η⁻¹ ≤ √π / 2 * b✝ + ∫ (t : ℝ) in Set.Ioi 0, (1 + rho * π) * ell t
    --> b : ?m.1292 < rho * π * ε ^ 2 / 2 * η⁻¹
    exact a.not_gt b
  have l1 (a) : Tendsto (fun k => rho / N k * ∫ R in (disc (N k))ᶜ, Y k R [a] [a]) atTop (𝓝 0) := by
    have p : 0 < lam 1 ^ (a + 1) := by unfold lam; /-> ⊢ 0 < (1 + 2 * 1)⁻¹ ^ (a + 1) -/ positivity
    refine squeeze_zero (fun k => mul_nonneg (by positivity) (integral_nonneg fun R => ((h k).st R).nonneg _)) (fun k => ?_)
      (by simpa using ho.const_mul (rho / lam 1 ^ (a + 1)))
    --> k : ℕ
    --> ⊢ rho / ↑(N k) * ∫ (R : ℂ) in (disc (N k))ᶜ, Y k R [a] [a] ≤ rho / lam 1 ^ (a + 1) * (out (w k) / ↑(N k))
    exact (mul_le_mul_of_nonneg_left ((le_div_iff₀' p).2 ((h k).outside.2 a)) (by positivity)).trans (le_of_eq (by ring))
  have full (S T : List ℕ) (hS : S.length ≠ 0) (hT : T.length ≠ 0) : Tendsto (fun k => rho / N k * ∫ R, Y k R S T) atTop (𝓝 (y S T)) := by
    simp only [← fun k => integral_add_compl (disc_meas (n := N k)) ((h k).ible S T hT), mul_add]
    --> ⊢ Tendsto (fun k => rho / ↑(N k) * ∫ (R : ℂ) in disc (N k), Y k R S T ∂volume + rho / ↑(N k) * ∫ (R : ℂ) in (disc (N k))ᶜ, Y k R S T ∂volume) atTop (𝓝 (y S T))
    rw [← add_zero (y S T)]; refine (hy S T).add ?_
    --> ⊢ Tendsto (fun k => rho / ↑(N k) * ∫ (R : ℂ) in (disc (N k))ᶜ, Y k R S T ∂volume) atTop (𝓝 0)
    obtain ⟨S, a, rfl⟩ := (List.eq_nil_or_concat' S).resolve_left (by simpa using hS)
    --> a : ℕ;  hS : (S ++ [a]).length ≠ 0
    --> ⊢ Tendsto (fun k => rho / ↑(N k) * ∫ (R : ℂ) in (disc (N k))ᶜ, Y k R (S ++ [a]) T ∂volume) atTop (𝓝 0)
    obtain ⟨T, c, rfl⟩ := (List.eq_nil_or_concat' T).resolve_left (by simpa using hT)
    --> c : ℕ;  hT : (T ++ [c]).length ≠ 0
    --> ⊢ Tendsto (fun k => rho / ↑(N k) * ∫ (R : ℂ) in (disc (N k))ᶜ, Y k R (S ++ [a]) (T ++ [c]) ∂volume) atTop (𝓝 0)
    refine squeeze_zero_norm' ?_ (by simpa using ((l1 a).add (l1 c)).div_const 2)
    --> ⊢ ∀ᶠ (n : ℕ) in atTop, ‖rho / ↑(N n) * ∫ (R : ℂ) in (disc (N n))ᶜ, Y n R (S ++ [a]) (T ++ [c]) ∂volume‖ ≤ ((rho / ↑(N n) * ∫ (R : ℂ) in (disc (N n))ᶜ, Y n R [a] [a]) + rho / ↑(N n) * ∫ (R : ℂ) in (disc (N n))ᶜ, Y n R [c] [c]) / 2
    filter_upwards [hN.eventually_gt_atTop S.sum, hN.eventually_gt_atTop T.sum] with k k1 k2
    --> k : ℕ;  k1 : S.sum < N k;  k2 : T.sum < N k
    --> ⊢ ‖rho / ↑(N k) * ∫ (R : ℂ) in (disc (N k))ᶜ, Y k R (S ++ [a]) (T ++ [c]) ∂volume‖ ≤ ((rho / ↑(N k) * ∫ (R : ℂ) in (disc (N k))ᶜ, Y k R [a] [a]) + rho / ↑(N k) * ∫ (R : ℂ) in (disc (N k))ᶜ, Y k R [c] [c]) / 2
    have i (a) := ((h k).ible [a] [a] (by simp)).restrict (s := (disc (N k))ᶜ)
    --> i : ∀ (a : ℕ), Integrable (fun R => Y k R [a] [a]) (volume.restrict (disc (N k))ᶜ)
    rw [norm_mul, norm_of_nonneg (by positivity), ← mul_add, mul_div_assoc, ← integral_add (i a) (i c), ← integral_div]; gcongr
    --> ⊢ ‖…‖ ≤ ∫ (a_1 : ℂ) in (disc (N k))ᶜ, (Y k a_1 [a] [a] + Y k a_1 [c] [c]) / 2 ∂volume
    exact norm_integral_le_of_norm_le (((i a).add (i c)).div_const 2) (.of_forall fun R =>
      ((h k).st R).bound (fun x hx => (List.le_sum_of_mem hx).trans_lt k1) (fun x hx => (List.le_sum_of_mem hx).trans_lt k2) _ _)
  have iD (k S T) : Integrable (fun R => Y k R S T) (volume.restrict (disc (N k))) :=
    (((h k).cont S T).continuousOn.integrableOn_compact (isCompact_closedBall _ _)).mono_set Metric.ball_subset_closedBall
  have liq : Liquid flux⁻¹ y := by
    refine ⟨fun F M hF pos => ?_, fun S T e => ?_, ?_, ?_⟩
    --> F : (List ℕ → List ℕ → ℝ) → ℝ;  M : ℕ;  hF : Lin F
    --> pos : ∀ (y : List ℕ → List ℕ → ℝ), St M y → 0 ≤ F y  ⊢ 0 ≤ F y
    · refine ge_of_tendsto ((hF.cont.tendsto y).comp (tendsto_pi_nhds.2 fun S => tendsto_pi_nhds.2 (hy S))) ?_
      --> ⊢ ∀ᶠ (c : ℕ) in atTop, 0 ≤ (F ∘ fun i S x => rho / ↑(N i) * ∫ (R : ℂ) in disc (N i), Y i R S x) c
      filter_upwards [hN.eventually_ge_atTop M] with k hk
      --> k : ℕ;  hk : M ≤ N k  ⊢ 0 ≤ (F ∘ fun i S x => rho / ↑(N i) * ∫ (R : ℂ) in disc (N i), Y i R S x) k
      rw [Function.comp_apply, (hF.int (iD k) _).2]
      --> ⊢ 0 ≤ rho / ↑(N k) * ∫ (R : ℂ) in disc (N k), F (Y k R) ∂volume
      refine mul_nonneg (by positivity) (integral_nonneg fun R => pos _ ?_)
      --> R : ℂ  ⊢ St M (Y k R)
      obtain ⟨V, _, _, c, d, ψ, h, e⟩ := (h k).st R
      --> V : Type;  w✝¹ : NormedAddCommGroup V;  w✝ : InnerProductSpace ℂ V;  c d : ℕ → V →L[ℂ] V;  ψ : V
      --> h : CAR (N k) c d;  e : Y k R = fun S T => (inner ℂ (ann c ψ S) (ann c ψ T)).re
      exact ⟨V, _, _, c, d, ψ, ⟨h.adj, h.cc, fun a _ b _ => h.cd a (by omega) b (by omega)⟩, e⟩
    --> S T : List ℕ;  e : S.length = T.length  ⊢ up (y S) T = dn (fun S => y S T) S
    · by_cases hT : T.length = 0
      --> hT : T.length = 0
      · simp_all [der]
      --> hT : ¬T.length = 0
      refine tendsto_nhds_unique (der_lim _ _ _ _ T fun l _ => full S l (by omega) (by omega))
        ((der_lim _ _ _ _ S fun l _ => full l T (by omega) hT).congr fun k => ?_)
      --> k : ℕ
      --> ⊢ der (fun a => √↑a) (fun x => x - 1) (fun l => rho / ↑(N k) * ∫ (R : ℂ), Y k R l T) S = der (fun a => √(↑a + 1)) (fun x => x + 1) (fun l => rho / ↑(N k) * ∫ (R : ℂ), Y k R S l) T
      have m := der_map (LinearMap.mulLeft ℝ (rho / N k)); simp only [LinearMap.mulLeft_apply] at m
      --> m : ∀ (w : ℕ → ℝ) (σ : ℕ → ℕ) (f : List ℕ → ℝ) (l : List ℕ), der w σ (fun l => rho / ↑(N k) * f l) l = rho / ↑(N k) * der w σ f l
      rw [m, m]; congr 1; /-> ⊢ der (fun a => √↑a) (fun x => x - 1) (fun l => ∫ (R : ℂ), Y k R l T) S = der (fun a => √(↑a + 1)) (fun x => x + 1) (fun l => ∫ (R : ℂ), Y k R S l) T -/ exact ((h k).inv S T e hT).symm
    --> ⊢ y [] [] = 1
    · refine tendsto_nhds_unique (hy _ _) (tendsto_const_nhds.congr fun k => ?_)
      --> k : ℕ  ⊢ 1 = rho / ↑(N k) * ∫ (R : ℂ) in disc (N k), Y k R [] []
      have := Np k; simp [(h k).one, vol_disc]; /-> this : 0 < ↑(N k)  ⊢ 1 = rho / ↑(N k) * (↑(N k) / rho) -/ field_simp
    --> ⊢ y [0] [0] = flux⁻¹
    · refine tendsto_nhds_unique (full _ _ (by simp) (by simp)) (tendsto_const_nhds.congr fun k => ?_)
      --> k : ℕ  ⊢ flux⁻¹ = rho / ↑(N k) * ∫ (R : ℂ), Y k R [0] [0]
      have := Np k; rw [(h k).fill, rho]; /-> this : 0 < ↑(N k)  ⊢ flux⁻¹ = (2 * π * flux)⁻¹ / ↑(N k) * (2 * π * ↑(N k)) -/ field_simp
  obtain ⟨f, fi, fl, fb⟩ := hb y liq
  --> f : ℝ → ℝ;  fi : Integrable f (volume.restrict (Set.Ioi 0))
  --> fl : ∀ (t : ℝ), 0 < t → ∀ x < f t, ∃ M, x < gaussE flux⁻¹ y t M
  --> fb : √π / 2 * b < ∫ (t : ℝ) in Set.Ioi 0, f t
  refine fb.not_ge (fat fi fun t ht x hx => ?_)
  --> t : ℝ;  ht : 0 < t;  x : ℝ;  hx : x < f t
  --> ⊢ ∀ᶠ (k : ℕ) in atTop, x < (∫ (z : Fin (N k) → ℂ), UU t z * w k z) / ↑(N k)
  obtain ⟨M, hM⟩ := fl t ht x hx
  --> M : ℕ;  hM : x < gaussE flux⁻¹ y t M
  have := (((tendsto_finsetSum (range M) fun a _ => tendsto_finsetSum (range M) fun b _ =>
    (hy [a, b] [a, b]).const_mul (lam (2 * t ^ 2) ^ (a + b + 2))).const_mul (2 * t ^ 2 / π / rho)).add
    ((((bb_lim ht).comp hN).const_mul (rho / 2)).sub_const (rho * (π / t ^ 2)))).eventually_const_lt (u := x) (hM.trans_eq (by
      --> ⊢ gaussE flux⁻¹ y t M = 2 * t ^ 2 / π / rho * ∑ c ∈ range M, ∑ c_1 ∈ range M, lam (2 * t ^ 2) ^ (c + c_1 + 2) * y [c, c_1] [c, c_1] + (rho / 2 * (π / t ^ 2) - rho * (π / t ^ 2))
      rw [gaussE, lam, rho, show 2 * (2 * t ^ 2) = 4 * t ^ 2 by ring]; generalize (∑ a ∈ range M, _ : ℝ) = X; field_simp; /-> X : ℝ  ⊢ (4 ^ 2 * t ^ 4 * flux ^ 2 * X - 1) * 2 ^ 2 = 4 * (t ^ 4 * flux ^ 2 * X * 2 ^ 4 + (1 - 2)) -/ ring))
  --> this : ∀ᶠ (a : ℕ) in atTop, x < 2 * t ^ 2 / π / rho * ∑ c ∈ range M, ∑ c_1 ∈ range M, lam (2 * t ^ 2) ^ (c + c_1 + 2) * (rho / ↑(N a) * ∫ (R : ℂ) in disc (N a), Y a R [c, c_1] [c, c_1]) + (rho / 2 * ((fun n => rho / ↑n * bb n t) ∘ N) a - rho * (π / t ^ 2))
  filter_upwards [this] with k hk
  --> k : ℕ
  --> hk : x < 2 * t ^ 2 / π / rho * ∑ c ∈ range M, ∑ c_1 ∈ range M, lam (2 * t ^ 2) ^ (c + c_1 + 2) * (rho / ↑(N k) * ∫ (R : ℂ) in disc (N k), Y k R [c, c_1] [c, c_1]) + (rho / 2 * ((fun n => rho / ↑n * bb n t) ∘ N) k - rho * (π / t ^ 2))
  refine hk.trans_le (le_trans (le_of_eq ?_) (div_le_div_of_nonneg_right ((h k).pairs ht M) (Np k).le))
  simp only [mul_left_comm (lam _ ^ _), ← mul_sum, Function.comp]; generalize (∑ a ∈ range M, _ : ℝ) = X; have := Np k; /-> X : ℝ;  this : 0 < ↑(N k)  ⊢ 2 * t ^ 2 / π / rho * (rho / ↑(N k) * X) + (rho / 2 * (rho / ↑(N k) * bb (N k) t) - rho * (π / t ^ 2)) = (2 * t ^ 2 / π * X + (rho ^ 2 / 2 * bb (N k) t - rho * (↑(N k) * (π / t ^ 2)))) / ↑(N k) -/ field_simp

lemma exists_cloud {n : ℕ} {b : ℝ} (P : MvPolynomial (Fin (n + 2)) ℂ)
    (hP : ∀ i j : Fin (n + 2), i ≠ j → MvPolynomial.rename (Equiv.swap i j) P = -P)
    (h : ∫ z, coulomb z * weight P z < b * ∫ z, weight P z) : ∃ w Y, Cloud (n + 2) w Y ∧ ∫ z, coulomb z * w z < b := by
  obtain ⟨K, f, hf, e⟩ := exists_f P hP
  --> K : ℕ;  f : (Fin (n + 2) → Fin K) → ℂ;  hf : Anti f
  --> e : ∀ (z : Fin (n + 2) → ℂ), weight P z = (2 * π) ^ (n + 2) * wt f z
  simp only [e, mul_left_comm _ ((2 * π) ^ (n + 2)), integral_const_mul] at h
  --> h : (2 * π) ^ (n + 2) * ∫ (a : Fin (n + 2) → ℂ), coulomb a * wt f a < (2 * π) ^ (n + 2) * (b * ∫ (a : Fin (n + 2) → ℂ), wt f a)
  replace h := lt_of_mul_lt_mul_left h (by positivity)
  --> h : ∫ (a : Fin (n + 2) → ℂ), coulomb a * wt f a < b * ∫ (a : Fin (n + 2) → ℂ), wt f a
  have p : 0 < ∫ z, wt f z := by
    refine (integral_nonneg (wt_nonneg f)).lt_of_ne' fun z => ?_
    --> z : ∫ (x : Fin (n + 2) → ℂ), wt f x = 0  ⊢ False
    have := int_form _ (fun _ => pot_one) f
    --> this : ∫ (z : Fin (n + 2) → ℂ), (∏ i, 1) * wt f z = (form (fun x x_1 => 1) f f).re
    simp only [prod_const_one, one_mul, z, form_one, Complex.conj_mul', ← Complex.ofReal_pow, ← Complex.ofReal_sum, Complex.ofReal_re] at this
    --> this : 0 = ∑ i, ‖f i‖ ^ 2
    have : ∀ x, f x = 0 := by simpa using (sum_eq_zero_iff_of_nonneg fun _ _ => sq_nonneg _).1 this.symm
    simp [wt, poly, this] at h
  have s (z) : wt (fun x => ((√(∫ z, wt f z))⁻¹ : ℝ) * f x) z = wt f z / ∫ z, wt f z := by
    generalize ∫ z, wt f z = c at p
    --> c : ℝ;  p : 0 < c  ⊢ wt (fun x => ↑(√c)⁻¹ * f x) z = wt f z / c
    simp only [wt, poly, mul_assoc (_ : ℂ), ← mul_sum, norm_mul, mul_pow, Complex.norm_real, norm_eq_abs, sq_abs, inv_pow, sq_sqrt p.le]; /-> ⊢ c⁻¹ * ‖∑ i, f i * ∏ i_1, ob 0 (↑(i i_1)) (z i_1)‖ ^ 2 * ∏ i, gs (1 / 2) (z i) / (2 * π) = (‖∑ x, f x * ∏ i, ob 0 (↑(x i)) (z i)‖ ^ 2 * ∏ i, gs (1 / 2) (z i) / (2 * π)) / c -/ ring
  obtain ⟨Y, hY⟩ := cloud (f := fun x => ((√(∫ z, wt f z))⁻¹ : ℝ) * f x) (fun i j h x => by simp [hf i j h]) (by simp only [s, integral_div, div_self p.ne'])
  --> Y : ℂ → List ℕ → List ℕ → ℝ
  --> hY : Cloud (n + 2) (wt fun x => ↑(√(∫ (z : Fin (n + 2) → ℂ), wt f z))⁻¹ * f x) Y
  exact ⟨_, Y, hY, by simpa only [s, ← mul_div_assoc, integral_div, div_lt_iff₀ p] using h⟩

theorem claim_of_above {b : ℝ} (b0 : b ≤ 0) (hb : Above flux⁻¹ b) : Claim b := by
  by_contra hc
  --> hc : ¬Claim b  ⊢ False
  have : ∀ k : ℕ, ∃ n, k < n ∧ ∃ w Y, Cloud n w Y ∧ ∫ z, coulomb z * w z < n * b := fun k => by
    --> k : ℕ  ⊢ ∃ n, k < n ∧ ∃ w Y, Cloud n w Y ∧ ∫ (z : Fin n → ℂ), coulomb z * w z < ↑n * b
    obtain ⟨n, hn, h⟩ := frequently_atTop.1 (not_eventually.1 hc) (k + 2)
    --> n : ℕ;  hn : k + 2 ≤ n
    --> h : ¬∀ (P : MvPolynomial (Fin n) ℂ), (∀ (i j : Fin n), i ≠ j → (MvPolynomial.rename ⇑(Equiv.swap i j)) P = -P) → ↑n * b * ∫ (z : Fin n → ℂ), weight P z ≤ ∫ (z : Fin n → ℂ), coulomb z * weight P z
    obtain ⟨n, rfl⟩ : ∃ m, n = m + 2 := ⟨n - 2, by omega⟩
    push Not at h; obtain ⟨P, hP, h⟩ := h
    --> P : MvPolynomial (Fin (n + 2)) ℂ
    --> hP : ∀ (i j : Fin (n + 2)), i ≠ j → (MvPolynomial.rename ⇑(Equiv.swap i j)) P = -P
    --> h : ∫ (z : Fin (n + 2) → ℂ), coulomb z * weight P z < ↑(n + 2) * b * ∫ (z : Fin (n + 2) → ℂ), weight P z
    exact ⟨n + 2, by omega, exists_cloud P hP h⟩
  choose N hN w Y h he using this
  --> N : ℕ → ℕ;  hN : ∀ (k : ℕ), k < N k;  w : (k : ℕ) → (Fin (N k) → ℂ) → ℝ
  --> Y : ℕ → ℂ → List ℕ → List ℕ → ℝ;  h : ∀ (k : ℕ), Cloud (N k) (w k) (Y k)
  --> he : ∀ (k : ℕ), ∫ (z : Fin (N k) → ℂ), coulomb z * w k z < ↑(N k) * b
  have Nt : Tendsto N atTop atTop := tendsto_atTop_mono (fun k => (hN k).le) tendsto_id
  obtain ⟨⟨y, o⟩, ⟨-, o0, -⟩, φ, hφ, l⟩ := ((isCompact_Icc (a := (-1 : List ℕ → List ℕ → ℝ)) (b := 1)).prod (isCompact_Icc (a := 0) (b := π))).tendsto_subseq
    (x := fun k => (fun S T => max (-1) (min 1 (rho / N k * ∫ R in disc (N k), Y k R S T)), out (w k) / N k))
    fun k => ⟨⟨fun S T => by simp, fun S T => by simp⟩, (h k).out_mem⟩
  --> y : List ℕ → List ℕ → ℝ;  o : ℝ;  o0 : 0 ≤ (y, o).2;  φ : ℕ → ℕ;  hφ : StrictMono φ
  --> l : Tendsto ((fun k => (fun S T => max (-1) (min 1 (rho / ↑(N k) * ∫ (R : ℂ) in disc (N k), Y k R S T)), out (w k) / ↑(N k))) ∘ φ) atTop (𝓝 (y, o))
  have Nφ := Nt.comp hφ.tendsto_atTop
  --> Nφ : Tendsto (N ∘ φ) atTop atTop
  refine limit hb Nφ (fun k => Nat.zero_lt_of_lt (hN _)) (fun k => h (φ k))
    (fun k => .of_integral_ne_zero ((he _).trans_le (mul_nonpos_of_nonneg_of_nonpos (by simp) b0)).ne) (fun k => (he _).le)
    (y := y) (fun S T => ((l.fst_nhds.apply_nhds S).apply_nhds T).congr' ?_) o0 l.snd_nhds
  --> S T : List ℕ
  --> ⊢ (fun a => (((fun k => (fun S T => max (-1) (min 1 (rho / ↑(N k) * ∫ (R : ℂ) in disc (N k), Y k R S T)), out (w k) / ↑(N k))) ∘ φ) a).1 S T) =ᶠ[atTop] fun k => rho / ↑((N ∘ φ) k) * ∫ (R : ℂ) in disc ((N ∘ φ) k), Y (φ k) R S T
  filter_upwards [Nφ.eventually_gt_atTop S.sum, Nφ.eventually_gt_atTop T.sum] with k k1 k2
  --> k : ℕ;  k1 : S.sum < (N ∘ φ) k;  k2 : T.sum < (N ∘ φ) k  ⊢ (… k).1 S T = …
  have hr := rho_pos; have p := Nat.zero_lt_of_lt (hN (φ k))
  --> hr : 0 < rho;  p : 0 < N (φ k)
  have : |rho / N (φ k) * ∫ R in disc (N (φ k)), Y (φ k) R S T| ≤ 1 := by
    rw [abs_mul, abs_of_nonneg (by positivity)]
    --> ⊢ rho / ↑(N (φ k)) * |∫ (R : ℂ) in disc (N (φ k)), Y (φ k) R S T| ≤ 1
    refine (mul_le_mul_of_nonneg_left (disc_le (C := 1) fun R => ?_) (by positivity)).trans (le_of_eq (by field_simp))
    --> R : ℂ  ⊢ ‖Y (φ k) R S T‖ ≤ 1
    simpa [(h _).one] using ((h (φ k)).st R).bound (fun x hx => (List.le_sum_of_mem hx).trans_lt k1) (fun x hx => (List.le_sum_of_mem hx).trans_lt k2) [] []
  simp only [Function.comp]; /-> ⊢ max (-1) (min 1 (rho / ↑(N (φ k)) * ∫ (R : ℂ) in disc (N (φ k)), Y (φ k) R S T)) = rho / ↑(N (φ k)) * ∫ (R : ℂ) in disc (N (φ k)), Y (φ k) R S T -/ grind

end QH
end

/-! Two oscillators in their centre-of-mass and relative coordinates, and fixed-point products. -/
noncomputable section
open Finset Real MvPolynomial
namespace QH

section
variable {A : Type*} [CommRing A] [Algebra ℝ A]
/-- The normalized monomial. -/
def ma (u : A) (a : ℕ) : A := (√(a.factorial : ℝ))⁻¹ • u ^ a
@[simp] lemma ma_zero (u : A) : ma u 0 = 1 := by simp [ma]
lemma mul_ma (u : A) (a : ℕ) : u * ma u a = √(a + 1 : ℝ) • ma u (a + 1) := by
  rw [ma, ma, smul_smul, mul_smul_comm, ← _root_.pow_succ', Nat.factorial_succ]; congr 1; push_cast
  --> ⊢ (√↑a.factorial)⁻¹ = √(↑a + 1) * (√((↑a + 1) * ↑a.factorial))⁻¹
  rw [sqrt_mul (by positivity)]; /-> ⊢ (√↑a.factorial)⁻¹ = √(↑a + 1) * (√(↑a + 1) * √↑a.factorial)⁻¹ -/ field_simp
lemma map_ma {B : Type*} [CommRing B] [Algebra ℝ B] (φ : A →ₐ[ℝ] B) (u a) : φ (ma u a) = ma (φ u) a := by simp [ma]
lemma ma_neg (u : A) (a : ℕ) : ma (-u) a = (-1 : ℝ) ^ a • ma u a := by
  rw [ma, ma, ← neg_one_smul ℝ u, smul_pow, smul_comm]

/-- A homogeneous polynomial of degree `N` in two variables. -/
def hom (U V : A) (N : ℕ) (f : ℕ → ℝ) : A := ∑ n ∈ range (N + 1), f n • (ma U (N - n) * ma V n)
lemma hom_congr (U V : A) {N : ℕ} {f g : ℕ → ℝ} (h : ∀ n ≤ N, f n = g n) : hom U V N f = hom U V N g :=
  sum_congr rfl fun n hn => by rw [h n (mem_range_succ_iff.1 hn)]
lemma hom_add (U V : A) (N f g) : hom U V N f + hom U V N g = hom U V N fun n => f n + g n := by simp [hom, add_smul, sum_add_distrib]
lemma hom_smul (U V : A) (N f) (r : ℝ) : r • hom U V N f = hom U V N fun n => r * f n := by simp [hom, smul_sum, mul_smul]
lemma U_hom (U V : A) (N f) : U * hom U V N f = hom U V (N + 1) fun n => √(N + 1 - n : ℕ) * f n := by
  rw [hom, hom, sum_range_succ _ (N + 1), mul_sum]; simp only [Nat.sub_self, Nat.cast_zero, sqrt_zero, zero_mul, zero_smul, add_zero]
  --> ⊢ ∑ i ∈ range (N + 1), U * f i • (ma U (N - i) * ma V i) = ∑ x ∈ range (N + 1), (√↑(N + 1 - x) * f x) • (ma U (N + 1 - x) * ma V x)
  refine sum_congr rfl fun n hn => ?_
  --> n : ℕ;  hn : n ∈ range (N + 1)
  --> ⊢ U * f n • (ma U (N - n) * ma V n) = (√↑(N + 1 - n) * f n) • (ma U (N + 1 - n) * ma V n)
  rw [mul_smul_comm, ← mul_assoc, mul_ma, show N + 1 - n = N - n + 1 by grind, smul_mul_assoc]; push_cast; /-> ⊢ f n • √(↑(N - n) + 1) • (ma U (N - n + 1) * ma V n) = (√(↑(N - n) + 1) * f n) • (ma U (N - n + 1) * ma V n) -/ module
lemma V_hom (U V : A) (N f) : V * hom U V N f = hom U V (N + 1) fun n => √(n : ℕ) * f (n - 1) := by
  rw [hom, hom, sum_range_succ' _ (N + 1), mul_sum]; simp only [Nat.cast_zero, sqrt_zero, zero_mul, zero_smul, add_zero]
  --> ⊢ ∑ i ∈ range (N + 1), V * f i • (ma U (N - i) * ma V i) = ∑ k ∈ range (N + 1), (√↑(k + 1) * f (k + 1 - 1)) • (ma U (N + 1 - (k + 1)) * ma V (k + 1))
  refine sum_congr rfl fun n hn => ?_
  --> n : ℕ;  hn : n ∈ range (N + 1)
  --> ⊢ V * f n • (ma U (N - n) * ma V n) = (√↑(n + 1) * f (n + 1 - 1)) • (ma U (N + 1 - (n + 1)) * ma V (n + 1))
  rw [mul_smul_comm, mul_left_comm, mul_ma, Nat.add_sub_add_right, mul_smul_comm]; push_cast; /-> ⊢ f n • √(↑n + 1) • (ma U (N - n) * ma V (n + 1)) = (√(↑n + 1) * f (n - 0)) • (ma U (N - n) * ma V (n + 1)) -/ module

/-- `B a b n` expands two oscillators in their centre of mass and `n` relative quanta. -/
structure Splitter (c s : ℝ) (B : ℕ → ℕ → ℕ → ℝ) : Prop where
  unit : c * c + s * s = 1
  eq : ∀ a b n, B a b n = if a + b < n then 0 else if a = 0 then
      if b = 0 then 1 else (s * √(b - n : ℕ) * B a (b - 1) n - c * √(n : ℕ) * B a (b - 1) (n - 1)) / √(b : ℕ)
    else if b = 0 then (c * √(a - n : ℕ) * B (a - 1) b n + s * √(n : ℕ) * B (a - 1) b (n - 1)) / √(a : ℕ)
    else (c * s * (√(a + b - n : ℕ) * √(a + b - 1 - n : ℕ) * B (a - 1) (b - 1) n - √(n : ℕ) * √(n - 1 : ℕ) * B (a - 1) (b - 1) (n - 1 - 1)) +
      (s * s - c * c) * √(a + b - n : ℕ) * √(n : ℕ) * B (a - 1) (b - 1) (n - 1)) / (√(a : ℕ) * √(b : ℕ))
lemma Splitter.zero {c s B} (h : Splitter c s B) {a b n : ℕ} (hn : a + b < n) : B a b n = 0 := by rw [h.eq, if_pos hn]
lemma Splitter.expand {c s B} (h : Splitter c s B) {u w U V : A} (hU : U = c • u + s • w) (hV : V = s • u - c • w) (a b : ℕ) :
    ma u a * ma w b = hom U V (a + b) (B a b) := by
  have hu : u = c • U + s • V := by rw [hU, hV]; /-> ⊢ u = c • (c • u + s • w) + s • (s • u - c • w) -/ linear_combination (norm := module) -h.unit • u
  have hw : w = s • U + (-c) • V := by rw [hU, hV]; /-> ⊢ w = s • (c • u + s • w) + -c • (s • u - c • w) -/ linear_combination (norm := module) -h.unit • w
  have sq (a : ℕ) : √(a + 1 : ℝ) ≠ 0 := by positivity
  have suc (u : A) (a : ℕ) : ma u (a + 1) = (√(a + 1 : ℝ))⁻¹ • (u * ma u a) := by rw [mul_ma, inv_smul_smul₀ (sq a)]
  induction a generalizing b with
  | zero =>
    --> ⊢ ma u 0 * ma w b = hom U V (0 + b) (B 0 b)
    induction b with
    --> ⊢ ma u 0 * ma w 0 = hom U V (0 + 0) (B 0 0)
    | zero => simp [hom, h.eq 0 0 0]
    | succ b ih =>
      --> ih : ma u 0 * ma w b = hom U V (0 + b) (B 0 b)
      --> ⊢ ma u 0 * ma w (b + 1) = hom U V (0 + (b + 1)) (B 0 (b + 1))
      rw [suc, mul_smul_comm, mul_left_comm, ih, hw]; simp only [add_mul, smul_mul_assoc, U_hom, V_hom]; simp only [hom_smul, hom_add]
      --> ⊢ (hom U V (0 + b + 1) fun n => (√(↑b + 1))⁻¹ * (s * (√↑(0 + b + 1 - n) * B 0 b n) + -c * (√↑n * B 0 b (n - 1)))) = hom U V (0 + (b + 1)) (B 0 (b + 1))
      refine hom_congr _ _ fun n hn => ?_
      --> n : ℕ;  hn : n ≤ 0 + b + 1
      --> ⊢ (√(↑b + 1))⁻¹ * (s * (√↑(0 + b + 1 - n) * B 0 b n) + -c * (√↑n * B 0 b (n - 1))) = B 0 (b + 1) n
      rw [h.eq 0 (b + 1), if_neg (by omega)]; simp; /-> ⊢ (√(↑b + 1))⁻¹ * (s * (√↑(b + 1 - n) * B 0 b n) + -(c * (√↑n * B 0 b (n - 1)))) = (s * √↑(b + 1 - n) * B 0 b n - c * √↑n * B 0 b (n - 1)) / √(↑b + 1) -/ ring
  | succ a ih =>
    --> ih : ∀ (b : ℕ), ma u a * ma w b = hom U V (a + b) (B a b)
    --> ⊢ ma u (a + 1) * ma w b = hom U V (a + 1 + b) (B (a + 1) b)
    cases b with
    | zero =>
      --> ⊢ ma u (a + 1) * ma w 0 = hom U V (a + 1 + 0) (B (a + 1) 0)
      rw [suc, smul_mul_assoc, mul_assoc, ih, hu]; simp only [add_mul, smul_mul_assoc, U_hom, V_hom]; simp only [hom_smul, hom_add]
      --> ⊢ (hom U V (a + 0 + 1) fun n => (√(↑a + 1))⁻¹ * (c * (√↑(a + 0 + 1 - n) * B a 0 n) + s * (√↑n * B a 0 (n - 1)))) = hom U V (a + 1 + 0) (B (a + 1) 0)
      refine hom_congr _ _ fun n hn => ?_
      --> n : ℕ;  hn : n ≤ a + 0 + 1
      --> ⊢ (√(↑a + 1))⁻¹ * (c * (√↑(a + 0 + 1 - n) * B a 0 n) + s * (√↑n * B a 0 (n - 1))) = B (a + 1) 0 n
      rw [h.eq (a + 1), if_neg (by omega)]; simp; /-> ⊢ (√(↑a + 1))⁻¹ * (c * (√↑(a + 1 - n) * B a 0 n) + s * (√↑n * B a 0 (n - 1))) = (c * √↑(a + 1 - n) * B a 0 n + s * √↑n * B a 0 (n - 1)) / √(↑a + 1) -/ ring
    | succ b =>
      --> ⊢ ma u (a + 1) * ma w (b + 1) = hom U V (a + 1 + (b + 1)) (B (a + 1) (b + 1))
      have e (x : A) : u * w * x = (c * s) • (U * (U * x)) + (-(c * s)) • (V * (V * x)) + (s * s - c * c) • (U * (V * x)) := by
        rw [hu, hw]; simp only [Algebra.smul_def, map_mul, map_neg, map_sub]; /-> ⊢ ((algebraMap ℝ A) c * U + (algebraMap ℝ A) s * V) * ((algebraMap ℝ A) s * U + -(algebraMap ℝ A) c * V) * x = (algebraMap ℝ A) c * (algebraMap ℝ A) s * (U * (U * x)) + -((algebraMap ℝ A) c * (algebraMap ℝ A) s) * (V * (V * x)) + ((algebraMap ℝ A) s * (algebraMap ℝ A) s - (algebraMap ℝ A) c * (algebraMap ℝ A) c) * (U * (V * x)) -/ ring
      rw [suc, suc, smul_mul_smul_comm, mul_mul_mul_comm, ih, e, show a + 1 + (b + 1) = a + b + 1 + 1 by ring]
      --> ⊢ ((√(↑a + 1))⁻¹ * (√(↑b + 1))⁻¹) • ((c * s) • (U * (U * hom U V (a + b) (B a b))) + -(c * s) • (V * (V * hom U V (a + b) (B a b))) + (s * s - c * c) • (U * (V * hom U V (a + b) (B a b)))) = hom U V (a + b + 1 + 1) (B (a + 1) (b + 1))
      simp only [U_hom, V_hom, hom_smul, hom_add]
      --> ⊢ (hom U V (a + b + 1 + 1) fun n => (√(↑a + 1))⁻¹ * (√(↑b + 1))⁻¹ * (c * s * (√↑(a + b + 1 + 1 - n) * (√↑(a + b + 1 - n) * B a b n)) + -(c * s) * (√↑n * (√↑(n - 1) * B a b (n - 1 - 1))) + (s * s - c * c) * (√↑(a + b + 1 + 1 - n) * (√↑n * B a b (n - 1))))) = …
      refine hom_congr _ _ fun n hn => ?_
      --> n : ℕ;  hn : n ≤ a + b + 1 + 1  ⊢ … = B (a + 1) (b + 1) n
      rw [h.eq (a + 1), if_neg (by omega), show a + 1 + (b + 1) = a + b + 1 + 1 by ring]; simp; /-> ⊢ (√(↑a + 1))⁻¹ * (√(↑b + 1))⁻¹ * (… + -(c * s * …) + …) = (c * s * (√↑(a + b + 1 + 1 - n) * √↑(a + b + 1 - n) * B a b n - √↑n * √↑(n - 1) * B a b (n - 1 - 1)) + (s * s - c * c) * √↑(a + b + 1 + 1 - n) * √↑n * B a b (n - 1)) / (√(↑a + 1) * √(↑b + 1)) -/ ring
end

/-- The coefficient of the internal angular momentum `l`, when the two clusters already have `σ`. -/
def lev (B : ℕ → ℕ → ℕ → ℝ) (a b σ l : ℕ) : ℝ := if l < σ then 0 else B a b (l - σ)
lemma Splitter.levels {A : Type*} [CommRing A] [Algebra ℝ A] {c s B} (h : Splitter c s B) {u w U V : A} (hU : U = c • u + s • w)
    (hV : V = s • u - c • w) {a b σ N : ℕ} (hN : a + b + σ < N) :
    ma u a * ma w b = ∑ l ∈ range N, lev B a b σ l • (ma U (a + b + σ - l) * ma V (l - σ)) := by
  rw [h.expand hU hV, hom, ← sum_subset (s₁ := Ico σ (σ + (a + b + 1))) (s₂ := range N) (by intro l; simp; omega), sum_Ico_eq_sum_range]
  --> ⊢ ∑ n ∈ range (a + b + 1), B a b n • (ma U (a + b - n) * ma V n) = ∑ k ∈ range (σ + (a + b + 1) - σ), lev B a b σ (σ + k) • (ma U (a + b + σ - (σ + k)) * ma V (σ + k - σ))
  · exact sum_congr (by simp) fun n _ => by simp [lev, show a + b + σ - (σ + n) = a + b - n by omega]
  --> ⊢ ∀ x ∈ range N, x ∉ Ico σ (σ + (a + b + 1)) → lev B a b σ x • (ma U (a + b + σ - x) * ma V (x - σ)) = 0
  · intro l _ hl; unfold lev; split_ifs
    --> l : ℕ;  a✝ : l ∈ range N;  hl : l ∉ Ico σ (σ + (a + b + 1));  h✝ : l < σ
    --> ⊢ 0 • (ma U (a + b + σ - l) * ma V (l - σ)) = 0
    · simp
    --> l : ℕ;  a✝ : l ∈ range N;  hl : l ∉ Ico σ (σ + (a + b + 1));  h✝ : ¬l < σ
    --> ⊢ B a b (l - σ) • (ma U (a + b + σ - l) * ma V (l - σ)) = 0
    · rw [h.zero (by simp at hl; omega), zero_smul]
lemma Splitter.lev_zero {c s B} (h : Splitter c s B) {a b σ l : ℕ} (hl : a + b + σ < l) : lev B a b σ l = 0 := by
  rw [lev, h.zero (by omega), ite_self]

abbrev Pl (k : ℕ) := MvPolynomial (Fin k) ℝ
variable {k : ℕ}
def bas (k : ℕ) : Module.Basis (Fin k → ℕ) ℝ (Pl k) :=
  ((basisMonomials (Fin k) ℝ).reindex Finsupp.equivFunOnFinite).unitsSMul fun a => Units.mk0 (∏ i, (√((a i).factorial : ℝ))⁻¹) (by positivity)
lemma bas_eq (a : Fin k → ℕ) : bas k a = ∏ i, ma (X i) (a i) := by
  simp only [ma, prod_smul]; rw [bas, Module.Basis.unitsSMul_apply, Units.smul_mk0]; /-> ⊢ (∏ i, (√↑(a i).factorial)⁻¹) • ((basisMonomials (Fin k) ℝ).reindex Finsupp.equivFunOnFinite) a = (∏ i, (√↑(a i).factorial)⁻¹) • ∏ i, X i ^ a i -/ simp [monomial_eq]
lemma DD_ma (D : Derivation ℝ (Pl k) (Pl k)) (u : Pl k) (a : ℕ) : D (ma u a) = √(a : ℝ) • ma u (a - 1) * D u := by
  cases a with
  --> ⊢ D (ma u 0) = √↑0 • ma u (0 - 1) * D u
  | zero => simp
  | succ a =>
    --> ⊢ D (ma u (a + 1)) = √↑(a + 1) • ma u (a + 1 - 1) * D u
    simp only [ma, Derivation.map_smul, Derivation.leibniz_pow, Nat.add_sub_cancel, smul_eq_mul, smul_mul_assoc, Nat.factorial_succ]
    --> ⊢ (√↑((a + 1) * a.factorial))⁻¹ • (a + 1) • (u ^ a * D u) = √↑(a + 1) • (√↑a.factorial)⁻¹ • (u ^ a * D u)
    match_scalars; rw [sqrt_mul (by positivity)]; field_simp; /-> ⊢ ↑a + 1 = √(↑a + 1) ^ 2 -/ rw [sq_sqrt (by positivity)]

def Near (q : ℕ) (x e : ℝ) : Prop := |x| ≤ 1 ∧ |(q : ℝ) / 2147483648 - 1| ≤ 1 ∧ |(q : ℝ) / 2147483648 - 1 - x| * 2147483648 ≤ e
def mulq (x y : ℕ) : ℕ := x * y / 2147483648 + 4294967296 - (x + y)
lemma Near.mul {p q x z e f} (h : Near p x e) (k : Near q z f) : Near (mulq p q) (x * z) (e + f + 1) := by
  obtain ⟨h1, h2, h3⟩ := h; obtain ⟨k1, k2, k3⟩ := k
  --> h1 : |x| ≤ 1;  h2 : |↑p / 2147483648 - 1| ≤ 1;  h3 : |↑p / 2147483648 - 1 - x| * 2147483648 ≤ e
  --> k1 : |z| ≤ 1;  k2 : |↑q / 2147483648 - 1| ≤ 1;  k3 : |↑q / 2147483648 - 1 - z| * 2147483648 ≤ f
  have b : |((p : ℝ) / 2147483648 - 1) * ((q : ℝ) / 2147483648 - 1)| ≤ 1 := by rw [abs_mul]; /-> ⊢ |↑p / 2147483648 - 1| * |↑q / 2147483648 - 1| ≤ 1 -/ exact mul_le_one₀ h2 (abs_nonneg _) k2
  have c : |((p : ℝ) / 2147483648 - 1) * ((q : ℝ) / 2147483648 - 1 - z)| ≤ f / 2147483648 := by
    rw [abs_mul]; /-> ⊢ |↑p / 2147483648 - 1| * |↑q / 2147483648 - 1 - z| ≤ f / 2147483648 -/ exact (mul_le_of_le_one_left (abs_nonneg _) h2).trans (by linarith)
  have d : |z * ((p : ℝ) / 2147483648 - 1 - x)| ≤ e / 2147483648 := by
    rw [abs_mul]; /-> ⊢ |z| * |↑p / 2147483648 - 1 - x| ≤ e / 2147483648 -/ exact (mul_le_of_le_one_left (abs_nonneg _) k1).trans (by linarith)
  rw [abs_le] at b c d
  --> b : -1 ≤ (↑p / 2147483648 - 1) * (↑q / 2147483648 - 1) ∧ (↑p / 2147483648 - 1) * (↑q / 2147483648 - 1) ≤ 1
  --> c : -(f / 2147483648) ≤ … ∧ (↑p / 2147483648 - 1) * (↑q / 2147483648 - 1 - z) ≤ f / 2147483648
  --> d : -(e / 2147483648) ≤ z * (↑p / 2147483648 - 1 - x) ∧ z * (↑p / 2147483648 - 1 - x) ≤ e / 2147483648
  have n : 2147483648 * (p + q) ≤ p * q + 2147483648 * 4294967296 := by rify; /-> ⊢ 2147483648 * (↑p + ↑q) ≤ ↑p * ↑q + 2147483648 * 4294967296 -/ linarith [b.1]
  have m : 2147483648 * (mulq p q + p + q) ≤ p * q + 2147483648 * 4294967296 ∧
      p * q + 2147483648 * 4294967295 ≤ 2147483648 * (mulq p q + p + q) := by unfold mulq; generalize p * q = r at *; /-> r : ℕ;  n : 2147483648 * (p + q) ≤ r + 2147483648 * 4294967296  ⊢ 2147483648 * (r / 2147483648 + 4294967296 - (p + q) + p + q) ≤ r + 2147483648 * 4294967296 ∧ r + 2147483648 * 4294967295 ≤ 2147483648 * (r / 2147483648 + 4294967296 - (p + q) + p + q) -/ omega
  rify at m
  --> m : 2147483648 * (↑(mulq p q) + ↑p + ↑q) ≤ ↑p * ↑q + 2147483648 * 4294967296 ∧ ↑p * ↑q + 2147483648 * 4294967295 ≤ 2147483648 * (↑(mulq p q) + ↑p + ↑q)
  refine ⟨by rw [abs_mul]; exact mul_le_one₀ h1 (abs_nonneg _) k1, abs_le.2 ?_, (le_div_iff₀ (by norm_num)).1 (abs_le.2 ?_)⟩ <;>
    constructor <;> linarith [b.2, c.1, c.2, d.1, d.2, m.1, m.2, (mulq p q).cast_nonneg (α := ℝ)]
lemma Near.neg {q x e} (h : Near q x e) : Near (4294967296 - q) (-x) e := by
  have le : q ≤ 4294967296 := by rify; /-> ⊢ ↑q ≤ 4294967296 -/ linarith [(abs_le.1 h.2.1).2]
  have : ((4294967296 - q : ℕ) : ℝ) / 2147483648 - 1 = -((q : ℝ) / 2147483648 - 1) := by rw [Nat.cast_sub le]; push_cast; /-> ⊢ (4294967296 - ↑q) / 2147483648 - 1 = -(↑q / 2147483648 - 1) -/ ring
  rwa [Near, this, ← neg_sub', abs_neg, abs_neg, abs_neg]

end QH
end

/-! Products of annihilators as an exterior algebra, and a state as a bilinear form on it. -/
noncomputable section
open Finset Real
namespace QH

abbrev Ex := ExteriorAlgebra ℝ (ℕ →₀ ℝ)
def ee (a : ℕ) : Ex := ExteriorAlgebra.ι ℝ (Finsupp.single a 1)
lemma ee_anti (a b) : ee a * ee b = -(ee b * ee a) := eq_neg_of_add_eq_zero_left (ExteriorAlgebra.ι_add_mul_swap _ _)
@[elab_as_elim] lemma Ex.ind {P : Ex → Prop} (one : P 1) (add : ∀ x z, P x → P z → P (x + z)) (smul : ∀ (r : ℝ) z, P z → P (r • z))
    (mul : ∀ z a, P z → P (z * ee a)) (z : Ex) : P z := by
  induction z using CliffordAlgebra.right_induction with
  --> r : ℝ  ⊢ P ((algebraMap ℝ (CliffordAlgebra 0)) r)
  | algebraMap r => rw [Algebra.algebraMap_eq_smul_one]; /-> ⊢ P (r • 1) -/ exact smul _ _ one
  --> x z : CliffordAlgebra 0;  a : P x;  b : P z  ⊢ P (x + z)
  | add x z a b => exact add x z a b
  | mul_ι v z h =>
    --> v : ℕ →₀ ℝ;  z : CliffordAlgebra 0;  h : P z  ⊢ P (z * (CliffordAlgebra.ι 0) v)
    induction v using Finsupp.induction_linear with
    --> ⊢ P (z * (CliffordAlgebra.ι 0) 0)
    | zero => simpa using smul 0 _ one
    --> w : ℕ →₀ ℝ;  a : P (z * (CliffordAlgebra.ι 0) v);  b : P (z * (CliffordAlgebra.ι 0) w)
    --> ⊢ P (z * (CliffordAlgebra.ι 0) (v + w))
    | add v w a b => rw [map_add, mul_add]; /-> ⊢ P (z * (CliffordAlgebra.ι 0) v + z * (CliffordAlgebra.ι 0) w) -/ exact add _ _ a b
    --> a : ℕ;  r : ℝ  ⊢ P (z * (CliffordAlgebra.ι 0) fun₀ | a => r)
    | single a r => rw [← Finsupp.smul_single_one, map_smul, mul_smul_comm]; /-> ⊢ P (r • (z * (CliffordAlgebra.ι 0) fun₀ | a => 1)) -/ exact smul _ _ (mul z a h)
/-- The derivative from the right. -/
def rd (a : ℕ) : Ex →ₗ[ℝ] Ex := CliffordAlgebra.contractRight.flip (Finsupp.lapply a)
@[simp] lemma rd_one (a) : rd a 1 = 0 := CliffordAlgebra.contractRight_one _ _
lemma rd_ee (a b z) : rd a (z * ee b) = (if b = a then z else 0) - rd a z * ee b := by
  refine (CliffordAlgebra.contractRight_mul_ι _ _ z).trans ?_; congr 1; /-> ⊢ ((Finsupp.lapply a) fun₀ | b => 1) • z = if b = a then z else 0 -/ simp [Finsupp.single_apply]
lemma rd_rd (a b z) : rd a (rd b z) = -rd b (rd a z) := CliffordAlgebra.contractRight_comm _ _ z
lemma rd_self (a z) : rd a (rd a z) = 0 := CliffordAlgebra.contractRight_contractRight _ z
def eps : Ex →ₐ[ℝ] ℝ := ExteriorAlgebra.algebraMapInv
@[simp] lemma eps_ee (a) : eps (ee a) = 0 := by simp [eps, ee, ExteriorAlgebra.algebraMapInv]
lemma exists_lift {A : Type} [Ring A] [Algebra ℝ A] (c : ℕ → A) (h : ∀ a b, c a * c b + c b * c a = 0) : ∃ φ : Ex →ₐ[ℝ] A, ∀ a, φ (ee a) = c a := by
  refine ⟨ExteriorAlgebra.lift ℝ ⟨Finsupp.linearCombination ℝ c, fun v => ?_⟩, by simp [ee]⟩
  --> v : ℕ →₀ ℝ  ⊢ (Finsupp.linearCombination ℝ c) v * (Finsupp.linearCombination ℝ c) v = 0
  have : (LinearMap.mul ℝ A + (LinearMap.mul ℝ A).flip).compl₁₂ (Finsupp.linearCombination ℝ c) (Finsupp.linearCombination ℝ c) = 0 := by ext; /-> a✝¹ a✝ : ℕ  ⊢ ((… ∘ₗ Finsupp.lsingle a✝¹) 1 ∘ₗ Finsupp.lsingle a✝) 1 = ((0 ∘ₗ Finsupp.lsingle a✝¹) 1 ∘ₗ Finsupp.lsingle a✝) 1 -/ simp [h]
  have : (2 : ℝ) • (Finsupp.linearCombination ℝ c v * Finsupp.linearCombination ℝ c v) = 0 := by rw [two_smul]; /-> ⊢ (Finsupp.linearCombination ℝ c) v * (Finsupp.linearCombination ℝ c) v + (Finsupp.linearCombination ℝ c) v * (Finsupp.linearCombination ℝ c) v = 0 -/ exact LinearMap.congr_fun₂ this v v
  simpa using this
attribute [irreducible] ee rd eps

lemma exists_dv (w : ℕ → ℝ) (σ : ℕ → ℕ) : ∃ D : Ex →ₗ[ℝ] Ex, (∀ x z, D (x * z) = x * D z + D x * z) ∧ D 1 = 0 ∧ ∀ a, D (ee a) = w a • ee (σ a) := by
  obtain ⟨φ, h⟩ := exists_lift (fun a => (.inl (ee a) + .inr (w a • ee (σ a)) : TrivSqZeroExt Ex Ex)) fun a b => by
    --> a b : ℕ
    --> ⊢ (TrivSqZeroExt.inl (ee a) + TrivSqZeroExt.inr (w a • ee (σ a))) * (TrivSqZeroExt.inl (ee b) + TrivSqZeroExt.inr (w b • ee (σ b))) + (TrivSqZeroExt.inl (ee b) + TrivSqZeroExt.inr (w b • ee (σ b))) * (TrivSqZeroExt.inl (ee a) + TrivSqZeroExt.inr (w a • ee (σ a))) = 0
    ext <;> simp [ee_anti b, ee_anti (σ b)]
  --> φ : Ex →ₐ[ℝ] TrivSqZeroExt Ex Ex
  --> h : ∀ (a : ℕ), φ (ee a) = TrivSqZeroExt.inl (ee a) + TrivSqZeroExt.inr (w a • ee (σ a))
  have f (z) : (φ z).fst = z := by induction z using Ex.ind <;> simp_all
  exact ⟨⟨⟨fun z => (φ z).snd, by simp⟩, by simp⟩, by simp [f], by simp, by simp [h]⟩
def dv (w : ℕ → ℝ) (σ : ℕ → ℕ) : Ex →ₗ[ℝ] Ex := (exists_dv w σ).choose
lemma dv_mul (w σ x z) : dv w σ (x * z) = x * dv w σ z + dv w σ x * z := (exists_dv w σ).choose_spec.1 x z
@[simp] lemma dv_one (w σ) : dv w σ 1 = 0 := (exists_dv w σ).choose_spec.2.1
@[simp] lemma dv_ee (w σ a) : dv w σ (ee a) = w a • ee (σ a) := (exists_dv w σ).choose_spec.2.2 a
attribute [irreducible] dv
/-- The generators of magnetic translations. -/
abbrev Up := dv (fun a => √(a + 1)) (· + 1)
abbrev Dn := dv (fun a => √a) (· - 1)

/-- `k` electrons with the angular momentum `l`. -/
inductive Hom : ℤ → ℤ → Ex → Prop
  | one : Hom 0 0 1
  | zero {k l} : Hom k l 0
  | add {k l x z} : Hom k l x → Hom k l z → Hom k l (x + z)
  | smul {k l z} (r : ℝ) : Hom k l z → Hom k l (r • z)
  | step {k l z} (a : ℕ) : Hom k l z → Hom (k + 1) (l + a) (z * ee a)
section
variable {k l k' l' : ℤ} {x z : Ex}
lemma Hom.cast (h : Hom k l z) (e : k = k' ∧ l = l') : Hom k' l' z := e.1 ▸ e.2 ▸ h
lemma Hom.sum {n : ℕ} {f : ℕ → Ex} (h : ∀ i < n, Hom k l (f i)) : Hom k l (∑ i ∈ range n, f i) :=
  sum_induction _ _ (fun _ _ => .add) .zero fun i hi => h i (mem_range.1 hi)
lemma Hom.neg (h : Hom k l z) (n : k < 0 ∨ l < 0) : z = 0 := by
  induction h with
  --> a : ℕ;  a✝ : Hom k✝ l✝ z✝;  ih : k✝ < 0 ∨ l✝ < 0 → z✝ = 0;  n : k✝ + 1 < 0 ∨ l✝ + ↑a < 0
  --> ⊢ z✝ * ee a = 0
  | step a _ ih => rw [ih (by omega), zero_mul]
  | _ => simp_all
lemma Hom.mul (h : Hom k l x) (g : Hom k' l' z) : Hom (k + k') (l + l') (x * z) := by
  induction g with
  --> ⊢ Hom (k + 0) (l + 0) (x * 1)
  | one => simpa
  --> ⊢ Hom (k + k✝) (l + l✝) (x * 0)
  | zero => simpa using .zero
  --> a✝¹ : Hom k✝ l✝ x✝;  a✝ : Hom k✝ l✝ z✝;  a : Hom (k + k✝) (l + l✝) (x * x✝)
  --> b : Hom (k + k✝) (l + l✝) (x * z✝)  ⊢ Hom (k + k✝) (l + l✝) (x * (x✝ + z✝))
  | add _ _ a b => rw [mul_add]; /-> ⊢ Hom (k + k✝) (l + l✝) (x * x✝ + x * z✝) -/ exact a.add b
  --> r : ℝ;  a✝ : Hom k✝ l✝ z✝;  a : Hom (k + k✝) (l + l✝) (x * z✝)  ⊢ Hom (k + k✝) (l + l✝) (x * r • z✝)
  | smul r _ a => rw [mul_smul_comm]; /-> ⊢ Hom (k + k✝) (l + l✝) (r • (x * z✝)) -/ exact a.smul r
  --> a : ℕ;  a✝ : Hom k✝ l✝ z✝;  ih : Hom (k + k✝) (l + l✝) (x * z✝)
  --> ⊢ Hom (k + (k✝ + 1)) (l + (l✝ + ↑a)) (x * (z✝ * ee a))
  | step a _ ih => rw [← mul_assoc]; /-> ⊢ Hom (k + (k✝ + 1)) (l + (l✝ + ↑a)) (x * z✝ * ee a) -/ exact (ih.step a).cast (by omega)
lemma Hom.rd (h : Hom k l z) (a : ℕ) : Hom (k - 1) (l - a) (rd a z) := by
  induction h with
  --> ⊢ Hom (0 - 1) (0 - ↑a) ((QH.rd a) 1)
  | one => simpa using .zero
  --> ⊢ Hom (k✝ - 1) (l✝ - ↑a) ((QH.rd a) 0)
  | zero => simpa using .zero
  --> a✝¹ : Hom k✝ l✝ x✝;  a✝ : Hom k✝ l✝ z✝;  a : Hom (k✝ - 1) (l✝ - ↑a✝²) ((QH.rd a✝²) x✝)
  --> b : Hom (k✝ - 1) (l✝ - ↑a✝²) ((QH.rd a✝²) z✝)  ⊢ Hom (k✝ - 1) (l✝ - ↑a✝²) ((QH.rd a✝²) (x✝ + z✝))
  | add _ _ a b => rw [map_add]; /-> ⊢ Hom (k✝ - 1) (l✝ - ↑a✝²) ((QH.rd a✝²) x✝ + (QH.rd a✝²) z✝) -/ exact a.add b
  --> r : ℝ;  a✝ : Hom k✝ l✝ z✝;  a : Hom (k✝ - 1) (l✝ - ↑a✝¹) ((QH.rd a✝¹) z✝)
  --> ⊢ Hom (k✝ - 1) (l✝ - ↑a✝¹) ((QH.rd a✝¹) (r • z✝))
  | smul r _ a => rw [map_smul]; /-> ⊢ Hom (k✝ - 1) (l✝ - ↑a✝¹) (r • (QH.rd a✝¹) z✝) -/ exact a.smul r
  | step b h ih =>
    --> b : ℕ;  h : Hom k✝ l✝ z✝;  ih : Hom (k✝ - 1) (l✝ - ↑a) ((QH.rd a) z✝)
    --> ⊢ Hom (k✝ + 1 - 1) (l✝ + ↑b - ↑a) ((QH.rd a) (z✝ * ee b))
    rw [rd_ee, sub_eq_add_neg (ite _ _ _), ← neg_one_smul ℝ]; refine .add ?_ (((ih.step b).cast (by omega)).smul _)
    --> ⊢ Hom (k✝ + 1 - 1) (l✝ + ↑b - ↑a) (if b = a then z✝ else 0)
    split_ifs; /-> h✝ : b = a  ⊢ Hom (k✝ + 1 - 1) (l✝ + ↑b - ↑a) z✝ -/ exacts [h.cast (by omega), .zero]
def sg (k : ℤ) : ℝ := (-1) ^ k
lemma sg_add (a b) : sg (a + b) = sg a * sg b := zpow_add₀ (by simp) _ _
lemma sg_sub (a b) : sg (a - b) = sg a * sg b := by rw [sub_eq_add_neg, sg_add]; /-> ⊢ sg a * sg (-b) = sg a * sg b -/ simp only [sg, zpow_neg, ← inv_zpow, inv_neg_one]
@[simp] lemma sg_nat (n : ℕ) : sg n = (-1) ^ n := zpow_natCast _ _
@[simp] lemma sg_zero : sg 0 = 1 := zpow_zero _
@[simp] lemma sg_one : sg 1 = -1 := zpow_one _
lemma Hom.rd_mul (h : Hom k l z) (a x) : QH.rd a (x * z) = x * QH.rd a z + sg k • (QH.rd a x * z) := by
  induction h with
  --> ⊢ (QH.rd a) (x * 1) = x * (QH.rd a) 1 + sg 0 • ((QH.rd a) x * 1)
  | one => simp
  --> ⊢ (QH.rd a) (x * 0) = x * (QH.rd a) 0 + sg k✝ • ((QH.rd a) x * 0)
  | zero => simp
  --> a✝¹ : Hom k✝ l✝ x✝;  a✝ : Hom k✝ l✝ z✝
  --> a : (QH.rd a✝²) (x * x✝) = x * (QH.rd a✝²) x✝ + sg k✝ • ((QH.rd a✝²) x * x✝)
  --> b : (QH.rd a✝²) (x * z✝) = x * (QH.rd a✝²) z✝ + sg k✝ • ((QH.rd a✝²) x * z✝)
  --> ⊢ (QH.rd a✝²) (x * (x✝ + z✝)) = x * (QH.rd a✝²) (x✝ + z✝) + sg k✝ • ((QH.rd a✝²) x * (x✝ + z✝))
  | add _ _ a b => simp only [mul_add, map_add, a, b]; /-> ⊢ x * (QH.rd a✝²) x✝ + sg k✝ • ((QH.rd a✝²) x * x✝) + (x * (QH.rd a✝²) z✝ + sg k✝ • ((QH.rd a✝²) x * z✝)) = x * (QH.rd a✝²) x✝ + x * (QH.rd a✝²) z✝ + sg k✝ • ((QH.rd a✝²) x * x✝ + (QH.rd a✝²) x * z✝) -/ module
  --> r : ℝ;  a✝ : Hom k✝ l✝ z✝
  --> a : (QH.rd a✝¹) (x * z✝) = x * (QH.rd a✝¹) z✝ + sg k✝ • ((QH.rd a✝¹) x * z✝)
  --> ⊢ (QH.rd a✝¹) (x * r • z✝) = x * (QH.rd a✝¹) (r • z✝) + sg k✝ • ((QH.rd a✝¹) x * r • z✝)
  | smul r _ a => simp only [mul_smul_comm, map_smul, a]; /-> ⊢ r • (x * (QH.rd a✝¹) z✝ + sg k✝ • ((QH.rd a✝¹) x * z✝)) = r • (x * (QH.rd a✝¹) z✝) + sg k✝ • r • ((QH.rd a✝¹) x * z✝) -/ module
  --> b : ℕ;  h : Hom k✝ l✝ z✝;  ih : (QH.rd a) (x * z✝) = x * (QH.rd a) z✝ + sg k✝ • ((QH.rd a) x * z✝)
  --> ⊢ (QH.rd a) (x * (z✝ * ee b)) = x * (QH.rd a) (z✝ * ee b) + sg (k✝ + 1) • ((QH.rd a) x * (z✝ * ee b))
  | step b h ih => simp only [← mul_assoc, rd_ee, ih, sg_add, sg_one, add_mul, mul_sub, smul_mul_assoc, mul_ite, mul_zero]; /-> ⊢ (if b = a then x * z✝ else 0) - (x * (QH.rd a) z✝ * ee b + sg k✝ • ((QH.rd a) x * z✝ * ee b)) = (if b = a then x * z✝ else 0) - x * (QH.rd a) z✝ * ee b + (sg k✝ * -1) • ((QH.rd a) x * z✝ * ee b) -/ module
lemma Hom.comm (h : Hom k l x) (g : Hom k' l' z) : x * z = sg (k * k') • (z * x) := by
  have e (a) : x * ee a = sg k • (ee a * x) := by
    induction h with
    --> ⊢ 1 * ee a = sg 0 • (ee a * 1)
    | one => simp
    --> ⊢ 0 * ee a = sg k✝ • (ee a * 0)
    | zero => simp
    --> a✝¹ : Hom k✝ l✝ x✝;  a✝ : Hom k✝ l✝ z✝;  a : x✝ * ee a✝² = sg k✝ • (ee a✝² * x✝)
    --> b : z✝ * ee a✝² = sg k✝ • (ee a✝² * z✝)  ⊢ (x✝ + z✝) * ee a✝² = sg k✝ • (ee a✝² * (x✝ + z✝))
    | add _ _ a b => simp only [mul_add, add_mul, a, b, smul_add]
    --> r : ℝ;  a✝ : Hom k✝ l✝ z✝;  a : z✝ * ee a✝¹ = sg k✝ • (ee a✝¹ * z✝)
    --> ⊢ r • z✝ * ee a✝¹ = sg k✝ • (ee a✝¹ * r • z✝)
    | smul r _ a => rw [smul_mul_assoc, a, mul_smul_comm, smul_comm]
    --> b : ℕ;  h : Hom k✝ l✝ z✝;  ih : z✝ * ee a = sg k✝ • (ee a * z✝)
    --> ⊢ z✝ * ee b * ee a = sg (k✝ + 1) • (ee a * (z✝ * ee b))
    | step b h ih => rw [mul_assoc, ee_anti, mul_neg, ← mul_assoc, ih]; /-> ⊢ -(sg k✝ • (ee a * z✝) * ee b) = sg (k✝ + 1) • (ee a * (z✝ * ee b)) -/ simp [sg_add, mul_assoc]
  induction g with
  --> ⊢ x * 1 = sg (k * 0) • (1 * x)
  | one => simp
  --> ⊢ x * 0 = sg (k * k✝) • (0 * x)
  | zero => simp
  --> a✝¹ : Hom k✝ l✝ x✝;  a✝ : Hom k✝ l✝ z✝;  a : x * x✝ = sg (k * k✝) • (x✝ * x)
  --> b : x * z✝ = sg (k * k✝) • (z✝ * x)  ⊢ x * (x✝ + z✝) = sg (k * k✝) • ((x✝ + z✝) * x)
  | add _ _ a b => rw [mul_add, add_mul, a, b, smul_add]
  --> r : ℝ;  a✝ : Hom k✝ l✝ z✝;  a : x * z✝ = sg (k * k✝) • (z✝ * x)
  --> ⊢ x * r • z✝ = sg (k * k✝) • (r • z✝ * x)
  | smul r _ a => rw [smul_mul_assoc, mul_smul_comm, a, smul_comm]
  --> b : ℕ;  h : Hom k✝ l✝ z✝;  ih : x * z✝ = sg (k * k✝) • (z✝ * x)
  --> ⊢ x * (z✝ * ee b) = sg (k * (k✝ + 1)) • (z✝ * ee b * x)
  | step b h ih => rw [← mul_assoc, ih, smul_mul_assoc, mul_assoc, e, mul_smul_comm, smul_smul, mul_add, mul_one, sg_add, mul_assoc]
lemma Hom.scalar (h : Hom k l z) (n : k ≠ 0 ∨ l ≠ 0) : eps z = 0 := by induction h <;> simp_all
lemma Hom.const (h : Hom k l z) (n : k = 0) : z = eps z • 1 := by
  induction h with
  --> n : 0 = 0  ⊢ 1 = eps 1 • 1
  | one => simp
  --> n : k✝ = 0  ⊢ 0 = eps 0 • 1
  | zero => simp
  --> a✝¹ : Hom k✝ l✝ x✝;  a✝ : Hom k✝ l✝ z✝;  a : k✝ = 0 → x✝ = eps x✝ • 1;  b : k✝ = 0 → z✝ = eps z✝ • 1
  --> n : k✝ = 0  ⊢ x✝ + z✝ = eps (x✝ + z✝) • 1
  | add _ _ a b => rw [map_add, add_smul, ← a n, ← b n]
  --> r : ℝ;  a✝ : Hom k✝ l✝ z✝;  a : k✝ = 0 → z✝ = eps z✝ • 1;  n : k✝ = 0  ⊢ r • z✝ = eps (r • z✝) • 1
  | smul r _ a => rw [map_smul, smul_assoc, ← a n]
  --> b : ℕ;  h : Hom k✝ l✝ z✝;  a_ih✝ : k✝ = 0 → z✝ = eps z✝ • 1;  n : k✝ + 1 = 0
  --> ⊢ z✝ * ee b = eps (z✝ * ee b) • 1
  | step b h _ => simp [h.neg (by omega)]
lemma Hom.euler (h : Hom k l z) {N : ℕ} (hN : l < N) : ∑ a ∈ range N, QH.rd a z * ee a = (k : ℝ) • z := by
  induction h with
  --> hN : 0 < ↑N  ⊢ ∑ a ∈ range N, (QH.rd a) 1 * ee a = ↑0 • 1
  | one => simp
  --> hN : l✝ < ↑N  ⊢ ∑ a ∈ range N, (QH.rd a) 0 * ee a = ↑k✝ • 0
  | zero => simp
  --> a✝¹ : Hom k✝ l✝ x✝;  a✝ : Hom k✝ l✝ z✝;  a : l✝ < ↑N → ∑ a ∈ range N, (QH.rd a) x✝ * ee a = ↑k✝ • x✝
  --> b : l✝ < ↑N → ∑ a ∈ range N, (QH.rd a) z✝ * ee a = ↑k✝ • z✝;  hN : l✝ < ↑N
  --> ⊢ ∑ a ∈ range N, (QH.rd a) (x✝ + z✝) * ee a = ↑k✝ • (x✝ + z✝)
  | add _ _ a b => simp only [map_add, add_mul, sum_add_distrib, a hN, b hN, smul_add]
  --> r : ℝ;  a✝ : Hom k✝ l✝ z✝;  a : l✝ < ↑N → ∑ a ∈ range N, (QH.rd a) z✝ * ee a = ↑k✝ • z✝;  hN : l✝ < ↑N
  --> ⊢ ∑ a ∈ range N, (QH.rd a) (r • z✝) * ee a = ↑k✝ • r • z✝
  | smul r _ a => simp only [map_smul, smul_mul_assoc, ← smul_sum, a hN]; /-> ⊢ r • ↑k✝ • z✝ = ↑k✝ • r • z✝ -/ module
  | @step k l z b h ih =>
    --> b : ℕ;  ih : l < ↑N → ∑ a ∈ range N, (QH.rd a) z * ee a = ↑k • z;  hN : l + ↑b < ↑N
    --> ⊢ ∑ a ∈ range N, (QH.rd a) (z * ee b) * ee a = ↑(k + 1) • (z * ee b)
    by_cases n : l < 0
    --> n : l < 0
    · simp [h.neg (.inr n)]
    --> n : ¬l < 0
    simp only [rd_ee, sub_mul, sum_sub_distrib, ite_mul, zero_mul, sum_ite_eq, mul_assoc, ee_anti b, mul_neg, sum_neg_distrib]
    --> ⊢ (if b ∈ range N then z * ee b else 0) - -∑ x ∈ range N, (QH.rd x) z * (ee x * ee b) = ↑(k + 1) • (z * ee b)
    simp only [← mul_assoc, ← sum_mul, ih (by omega), smul_mul_assoc]; rw [if_pos (by simp; omega)]; push_cast; /-> ⊢ z * ee b - -(↑k • (z * ee b)) = (↑k + 1) • (z * ee b) -/ module
end

def mon (l : List ℕ) : Ex := (l.map ee).prod
lemma mon_onto : LinearMap.range (Finsupp.linearCombination ℝ mon) = ⊤ := by
  rw [Finsupp.range_linearCombination, Submodule.eq_top_iff']
  --> ⊢ ∀ (x : Ex), x ∈ Submodule.span ℝ (Set.range mon)
  refine Ex.ind (Submodule.subset_span ⟨[], rfl⟩) (fun _ _ => add_mem) (fun r _ => Submodule.smul_mem _ r) fun z a h => ?_
  --> z : Ex;  a : ℕ;  h : z ∈ Submodule.span ℝ (Set.range mon)
  --> ⊢ z * ee a ∈ Submodule.span ℝ (Set.range mon)
  induction h using Submodule.span_induction with
  --> x : Ex;  h : x ∈ Set.range mon  ⊢ x * ee a ∈ Submodule.span ℝ (Set.range mon)
  | mem x h => obtain ⟨l, rfl⟩ := h; /-> l : List ℕ  ⊢ mon l * ee a ∈ Submodule.span ℝ (Set.range mon) -/ exact Submodule.subset_span ⟨l ++ [a], by simp [mon]⟩
  --> ⊢ 0 * ee a ∈ Submodule.span ℝ (Set.range mon)
  | zero => simp
  --> hx✝ : x✝ ∈ Submodule.span ℝ (Set.range mon);  hy✝ : y✝ ∈ Submodule.span ℝ (Set.range mon)
  --> a : x✝ * ee a✝ ∈ Submodule.span ℝ (Set.range mon);  b : y✝ * ee a✝ ∈ Submodule.span ℝ (Set.range mon)
  --> ⊢ (x✝ + y✝) * ee a✝ ∈ Submodule.span ℝ (Set.range mon)
  | add _ _ _ _ a b => rw [add_mul]; /-> ⊢ x✝ * ee a✝ + y✝ * ee a✝ ∈ Submodule.span ℝ (Set.range mon) -/ exact add_mem a b
  --> r : ℝ;  hx✝ : x✝ ∈ Submodule.span ℝ (Set.range mon)
  --> a : x✝ * ee a✝ ∈ Submodule.span ℝ (Set.range mon)
  --> ⊢ r • x✝ * ee a✝ ∈ Submodule.span ℝ (Set.range mon)
  | smul r _ _ a => rw [smul_mul_assoc]; /-> ⊢ r • (x✝ * ee a✝) ∈ Submodule.span ℝ (Set.range mon) -/ exact Submodule.smul_mem _ r a
def sec : Ex →ₗ[ℝ] List ℕ →₀ ℝ := (LinearMap.exists_rightInverse_of_surjective _ mon_onto).choose
lemma sec_eq (z : Ex) : ∑ l ∈ (sec z).support, sec z l • mon l = z :=
  LinearMap.congr_fun (LinearMap.exists_rightInverse_of_surjective _ mon_onto).choose_spec z
def YY (y : List ℕ → List ℕ → ℝ) : Ex →ₗ[ℝ] Ex →ₗ[ℝ] ℝ :=
  (Finsupp.linearCombination ℝ fun S => Finsupp.linearCombination ℝ (y S)).compl₁₂ sec sec
variable {ν : ℝ} {y : List ℕ → List ℕ → ℝ}
lemma YY_eq (p q) : YY y p q = ∑ S ∈ (sec p).support, sec p S * ∑ T ∈ (sec q).support, sec q T * y S T := by
  simp [YY, Finsupp.linearCombination_apply, Finsupp.sum]
attribute [irreducible] YY sec
lemma bil_sums {E ι κ : Type} [AddCommGroup E] [Module ℝ E] (g : E →ₗ[ℝ] E →ₗ[ℝ] ℝ) (s : Finset ι) (t : Finset κ) (a : ι → ℝ) (b : κ → ℝ) (p : ι → E) (q : κ → E) :
    g (∑ i ∈ s, a i • p i) (∑ j ∈ t, b j • q j) = ∑ i ∈ s, a i * ∑ j ∈ t, b j * g (p i) (q j) := by
  rw [LinearMap.map_sum₂]; exact sum_congr rfl fun i _ => by rw [LinearMap.map_smul₂]; simp only [map_sum, map_smul, smul_eq_mul]
lemma YY_of (g : Ex →ₗ[ℝ] Ex →ₗ[ℝ] ℝ) (h : ∀ S T, g (mon S) (mon T) = y S T) (p q) : YY y p q = g p q := by
  simp only [YY_eq, ← h]; /-> ⊢ ∑ x ∈ (sec p).support, (sec p) x * ∑ x_1 ∈ (sec q).support, (sec q) x_1 * (g (mon x)) (mon x_1) = (g p) q -/ rw [← bil_sums, sec_eq, sec_eq]

lemma Lin.zero : Lin fun _ => 0 := by simpa using (Lin.ev [] []).mul 0
lemma Lin.sub {F G} (f : Lin F) (g : Lin G) : Lin fun y => F y - G y := by simpa [sub_eq_add_neg] using f.add (g.mul (-1))
lemma Lin.sum {ι} (s : Finset ι) {F : ι → _} (h : ∀ i, Lin (F i)) : Lin fun y => ∑ i ∈ s, F i y := by
  induction s using Finset.cons_induction with
  --> ⊢ Lin fun y => ∑ i ∈ ∅, F i y
  | empty => simpa using Lin.zero
  --> a : ι;  h✝ : a ∉ s;  ih : Lin fun y => ∑ i ∈ s, F i y  ⊢ Lin fun y => ∑ i ∈ cons a s h✝, F i y
  | cons a s _ ih => simpa only [sum_cons] using (h a).add ih
lemma Lin.yy (p q) : Lin fun y => YY y p q := by simp only [YY_eq]; /-> ⊢ Lin fun y => ∑ S ∈ (sec p).support, (sec p) S * ∑ T ∈ (sec q).support, (sec q) T * y S T -/ exact .sum _ fun _ => .mul _ (.sum _ fun _ => .mul _ (.ev _ _))
lemma Liquid.eq (h : Liquid ν y) {F G} (f : Lin F) (g : Lin G) (e : ∀ y, St 0 y → F y = G y) : F y = G y := by
  have a := h.valid _ 0 (f.sub g) fun y s => by simp [e y s]
  --> a : 0 ≤ F y - G y
  have b := h.valid _ 0 (g.sub f) fun y s => by simp [e y s]
  --> b : 0 ≤ G y - F y
  linarith

section
variable {V : Type} [NormedAddCommGroup V] [InnerProductSpace ℂ V] {M : ℕ} {c d : ℕ → V →L[ℂ] V}
def RI : V →ₗ[ℝ] V →ₗ[ℝ] ℝ := LinearMap.mk₂ ℝ (fun u v => (inner ℂ u v).re) (by simp)
  (fun r u v => by rw [← Complex.coe_smul, inner_smul_left]; simp) (by simp) fun r u v => by rw [← Complex.coe_smul, inner_smul_right]; /-> ⊢ (↑r * inner ℂ u v).re = r • (inner ℂ u v).re -/ simp
lemma RI_self (v : V) : 0 ≤ RI v v := inner_self_nonneg (𝕜 := ℂ)
lemma RI_symm (u v : V) : RI u v = RI v u := inner_re_symm (𝕜 := ℂ) _ _
lemma CAR.act (h : CAR M c d) (ψ : V) : ∃ φ : Ex →ₐ[ℝ] Module.End ℝ V, (∀ a v, φ (ee a) v = c a v) ∧ (∀ l, φ (mon l) ψ = ann c ψ l) ∧
    ∀ p q, YY (fun S T => (inner ℂ (ann c ψ S) (ann c ψ T)).re) p q = RI (φ p ψ) (φ q ψ) := by
  obtain ⟨φ, e⟩ := exists_lift (A := Module.End ℝ V) (fun a => (c a).toLinearMap.restrictScalars ℝ) fun a b => by ext v; /-> a b : ℕ;  v : V  ⊢ (↑ℝ ↑(c a) * ↑ℝ ↑(c b) + ↑ℝ ↑(c b) * ↑ℝ ↑(c a)) v = 0 v -/ simp [h.cc a b]
  --> φ : Ex →ₐ[ℝ] Module.End ℝ V;  e : ∀ (a : ℕ), φ (ee a) = ↑ℝ ↑(c a)
  have m (l) : φ (mon l) ψ = ann c ψ l := by induction l <;> simp_all [mon, ann]
  exact ⟨φ, by simp [e], m, YY_of (RI.compl₁₂ (φ.toLinearMap.flip ψ) (φ.toLinearMap.flip ψ)) fun S T => by simp [m, RI]⟩
end

lemma Liquid.symm (h : Liquid ν y) (p q) : YY y p q = YY y q p := h.eq (.yy p q) (.yy q p) (by
  --> ⊢ ∀ (y : List ℕ → List ℕ → ℝ), St 0 y → ((YY y) p) q = ((YY y) q) p
  rintro _ ⟨V, _, _, c, d, ψ, h, rfl⟩; obtain ⟨φ, -, -, e⟩ := h.act ψ; /-> V : Type;  w✝¹ : NormedAddCommGroup V;  w✝ : InnerProductSpace ℂ V;  c d : ℕ → V →L[ℂ] V;  ψ : V;  h : CAR 0 c d;  φ : Ex →ₐ[ℝ] Module.End ℝ V;  e : ∀ (p q : Ex), ((YY fun S T => (inner ℂ (ann c ψ S) (ann c ψ T)).re) p) q = (RI ((φ p) ψ)) ((φ q) ψ)  ⊢ ((YY fun S T => (inner ℂ (ann c ψ S) (ann c ψ T)).re) p) q = ((YY fun S T => (inner ℂ (ann c ψ S) (ann c ψ T)).re) q) p -/ rw [e, e, RI_symm])
lemma Liquid.pos (h : Liquid ν y) (p) : 0 ≤ YY y p p := h.valid _ 0 (.yy p p) (by
  --> ⊢ ∀ (y : List ℕ → List ℕ → ℝ), St 0 y → 0 ≤ ((YY y) p) p
  rintro _ ⟨V, _, _, c, d, ψ, h, rfl⟩; obtain ⟨φ, -, -, e⟩ := h.act ψ; rw [e]; /-> V : Type;  w✝¹ : NormedAddCommGroup V;  w✝ : InnerProductSpace ℂ V;  c d : ℕ → V →L[ℂ] V;  ψ : V;  h : CAR 0 c d;  φ : Ex →ₐ[ℝ] Module.End ℝ V;  e : ∀ (p q : Ex), ((YY fun S T => (inner ℂ (ann c ψ S) (ann c ψ T)).re) p) q = (RI ((φ p) ψ)) ((φ q) ψ)  ⊢ 0 ≤ (RI ((φ p) ψ)) ((φ p) ψ) -/ exact RI_self _)
lemma Liquid.mon (h : Liquid ν y) (S T) : YY y (mon S) (mon T) = y S T := h.eq (.yy _ _) (.ev S T) (by
  --> ⊢ ∀ (y : List ℕ → List ℕ → ℝ), St 0 y → ((YY y) (QH.mon S)) (QH.mon T) = y S T
  rintro _ ⟨V, _, _, c, d, ψ, h, rfl⟩; obtain ⟨φ, -, m, e⟩ := h.act ψ; rw [e, m, m]; /-> V : Type;  w✝¹ : NormedAddCommGroup V;  w✝ : InnerProductSpace ℂ V;  c d : ℕ → V →L[ℂ] V;  ψ : V;  h : CAR 0 c d;  φ : Ex →ₐ[ℝ] Module.End ℝ V;  m : ∀ (l : List ℕ), (φ (QH.mon l)) ψ = ann c ψ l;  e : ∀ (p q : Ex), ((YY fun S T => (inner ℂ (ann c ψ S) (ann c ψ T)).re) p) q = (RI ((φ p) ψ)) ((φ q) ψ)  ⊢ (RI (ann c ψ S)) (ann c ψ T) = (fun S T => (inner ℂ (ann c ψ S) (ann c ψ T)).re) S T -/ rfl)
lemma Liquid.less (h : Liquid ν y) (a p) : YY y (ee a * p) (ee a * p) ≤ YY y p p := sub_nonneg.1 <| h.valid _ (a + 1) ((Lin.yy _ _).sub (.yy _ _)) (by
  --> ⊢ ∀ (y : List ℕ → List ℕ → ℝ), St (a + 1) y → 0 ≤ ((YY y) p) p - ((YY y) (ee a * p)) (ee a * p)
  rintro _ ⟨V, _, _, c, d, ψ, h, rfl⟩; obtain ⟨φ, f, -, e⟩ := h.act ψ
  --> V : Type;  w✝¹ : NormedAddCommGroup V;  w✝ : InnerProductSpace ℂ V;  c d : ℕ → V →L[ℂ] V;  ψ : V
  --> h : CAR (a + 1) c d;  φ : Ex →ₐ[ℝ] Module.End ℝ V;  f : ∀ (a : ℕ) (v : V), (φ (ee a)) v = (c a) v
  --> e : ∀ (p q : Ex), ((YY fun S T => (inner ℂ (ann c ψ S) (ann c ψ T)).re) p) q = (RI ((φ p) ψ)) ((φ q) ψ)
  --> ⊢ 0 ≤ ((YY fun S T => (inner ℂ (ann c ψ S) (ann c ψ T)).re) p) p - ((YY fun S T => (inner ℂ (ann c ψ S) (ann c ψ T)).re) (ee a * p)) (ee a * p)
  simp only [e, RI, LinearMap.mk₂_apply, re_self, sub_nonneg, map_mul, Module.End.mul_apply, f]; gcongr; /-> ⊢ ‖(c a) ((φ p) ψ)‖ ≤ ‖(φ p) ψ‖ -/ exact h.norm_le (by simp) _)
lemma dv_mon (w σ l) : dv w σ (mon l) = der w σ mon l := by
  induction l with
  --> ⊢ (dv w σ) (mon []) = der w σ mon []
  | nil => simp [mon, der]
  | cons a l ih =>
    --> a : ℕ;  ih : (dv w σ) (mon l) = der w σ mon l  ⊢ (dv w σ) (mon (a :: l)) = der w σ mon (a :: l)
    have e (a l) : mon (a :: l) = LinearMap.mulLeft ℝ (ee a) (mon l) := rfl
    simp only [der, e, der_map]; /-> ⊢ (dv w σ) ((LinearMap.mulLeft ℝ (ee a)) (mon l)) = w a • (LinearMap.mulLeft ℝ (ee (σ a))) (mon l) + (LinearMap.mulLeft ℝ (ee a)) (der w σ mon l) -/ simp [dv_mul, ih, add_comm]
lemma Hom.ext {k l z} (h : Hom k l z) (f g : Ex →ₗ[ℝ] ℝ) (e : ∀ S : List ℕ, S.length = k → f (mon S) = g (mon S)) : f z = g z := by
  induction h generalizing f g with
  --> e : ∀ (S : List ℕ), ↑S.length = 0 → f (mon S) = g (mon S)  ⊢ f 1 = g 1
  | one => exact e [] rfl
  --> e : ∀ (S : List ℕ), ↑S.length = k✝ → f (mon S) = g (mon S)  ⊢ f 0 = g 0
  | zero => simp
  --> a✝¹ : Hom k✝ l✝ x✝;  a✝ : Hom k✝ l✝ z✝
  --> a : ∀ (f g : Ex →ₗ[ℝ] ℝ), (∀ (S : List ℕ), ↑S.length = k✝ → f (mon S) = g (mon S)) → f x✝ = g x✝
  --> b : ∀ (f g : Ex →ₗ[ℝ] ℝ), (∀ (S : List ℕ), ↑S.length = k✝ → f (mon S) = g (mon S)) → f z✝ = g z✝
  --> e : ∀ (S : List ℕ), ↑S.length = k✝ → f (mon S) = g (mon S)  ⊢ f (x✝ + z✝) = g (x✝ + z✝)
  | add _ _ a b => rw [map_add, map_add, a f g e, b f g e]
  --> r : ℝ;  a✝ : Hom k✝ l✝ z✝
  --> a : ∀ (f g : Ex →ₗ[ℝ] ℝ), (∀ (S : List ℕ), ↑S.length = k✝ → f (mon S) = g (mon S)) → f z✝ = g z✝
  --> e : ∀ (S : List ℕ), ↑S.length = k✝ → f (mon S) = g (mon S)  ⊢ f (r • z✝) = g (r • z✝)
  | smul r _ a => rw [map_smul, map_smul, a f g e]
  --> a : ℕ;  a✝ : Hom k✝ l✝ z✝
  --> ih : ∀ (f g : Ex →ₗ[ℝ] ℝ), (∀ (S : List ℕ), ↑S.length = k✝ → f (mon S) = g (mon S)) → f z✝ = g z✝
  --> e : ∀ (S : List ℕ), ↑S.length = k✝ + 1 → f (mon S) = g (mon S)  ⊢ f (z✝ * ee a) = g (z✝ * ee a)
  | step a _ ih => exact ih (f ∘ₗ LinearMap.mulRight ℝ (ee a)) (g ∘ₗ LinearMap.mulRight ℝ (ee a)) fun S h => by simpa [mon] using e (S ++ [a]) (by simpa)
lemma Liquid.ti (h : Liquid ν y) {k l l' p q} (hp : Hom k l p) (hq : Hom k l' q) : YY y p (Up q) = YY y (Dn p) q := by
  refine hq.ext (YY y p ∘ₗ Up) _ fun T hT => hp.ext ((YY y).flip (Up (QH.mon T))) ((YY y).flip (QH.mon T) ∘ₗ Dn) fun S hS => ?_
  --> T : List ℕ;  hT : ↑T.length = k;  S : List ℕ;  hS : ↑S.length = k
  --> ⊢ ((YY y).flip (Up (QH.mon T))) (QH.mon S) = ((YY y).flip (QH.mon T) ∘ₗ Dn) (QH.mon S)
  rw [LinearMap.comp_apply, LinearMap.flip_apply, dv_mon, dv_mon, ← der_map, ← der_map]; simp only [LinearMap.flip_apply, h.mon]
  --> ⊢ der (fun a => √(↑a + 1)) (fun x => x + 1) (fun l => y S l) T = der (fun a => √↑a) (fun x => x - 1) (fun l => y l T) S
  exact h.inv S T (by omega)

open Matrix MatrixOrder in
lemma Liquid.psd (h : Liquid ν y) {n : ℕ} {m : ℕ → ℕ → ℝ} (hm : ∀ x : ℕ → ℝ, 0 ≤ ∑ i ∈ range n, ∑ j ∈ range n, x i * m i j * x j)
    (z : ℕ → Ex) : 0 ≤ ∑ i ∈ range n, ∑ j ∈ range n, m i j * YY y (z i) (z j) := by
  have p : (Matrix.of fun i j : Fin n => YY y (z i) (z j)).PosSemidef := by
    refine .of_dotProduct_mulVec_nonneg (by ext i j; exact h.symm _ _) fun x => (h.pos (∑ i, x i • z i)).trans (le_of_eq ?_)
    --> x : Fin n → ℝ
    --> ⊢ ((YY y) (∑ i, x i • z ↑i)) (∑ i, x i • z ↑i) = star x ⬝ᵥ (of fun i j => ((YY y) (z ↑i)) (z ↑j)) *ᵥ x
    simp only [dotProduct, mulVec, map_sum, map_smul, LinearMap.sum_apply, LinearMap.smul_apply, smul_eq_mul, mul_sum, of_apply, star_trivial]
    --> ⊢ ∑ x_1, ∑ i, x x_1 * (x i * ((YY y) (z ↑i)) (z ↑x_1)) = ∑ i, ∑ i_1, x i * (((YY y) (z ↑i)) (z ↑i_1) * x i_1)
    exact sum_congr rfl fun _ _ => sum_congr rfl fun _ _ => by rw [h.symm]; /-> x✝³ : Fin n;  x✝² : x✝³ ∈ univ;  x✝¹ : Fin n;  x✝ : x✝¹ ∈ univ  ⊢ x x✝³ * (x x✝¹ * ((YY y) (z ↑x✝³)) (z ↑x✝¹)) = x x✝³ * (((YY y) (z ↑x✝³)) (z ↑x✝¹) * x x✝¹) -/ ring
  obtain ⟨E, hE⟩ := CStarAlgebra.nonneg_iff_eq_star_mul_self.1 p.nonneg
  --> E : Matrix (Fin n) (Fin n) ℝ;  hE : (of fun i j => ((YY y) (z ↑i)) (z ↑j)) = star E * E
  have e (i j : Fin n) : YY y (z i) (z j) = ∑ r, E r i * E r j := congrFun (congrFun hE i) j
  simp only [sum_range, e, mul_sum]; rw [sum_comm_cycle]
  --> ⊢ 0 ≤ ∑ z, ∑ x, ∑ y, m ↑x ↑y * (E z x * E z y)
  refine sum_nonneg fun r _ => (hm fun i => if h : i < n then E r ⟨i, h⟩ else 0).trans (le_of_eq ?_)
  --> r : Fin n;  x✝ : r ∈ univ
  --> ⊢ (∑ i ∈ range n, ∑ j ∈ range n, (if h : i < n then E r ⟨i, h⟩ else 0) * m i j * if h : j < n then E r ⟨j, h⟩ else 0) = ∑ x, ∑ y, m ↑x ↑y * (E r x * E r y)
  simp only [sum_range]; /-> ⊢ (∑ i, ∑ i_1, (if h : ↑i < n then E r ⟨↑i, h⟩ else 0) * m ↑i ↑i_1 * if h : ↑i_1 < n then E r ⟨↑i_1, h⟩ else 0) = ∑ x, ∑ y, m ↑x ↑y * (E r x * E r y) -/ exact sum_congr rfl fun _ _ => sum_congr rfl fun _ _ => by simp; /-> x✝² : x✝³ ∈ univ;  x✝ : x✝¹ ∈ univ  ⊢ E r x✝³ * m ↑x✝³ ↑x✝¹ * E r x✝¹ = m ↑x✝³ ↑x✝¹ * (E r x✝³ * E r x✝¹) -/ ring

/-- A cluster of `k` electrons with the relative angular momentum `l`, and any number of quanta in its centre of mass. -/
structure Tower (k l : ℕ) (F : ℕ → Ex) : Prop where
  hom : ∀ j : ℕ, Hom k (l + j) (F j)
  up : ∀ j : ℕ, Up (F j) = (√k * √(j + 1)) • F (j + 1)
  dn : ∀ j : ℕ, Dn (F j) = (√k * √j) • F (j - 1)
lemma tower_ee : Tower 1 0 ee := ⟨fun j => by simpa using Hom.one.step j, by simp, by simp⟩
lemma tower_one : Tower 0 0 fun j => if j = 0 then 1 else 0 :=
  ⟨fun j => by split_ifs; exacts [Hom.one.cast (by omega), .zero], fun j => by simp [apply_ite Up], fun j => by simp [apply_ite Dn]⟩
lemma Liquid.cm (h : Liquid ν y) {k l l' F G} (f : Tower k l F) (g : Tower k l' G) (i j : ℕ) (hk : k = 0 → i = 0 ∧ j = 0) :
    YY y (F i) (G j) = if i = j then YY y (F 0) (G 0) else 0 := by
  by_cases k0 : k = 0
  --> k0 : k = 0
  · simp [hk k0]
  --> k0 : ¬k = 0
  clear hk
  have key {l l' F G} (f : Tower k l F) (g : Tower k l' G) (i j : ℕ) : √(j + 1 : ℝ) * YY y (F i) (G (j + 1)) = √(i : ℝ) * YY y (F (i - 1)) (G j) := by
    simpa [f.dn, g.up, mul_assoc, k0] using h.ti (f.hom i) (g.hom j)
  have sq (a : ℕ) : √(a + 1 : ℝ) ≠ 0 := by positivity
  induction i generalizing j with
  --> ⊢ ((YY y) (F 0)) (G j) = if 0 = j then ((YY y) (F 0)) (G 0) else 0
  | zero => cases j with
    --> ⊢ ((YY y) (F 0)) (G 0) = if 0 = 0 then ((YY y) (F 0)) (G 0) else 0
    | zero => simp
    --> ⊢ ((YY y) (F 0)) (G (j + 1)) = if 0 = j + 1 then ((YY y) (F 0)) (G 0) else 0
    | succ j => simpa [sq] using key f g 0 j
  --> ih : ∀ (j : ℕ), ((YY y) (F i)) (G j) = if i = j then ((YY y) (F 0)) (G 0) else 0
  --> ⊢ ((YY y) (F (i + 1))) (G j) = if i + 1 = j then ((YY y) (F 0)) (G 0) else 0
  | succ i ih => cases j with
    --> ⊢ ((YY y) (F (i + 1))) (G 0) = if i + 1 = 0 then ((YY y) (F 0)) (G 0) else 0
    | zero => rw [h.symm]; /-> ⊢ ((YY y) (G 0)) (F (i + 1)) = if i + 1 = 0 then ((YY y) (F 0)) (G 0) else 0 -/ simpa [sq] using key g f 0 i
    --> ⊢ ((YY y) (F (i + 1))) (G (j + 1)) = if i + 1 = j + 1 then ((YY y) (F 0)) (G 0) else 0
    | succ j => apply mul_left_cancel₀ (sq j); rw [key f g, Nat.add_sub_cancel, ih]; /-> ⊢ (√↑(i + 1) * if i = j then ((YY y) (F 0)) (G 0) else 0) = √(↑j + 1) * … -/ by_cases e : i = j <;> simp [e]

section
open MvPolynomial
variable {c s : ℝ} {B : ℕ → ℕ → ℕ → ℝ} {F G : ℕ → Ex}
def Phi (F G : ℕ → Ex) : Pl 2 →ₗ[ℝ] Ex := (bas 2).constr ℝ fun a => F (a 0) * G (a 1)
lemma Phi_ma (a b) : Phi F G (ma (X 0) a * ma (X 1) b) = F a * G b := by
  rw [show ma (X 0) a * ma (X 1) b = bas 2 ![a, b] by simp [bas_eq], Phi, Module.Basis.constr_basis]; /-> ⊢ F (![a, b] 0) * G (![a, b] 1) = F a * G b -/ rfl
attribute [irreducible] Phi
/-- Two clusters with `n` relative quanta. -/
def brk (c s : ℝ) (F G : ℕ → Ex) (n j : ℕ) : Ex := Phi F G (ma (c • X 0 + s • X 1) j * ma (s • X 0 - c • X 1) n)
lemma Splitter.join (h : Splitter c s B) {a b σ N : ℕ} (hN : a + b + σ < N) :
    F a * G b = ∑ l ∈ range N, lev B a b σ l • brk c s F G (l - σ) (a + b + σ - l) := by
  rw [← Phi_ma, h.levels rfl rfl hN]; /-> ⊢ (Phi F G) (∑ l ∈ range N, lev B a b σ l • (ma (c • X 0 + s • X 1) (a + b + σ - l) * ma (s • X 0 - c • X 1) (l - σ))) = … -/ simp only [map_sum, map_smul, brk]
lemma Splitter.part (h : Splitter c s B) {j n σ N : ℕ} (hN : j + n + σ < N) :
    brk c s F G n j = ∑ x ∈ range N, lev B j n σ x • (F (j + n + σ - x) * G (x - σ)) := by
  rw [brk, h.levels (U := X 0) (V := X 1) (by linear_combination (norm := module) -h.unit • (X 0 : Pl 2))
    (by linear_combination (norm := module) -h.unit • (X 1 : Pl 2)) hN]
  --> ⊢ (Phi F G) (∑ l ∈ range N, lev B j n σ l • (ma (X 0) (j + n + σ - l) * ma (X 1) (l - σ))) = …
  simp only [map_sum, map_smul, Phi_ma]
lemma Tower.brk {p r l l' : ℕ} (f : Tower p l F) (g : Tower r l' G) (h : Splitter c s B) (hc : √p = √(p + r : ℕ) * c) (hs : √r = √(p + r : ℕ) * s) (n) :
    Tower (p + r) (l + l' + n) (brk c s F G n) := by
  refine ⟨fun j => ?_, fun j => ?_, fun j => ?_⟩
  --> j : ℕ  ⊢ Hom (↑(p + r)) (↑(l + l' + n) + ↑j) (QH.brk c s F G n j)
  · rw [h.part (σ := 0) (Nat.lt_succ_self _)]; /-> ⊢ Hom (↑(p + r)) (↑(l + l' + n) + ↑j) (∑ x ∈ range (j + n + 0).succ, lev B j n 0 x • (F (j + n + 0 - x) * G (x - 0))) -/ exact .sum fun x _ => .smul _ (((f.hom _).mul (g.hom _)).cast (by omega))
  --> j : ℕ  ⊢ Up (QH.brk c s F G n j) = (√↑(p + r) * √(↑j + 1)) • QH.brk c s F G n (j + 1)
  · have : Up ∘ₗ Phi F G = √(p + r : ℕ) • Phi F G ∘ₗ LinearMap.mulLeft ℝ (c • X 0 + s • X 1 : Pl 2) := (bas 2).ext fun a => by
      --> a : Fin 2 → ℕ
      --> ⊢ (Up ∘ₗ Phi F G) ((bas 2) a) = (√↑(p + r) • Phi F G ∘ₗ LinearMap.mulLeft ℝ (c • X 0 + s • X 1)) ((bas 2) a)
      simp only [bas_eq, Fin.prod_univ_two, LinearMap.comp_apply, LinearMap.smul_apply, LinearMap.mulLeft_apply, add_mul, smul_mul_assoc]
      --> ⊢ Up ((Phi F G) (ma (X 0) (a 0) * ma (X 1) (a 1))) = √↑(p + r) • (Phi F G) (c • (X 0 * (ma (X 0) (a 0) * ma (X 1) (a 1))) + s • (X 1 * (ma (X 0) (a 0) * ma (X 1) (a 1))))
      rw [← mul_assoc, mul_left_comm (X 1)]
      --> ⊢ … = √↑(p + r) • (Phi F G) (c • (X 0 * ma (X 0) (a 0) * ma (X 1) (a 1)) + s • (ma (X 0) (a 0) * (X 1 * ma (X 1) (a 1))))
      simp only [mul_ma, smul_mul_assoc, mul_smul_comm, map_add, map_smul, Phi_ma, dv_mul, f.up, g.up, hc, hs]; /-> ⊢ (√↑(p + r) * s * √(↑(a 1) + 1)) • (F (a 0) * G (a 1 + 1)) + (√↑(p + r) * c * √(↑(a 0) + 1)) • (F (a 0 + 1) * G (a 1)) = √↑(p + r) • (c • √(↑(a 0) + 1) • (F (a 0 + 1) * G (a 1)) + s • √(↑(a 1) + 1) • (F (a 0) * G (a 1 + 1))) -/ module
    refine (LinearMap.congr_fun this _).trans ?_
    --> ⊢ (√↑(p + r) • Phi F G ∘ₗ LinearMap.mulLeft ℝ (c • X 0 + s • X 1)) (ma (c • X 0 + s • X 1) j * ma (s • X 0 - c • X 1) n) = …
    simp only [LinearMap.comp_apply, LinearMap.smul_apply, LinearMap.mulLeft_apply, ← mul_assoc, mul_ma, smul_mul_assoc, map_smul, QH.brk, smul_smul]
  --> j : ℕ  ⊢ Dn (QH.brk c s F G n j) = (√↑(p + r) * √↑j) • QH.brk c s F G n (j - 1)
  · let D : Derivation ℝ (Pl 2) (Pl 2) := mkDerivation ℝ ![c • 1, s • 1]
    have d0 : D (X 0) = c • 1 := mkDerivation_X _ _ _
    have d1 : D (X 1) = s • 1 := mkDerivation_X _ _ _
    clear_value D
    have : Dn ∘ₗ Phi F G = √(p + r : ℕ) • Phi F G ∘ₗ D.toLinearMap := (bas 2).ext fun a => by
      --> a : Fin 2 → ℕ  ⊢ (Dn ∘ₗ Phi F G) ((bas 2) a) = (√↑(p + r) • Phi F G ∘ₗ ↑D) ((bas 2) a)
      simp only [bas_eq, Fin.prod_univ_two, LinearMap.comp_apply, LinearMap.smul_apply, Derivation.coeFn_coe, Derivation.leibniz, DD_ma, d0, d1, smul_eq_mul,
        mul_smul_comm, mul_one, mul_comm (ma (X 1 : Pl 2) _) (ma (X 0) _), map_add, map_smul, Phi_ma, dv_mul, f.dn, g.dn, hc, hs, smul_mul_assoc]; /-> ⊢ (√↑(p + r) * s * √↑(a 1)) • (F (a 0) * G (a 1 - 1)) + (√↑(p + r) * c * √↑(a 0)) • (F (a 0 - 1) * G (a 1)) = √↑(p + r) • (s • √↑(a 1) • (F (a 0) * G (a 1 - 1)) + c • √↑(a 0) • (F (a 0 - 1) * G (a 1))) -/ module
    refine (LinearMap.congr_fun this _).trans ?_
    --> ⊢ (√↑(p + r) • Phi F G ∘ₗ ↑D) (ma (c • X 0 + s • X 1) j * ma (s • X 0 - c • X 1) n) = …
    have u : D (c • X 0 + s • X 1) = 1 := by simp only [map_add, Derivation.map_smul, d0, d1, smul_smul, ← add_smul, h.unit, one_smul]
    have v : D (s • X 0 - c • X 1) = 0 := by simp only [map_sub, Derivation.map_smul, d0, d1]; /-> ⊢ s • c • 1 - c • s • 1 = 0 -/ module
    simp only [LinearMap.comp_apply, LinearMap.smul_apply, Derivation.coeFn_coe, Derivation.leibniz, DD_ma, u, v, mul_zero, smul_zero, zero_add, mul_one, smul_eq_mul]
    --> ⊢ √↑(p + r) • (Phi F G) (ma (s • X 0 - c • X 1) n * √↑j • ma (c • X 0 + s • X 1) (j - 1)) = …
    rw [mul_comm, smul_mul_assoc, map_smul, smul_smul, QH.brk]
end
attribute [irreducible] brk

end QH
end

/-! Wick's theorem, and the coordinates of a state whose centre of mass is at rest. -/
noncomputable section
open Finset Real TensorProduct
namespace QH
variable {ν : ℝ} {y : List ℕ → List ℕ → ℝ}

/-- `α ⊗ u` removes `u` and then creates `α`. -/
abbrev Op := Ex ⊗[ℝ] Ex
lemma exists_GG (y : List ℕ → List ℕ → ℝ) : ∃ G : Op →ₗ[ℝ] Op →ₗ[ℝ] ℝ, ∀ a u b v, G (a ⊗ₜ u) (b ⊗ₜ v) = YY y (b * u) (a * v) :=
  ⟨TensorProduct.curry (TensorProduct.lift (YY y) ∘ₗ TensorProduct.map (TensorProduct.lift (LinearMap.mul ℝ Ex).flip) (TensorProduct.lift (LinearMap.mul ℝ Ex)) ∘ₗ
    (tensorTensorTensorComm ℝ Ex Ex Ex Ex).toLinearMap) ∘ₗ (TensorProduct.comm ℝ Ex Ex).toLinearMap, by simp⟩
def ro (k : ℕ) : Op →ₗ[ℝ] Op := (rd k).rTensor Ex
@[simp] lemma ro_tmul (k a u) : ro k (a ⊗ₜ u) = rd k a ⊗ₜ u := rfl
attribute [irreducible] ro
/-- The expectation of a product, with all contractions of the orbitals below `m`. -/
def WW (y : List ℕ → List ℕ → ℝ) : ℕ → ℤ → ℤ → Op →ₗ[ℝ] Op →ₗ[ℝ] ℝ
  | 0, p, q => sg (p * q) • (exists_GG y).choose
  | m + 1, p, q => WW y m p q + (WW y m (p - 1) (q - 1)).compl₁₂ (ro m) (ro m)
lemma WW_zero (p q a u b v) : WW y 0 p q (a ⊗ₜ u) (b ⊗ₜ v) = sg (p * q) * YY y (b * u) (a * v) := by rw [← (exists_GG y).choose_spec]; /-> ⊢ ((WW y 0 p q) (a ⊗ₜ[ℝ] u)) (b ⊗ₜ[ℝ] v) = sg (p * q) * (⋯.choose (a ⊗ₜ[ℝ] u)) (b ⊗ₜ[ℝ] v) -/ rfl
lemma WW_succ (m p q s t) : WW y (m + 1) p q s t = WW y m p q s t + WW y m (p - 1) (q - 1) (ro m s) (ro m t) := rfl
attribute [irreducible] WW
lemma WW_step (m p q x a u b v) : WW y m (p + 1) q ((a * ee x) ⊗ₜ u) (b ⊗ₜ v) =
    sg q * WW y m p q (a ⊗ₜ u) (b ⊗ₜ (ee x * v)) + if x < m then WW y m p (q - 1) (a ⊗ₜ u) (rd x b ⊗ₜ v) else 0 := by
  induction m generalizing p q a b with
  --> ⊢ ((WW y 0 (p + 1) q) ((a * ee x) ⊗ₜ[ℝ] u)) (b ⊗ₜ[ℝ] v) = sg q * ((WW y 0 p q) (a ⊗ₜ[ℝ] u)) (b ⊗ₜ[ℝ] (ee x * v)) + if x < 0 then ((WW y 0 p (q - 1)) (a ⊗ₜ[ℝ] u)) ((rd x) b ⊗ₜ[ℝ] v) else 0
  | zero => simp [WW_zero, add_mul, sg_add, mul_assoc]; /-> ⊢ sg (p * q) * (sg q * ((YY y) (b * u)) (a * (ee x * v))) = sg q * (sg (p * q) * ((YY y) (b * u)) (a * (ee x * v))) -/ ring
  | succ m ih =>
    --> ih : ∀ (p q : ℤ) (a b : Ex), ((WW y m (p + 1) q) ((a * ee x) ⊗ₜ[ℝ] u)) (b ⊗ₜ[ℝ] v) = sg q * ((WW y m p q) (a ⊗ₜ[ℝ] u)) (b ⊗ₜ[ℝ] (ee x * v)) + if x < m then ((WW y m p (q - 1)) (a ⊗ₜ[ℝ] u)) ((rd x) b ⊗ₜ[ℝ] v) else 0
    --> ⊢ ((WW y (m + 1) (p + 1) q) ((a * ee x) ⊗ₜ[ℝ] u)) (b ⊗ₜ[ℝ] v) = sg q * ((WW y (m + 1) p q) (a ⊗ₜ[ℝ] u)) (b ⊗ₜ[ℝ] (ee x * v)) + if x < m + 1 then ((WW y (m + 1) p (q - 1)) (a ⊗ₜ[ℝ] u)) ((rd x) b ⊗ₜ[ℝ] v) else 0
    have e := ih (p - 1) (q - 1) (rd m a) (rd m b); rw [sub_add_cancel] at e
    --> e : ((WW y m p (q - 1)) (((rd m) a * ee x) ⊗ₜ[ℝ] u)) ((rd m) b ⊗ₜ[ℝ] v) = sg (q - 1) * ((WW y m (p - 1) (q - 1)) ((rd m) a ⊗ₜ[ℝ] u)) ((rd m) b ⊗ₜ[ℝ] (ee x * v)) + if x < m then ((WW y m (p - 1) (q - 1 - 1)) ((rd m) a ⊗ₜ[ℝ] u)) ((rd x) ((rd m) b) ⊗ₜ[ℝ] v) else 0
    simp only [WW_succ, ro_tmul, rd_ee, sub_tmul, map_sub, LinearMap.sub_apply, add_sub_cancel_right, ih, e, sg_sub, sg_one]
    rcases lt_trichotomy x m with h | rfl | h
    --> h : x < m  ⊢ (long)
    · simp [h, h.ne, h.le, rd_rd m x, neg_tmul]; ring
    --> ih : ∀ (p q : ℤ) (a b : Ex), ((WW y x (p + 1) q) ((a * ee x) ⊗ₜ[ℝ] u)) (b ⊗ₜ[ℝ] v) = sg q * ((WW y x p q) (a ⊗ₜ[ℝ] u)) (b ⊗ₜ[ℝ] (ee x * v)) + if x < x then ((WW y x p (q - 1)) (a ⊗ₜ[ℝ] u)) ((rd x) b ⊗ₜ[ℝ] v) else 0
    --> e : ((WW y x p (q - 1)) (((rd x) a * ee x) ⊗ₜ[ℝ] u)) ((rd x) b ⊗ₜ[ℝ] v) = sg (q - 1) * ((WW y x (p - 1) (q - 1)) ((rd x) a ⊗ₜ[ℝ] u)) ((rd x) b ⊗ₜ[ℝ] (ee x * v)) + if x < x then ((WW y x (p - 1) (q - 1 - 1)) ((rd x) a ⊗ₜ[ℝ] u)) ((rd x) ((rd x) b) ⊗ₜ[ℝ] v) else 0
    --> ⊢ (long)
    · simp [rd_self]; /-> ⊢ sg q * ((WW y x p q) (a ⊗ₜ[ℝ] u)) (b ⊗ₜ[ℝ] (ee x * v)) + (((WW y x p (q - 1)) (a ⊗ₜ[ℝ] u)) ((rd x) b ⊗ₜ[ℝ] v) + sg q * ((WW y x (p - 1) (q - 1)) ((rd x) a ⊗ₜ[ℝ] u)) ((rd x) b ⊗ₜ[ℝ] (ee x * v))) = sg q * (((WW y x p q) (a ⊗ₜ[ℝ] u)) (b ⊗ₜ[ℝ] (ee x * v)) + ((WW y x (p - 1) (q - 1)) ((rd x) a ⊗ₜ[ℝ] u)) ((rd x) b ⊗ₜ[ℝ] (ee x * v))) + ((WW y x p (q - 1)) (a ⊗ₜ[ℝ] u)) ((rd x) b ⊗ₜ[ℝ] v) -/ ring
    --> h : m < x  ⊢ (long)
    · simp [h.ne', h.not_gt, h.not_ge]; /-> ⊢ sg q * ((WW y m p q) (a ⊗ₜ[ℝ] u)) (b ⊗ₜ[ℝ] (ee x * v)) + sg q * ((WW y m (p - 1) (q - 1)) ((rd m) a ⊗ₜ[ℝ] u)) ((rd m) b ⊗ₜ[ℝ] (ee x * v)) = sg q * (((WW y m p q) (a ⊗ₜ[ℝ] u)) (b ⊗ₜ[ℝ] (ee x * v)) + ((WW y m (p - 1) (q - 1)) ((rd m) a ⊗ₜ[ℝ] u)) ((rd m) b ⊗ₜ[ℝ] (ee x * v))) -/ ring
lemma Lin.ww (m p q s t) : Lin fun y => WW y m p q s t := by
  induction m generalizing p q s t with
  --> ih : ∀ (p q : ℤ) (s t : Op), Lin fun y => ((WW y m p q) s) t  ⊢ Lin fun y => ((WW y (m + 1) p q) s) t
  | succ m ih => simp only [WW_succ]; /-> ⊢ Lin fun y => ((WW y m p q) s) t + ((WW y m (p - 1) (q - 1)) ((ro m) s)) ((ro m) t) -/ exact (ih _ _ _ _).add (ih _ _ _ _)
  | zero =>
    --> ⊢ Lin fun y => ((WW y 0 p q) s) t
    induction s using TensorProduct.induction_on with
    --> ⊢ Lin fun y => ((WW y 0 p q) 0) t
    | zero => simpa using Lin.zero
    --> x✝ y✝ : Ex ⊗[ℝ] Ex;  a : Lin fun y => ((WW y 0 p q) x✝) t;  b : Lin fun y => ((WW y 0 p q) y✝) t
    --> ⊢ Lin fun y => ((WW y 0 p q) (x✝ + y✝)) t
    | add _ _ a b => simpa using a.add b
    --> a u : Ex  ⊢ Lin fun y => ((WW y 0 p q) (a ⊗ₜ[ℝ] u)) t
    | tmul a u => induction t using TensorProduct.induction_on with
      --> ⊢ Lin fun y => ((WW y 0 p q) (a ⊗ₜ[ℝ] u)) 0
      | zero => simpa using Lin.zero
      --> x✝ y✝ : Ex ⊗[ℝ] Ex;  a : Lin fun y => ((WW y 0 p q) (a✝ ⊗ₜ[ℝ] u)) x✝
      --> b : Lin fun y => ((WW y 0 p q) (a✝ ⊗ₜ[ℝ] u)) y✝  ⊢ Lin fun y => ((WW y 0 p q) (a✝ ⊗ₜ[ℝ] u)) (x✝ + y✝)
      | add _ _ a b => simpa using a.add b
      --> b v : Ex  ⊢ Lin fun y => ((WW y 0 p q) (a ⊗ₜ[ℝ] u)) (b ⊗ₜ[ℝ] v)
      | tmul b v => simp only [WW_zero]; /-> ⊢ Lin fun y => sg (p * q) * ((YY y) (b * u)) (a * v) -/ exact .mul _ (.yy _ _)

def Makes (M : ℕ) (p : ℤ) : AddSubmonoid Op := AddSubmonoid.closure {t | ∃ a u l, Hom p l a ∧ l < M ∧ t = a ⊗ₜ u}
def QQ (y : List ℕ → List ℕ → ℝ) (m : ℕ) (O : ℕ → Op) : ℝ := ∑ p ∈ range 5, ∑ q ∈ range 5, WW y m p q (O p) (O q)
theorem Liquid.wick (h : Liquid ν y) {M : ℕ} {O : ℕ → Op} (hO : ∀ p : ℕ, O p ∈ Makes M p) : 0 ≤ QQ y M O := by
  refine h.valid (QQ · M O) M (.sum _ fun _ => .sum _ fun _ => .ww _ _ _ _ _) ?_
  --> ⊢ ∀ (y : List ℕ → List ℕ → ℝ), St M y → 0 ≤ QQ y M O
  clear h; rintro y ⟨V, _, _, c, d, ψ, h, hy⟩
  --> V : Type;  w✝¹ : NormedAddCommGroup V;  w✝ : InnerProductSpace ℂ V;  c d : ℕ → V →L[ℂ] V;  ψ : V
  --> h : CAR M c d;  hy : y = fun S T => (inner ℂ (ann c ψ S) (ann c ψ T)).re
  obtain ⟨φ, fe, -, e⟩ := h.act ψ; rw [← hy] at e; clear hy
  --> φ : Ex →ₐ[ℝ] Module.End ℝ V;  fe : ∀ (a : ℕ) (v : V), (φ (ee a)) v = (c a) v
  --> e : ∀ (p q : Ex), ((YY y) p) q = (RI ((φ p) ψ)) ((φ q) ψ)
  have adj (a u v) : RI (d a u) v = RI u (c a v) := congrArg Complex.re (h.adj a u v)
  have com {q l b} (hb : Hom q l b) (hl : l < M) {x} (hx : x < M) (z) : φ b (d x z) = φ (rd x b) z + sg q • d x (φ b z) := by
    induction hb generalizing z with
    --> hl : 0 < ↑M  ⊢ (φ 1) ((d x) z) = (φ ((rd x) 1)) z + sg 0 • (d x) ((φ 1) z)
    | one => simp
    --> hl : l✝ < ↑M  ⊢ (φ 0) ((d x) z) = (φ ((rd x) 0)) z + sg k✝ • (d x) ((φ 0) z)
    | zero => simp
    --> a✝¹ : Hom k✝ l✝ x✝;  a✝ : Hom k✝ l✝ z✝
    --> a : l✝ < ↑M → ∀ (z : V), (φ x✝) ((d x) z) = (φ ((rd x) x✝)) z + sg k✝ • (d x) ((φ x✝) z)
    --> b : l✝ < ↑M → ∀ (z : V), (φ z✝) ((d x) z) = (φ ((rd x) z✝)) z + sg k✝ • (d x) ((φ z✝) z)
    --> hl : l✝ < ↑M  ⊢ (φ (x✝ + z✝)) ((d x) z) = (φ ((rd x) (x✝ + z✝))) z + sg k✝ • (d x) ((φ (x✝ + z✝)) z)
    | add _ _ a b => simp only [map_add, LinearMap.add_apply, a hl, b hl]; /-> ⊢ (φ ((rd x) x✝)) z + sg k✝ • (d x) ((φ x✝) z) + ((φ ((rd x) z✝)) z + sg k✝ • (d x) ((φ z✝) z)) = (φ ((rd x) x✝)) z + (φ ((rd x) z✝)) z + sg k✝ • ((d x) ((φ x✝) z) + (d x) ((φ z✝) z)) -/ module
    --> r : ℝ;  a✝ : Hom k✝ l✝ z✝
    --> a : l✝ < ↑M → ∀ (z : V), (φ z✝) ((d x) z) = (φ ((rd x) z✝)) z + sg k✝ • (d x) ((φ z✝) z)
    --> hl : l✝ < ↑M  ⊢ (φ (r • z✝)) ((d x) z) = (φ ((rd x) (r • z✝))) z + sg k✝ • (d x) ((φ (r • z✝)) z)
    | smul r _ a => simp only [map_smul, LinearMap.smul_apply, a hl, ContinuousLinearMap.map_smul_of_tower]; /-> ⊢ r • ((φ ((rd x) z✝)) z + sg k✝ • (d x) ((φ z✝) z)) = r • (φ ((rd x) z✝)) z + sg k✝ • r • (d x) ((φ z✝) z) -/ module
    | @step k l b a hb ih =>
      --> k : ℤ;  a : ℕ;  hb : Hom k l b
      --> ih : l < ↑M → ∀ (z : V), (φ b) ((d x) z) = (φ ((rd x) b)) z + sg k • (d x) ((φ b) z)
      --> hl : l + ↑a < ↑M
      --> ⊢ (φ (b * ee a)) ((d x) z) = (φ ((rd x) (b * ee a))) z + sg (k + 1) • (d x) ((φ (b * ee a)) z)
      by_cases n : l < 0
      --> n : l < 0
      · simp [hb.neg (.inr n)]
      --> n : ¬l < 0
      simp only [rd_ee, map_mul, Module.End.mul_apply, fe, h.cd a (by omega) x hx, map_sub, LinearMap.sub_apply, ih (by omega), sg_add, sg_one]
      --> ⊢ (φ b) (if a = x then z else 0) - ((φ ((rd x) b)) ((c a) z) + sg k • (d x) ((φ b) ((c a) z))) = (φ (if a = x then b else 0)) z - (φ ((rd x) b)) ((c a) z) + (sg k * -1) • (d x) ((φ b) ((c a) z))
      split_ifs <;> (try simp only [map_zero, LinearMap.zero_apply]) <;> module
  let Rep (p : ℤ) (t : Op) (X : V) := ∀ q l b v, Hom q l b → l < M → RI (φ v ψ) (φ b X) = WW y M p q t (b ⊗ₜ v)
  have r0 (p) : Rep p 0 0 := by simp [Rep]
  have ra {p s t X Z} (a : Rep p s X) (b : Rep p t Z) : Rep p (s + t) (X + Z) := fun q l x v h k => by
    --> p : ℤ;  s t : Op;  X Z : V;  a : Rep p s X;  b : Rep p t Z;  q l : ℤ;  x v : Ex;  h : Hom q l x
    --> k : l < ↑M  ⊢ (RI ((φ v) ψ)) ((φ x) (X + Z)) = ((WW y M p q) (s + t)) (x ⊗ₜ[ℝ] v)
    simp only [map_add, LinearMap.add_apply, a q l x v h k, b q l x v h k]
  have one {p l a} (ha : Hom p l a) (hl : l < M) (u) : ∃ X, Rep p (a ⊗ₜ u) X ∧ ∀ z, RI X z = RI (φ u ψ) (φ a z) := by
    induction ha with
    | one =>
      --> hl : 0 < ↑M  ⊢ ∃ X, Rep 0 (1 ⊗ₜ[ℝ] u) X ∧ ∀ (z : V), (RI X) z = (RI ((φ u) ψ)) ((φ 1) z)
      have this (m q b v) : WW y m 0 q (1 ⊗ₜ u) (b ⊗ₜ v) = YY y (b * u) v := by induction m with | zero => simp [WW_zero] | succ m ih => simp [WW_succ, ih]
      exact ⟨φ u ψ, fun q l b v _ _ => by rw [this, e, RI_symm]; simp, by simp⟩
    --> hl : l✝ < ↑M  ⊢ ∃ X, Rep k✝ (0 ⊗ₜ[ℝ] u) X ∧ ∀ (z : V), (RI X) z = (RI ((φ u) ψ)) ((φ 0) z)
    | zero => exact ⟨0, by simpa using r0 _, by simp⟩
    | add _ _ a b =>
      --> a✝¹ : Hom k✝ l✝ x✝;  a✝ : Hom k✝ l✝ z✝
      --> a : l✝ < ↑M → ∃ X, Rep k✝ (x✝ ⊗ₜ[ℝ] u) X ∧ ∀ (z : V), (RI X) z = (RI ((φ u) ψ)) ((φ x✝) z)
      --> b : l✝ < ↑M → ∃ X, Rep k✝ (z✝ ⊗ₜ[ℝ] u) X ∧ ∀ (z : V), (RI X) z = (RI ((φ u) ψ)) ((φ z✝) z)
      --> hl : l✝ < ↑M
      --> ⊢ ∃ X, Rep k✝ ((x✝ + z✝) ⊗ₜ[ℝ] u) X ∧ ∀ (z : V), (RI X) z = (RI ((φ u) ψ)) ((φ (x✝ + z✝)) z)
      obtain ⟨X, a, a'⟩ := a hl; obtain ⟨Z, b, b'⟩ := b hl
      --> X : V;  a : Rep k✝ (x✝ ⊗ₜ[ℝ] u) X;  a' : ∀ (z : V), (RI X) z = (RI ((φ u) ψ)) ((φ x✝) z);  Z : V
      --> b : Rep k✝ (z✝ ⊗ₜ[ℝ] u) Z;  b' : ∀ (z : V), (RI Z) z = (RI ((φ u) ψ)) ((φ z✝) z)
      exact ⟨X + Z, by rw [add_tmul]; exact ra a b, by simp [a', b']⟩
    | smul r _ a =>
      --> r : ℝ;  a✝ : Hom k✝ l✝ z✝
      --> a : l✝ < ↑M → ∃ X, Rep k✝ (z✝ ⊗ₜ[ℝ] u) X ∧ ∀ (z : V), (RI X) z = (RI ((φ u) ψ)) ((φ z✝) z)
      --> hl : l✝ < ↑M
      --> ⊢ ∃ X, Rep k✝ ((r • z✝) ⊗ₜ[ℝ] u) X ∧ ∀ (z : V), (RI X) z = (RI ((φ u) ψ)) ((φ (r • z✝)) z)
      obtain ⟨X, a, a'⟩ := a hl
      --> X : V;  a : Rep k✝ (z✝ ⊗ₜ[ℝ] u) X;  a' : ∀ (z : V), (RI X) z = (RI ((φ u) ψ)) ((φ z✝) z)
      exact ⟨r • X, fun q l x v h k => by simp only [← smul_tmul', map_smul, LinearMap.smul_apply, a q l x v h k], by simp [a']⟩
    | @step k l a x ha ih =>
      --> k : ℤ;  x : ℕ;  ha : Hom k l a
      --> ih : l < ↑M → ∃ X, Rep k (a ⊗ₜ[ℝ] u) X ∧ ∀ (z : V), (RI X) z = (RI ((φ u) ψ)) ((φ a) z)
      --> hl : l + ↑x < ↑M
      --> ⊢ ∃ X, Rep (k + 1) ((a * ee x) ⊗ₜ[ℝ] u) X ∧ ∀ (z : V), (RI X) z = (RI ((φ u) ψ)) ((φ (a * ee x)) z)
      by_cases n : l < 0
      --> n : l < 0
      · exact ⟨0, by simpa [ha.neg (.inr n)] using r0 _, by simp [ha.neg (.inr n)]⟩
      --> n : ¬l < 0
      obtain ⟨X, r, r'⟩ := ih (by omega)
      --> X : V;  r : Rep k (a ⊗ₜ[ℝ] u) X;  r' : ∀ (z : V), (RI X) z = (RI ((φ u) ψ)) ((φ a) z)
      have hx : x < M := by omega
      refine ⟨d x X, fun q l b v hb hl => ?_, by simp [adj, r', fe]⟩
      --> ha : Hom k l✝ a
      --> ih : l✝ < ↑M → ∃ X, Rep k (a ⊗ₜ[ℝ] u) X ∧ ∀ (z : V), (RI X) z = (RI ((φ u) ψ)) ((φ a) z)
      --> hl✝ : l✝ + ↑x < ↑M;  n : ¬l✝ < 0;  q : ℤ;  b v : Ex;  hb : Hom q l b;  hl : l < ↑M
      --> ⊢ (RI ((φ v) ψ)) ((φ b) ((d x) X)) = ((WW y M (k + 1) q) ((a * ee x) ⊗ₜ[ℝ] u)) (b ⊗ₜ[ℝ] v)
      rw [WW_step, if_pos hx, ← r _ _ _ _ hb hl, ← r _ _ _ _ (hb.rd x) (by omega), com hb hl hx, map_add, map_smul, RI_symm _ (d _ _), adj, RI_symm (φ b X)]
      --> ⊢ (RI ((φ v) ψ)) ((φ ((rd x) b)) X) + sg q • (RI ((c x) ((φ v) ψ))) ((φ b) X) = sg q * (RI ((φ (ee x * v)) ψ)) ((φ b) X) + (RI ((φ v) ψ)) ((φ ((rd x) b)) X)
      simp [fe, add_comm]
  have all {p t} (ht : t ∈ Makes M p) : ∃ X, Rep p t X ∧ ∀ q s Z, Rep q s Z → RI X Z = WW y M q p s t := by
    induction ht using AddSubmonoid.closure_induction with
    | mem t ht =>
      --> ht : t ∈ {t | ∃ a u l, Hom p l a ∧ l < ↑M ∧ t = a ⊗ₜ[ℝ] u}
      obtain ⟨a, u, l, ha, hl, rfl⟩ := ht; obtain ⟨X, r, r'⟩ := one ha hl u
      --> a u : Ex;  l : ℤ;  ha : Hom p l a;  hl : l < ↑M;  X : V;  r : Rep p (a ⊗ₜ[ℝ] u) X
      --> r' : ∀ (z : V), (RI X) z = (RI ((φ u) ψ)) ((φ a) z)
      --> ⊢ ∃ X, Rep p (a ⊗ₜ[ℝ] u) X ∧ ∀ (q : ℤ) (s : Op) (Z : V), Rep q s Z → (RI X) Z = ((WW y M q p) s) (a ⊗ₜ[ℝ] u)
      exact ⟨X, r, fun q s Z k => (r' Z).trans (k _ _ _ _ ha hl)⟩
    --> ⊢ ∃ X, Rep p 0 X ∧ ∀ (q : ℤ) (s : Op) (Z : V), Rep q s Z → (RI X) Z = ((WW y M q p) s) 0
    | zero => exact ⟨0, r0 _, by simp⟩
    | add _ _ _ _ a b =>
      --> hx✝ : x✝ ∈ AddSubmonoid.closure {t | ∃ a u l, Hom p l a ∧ l < ↑M ∧ t = a ⊗ₜ[ℝ] u}
      --> hy✝ : y✝ ∈ AddSubmonoid.closure {t | ∃ a u l, Hom p l a ∧ l < ↑M ∧ t = a ⊗ₜ[ℝ] u}
      --> a : ∃ X, Rep p x✝ X ∧ ∀ (q : ℤ) (s : Op) (Z : V), Rep q s Z → (RI X) Z = ((WW y M q p) s) x✝
      --> b : ∃ X, Rep p y✝ X ∧ ∀ (q : ℤ) (s : Op) (Z : V), Rep q s Z → (RI X) Z = ((WW y M q p) s) y✝
      --> ⊢ ∃ X, Rep p (x✝ + y✝) X ∧ ∀ (q : ℤ) (s : Op) (Z : V), Rep q s Z → (RI X) Z = ((WW y M q p) s) (x✝ + y✝)
      obtain ⟨X, a, a'⟩ := a; obtain ⟨Z, b, b'⟩ := b
      --> X : V;  a : Rep p x✝ X;  a' : ∀ (q : ℤ) (s : Op) (Z : V), Rep q s Z → (RI X) Z = ((WW y M q p) s) x✝
      --> Z : V;  b : Rep p y✝ Z
      --> b' : ∀ (q : ℤ) (s : Op) (Z_1 : V), Rep q s Z_1 → (RI Z) Z_1 = ((WW y M q p) s) y✝
      exact ⟨X + Z, ra a b, fun q s W k => by simp [a' q s W k, b' q s W k]⟩
  choose X r k using fun p => all (hO p)
  --> X : ℕ → V;  r : ∀ (p : ℕ), Rep (↑p) (O p) (X p)
  --> k : ∀ (p : ℕ) (q : ℤ) (s : Op) (Z : V), Rep q s Z → (RI (X p)) Z = ((WW y M q ↑p) s) (O p)
  simpa only [map_sum, LinearMap.sum_apply, k _ _ _ _ (r _), QQ] using RI_self (∑ p ∈ range 5, X p)

lemma QQ_eq (m : ℕ) {O : ℕ → Op} (h0 : ∀ k, ro k (O 0) = 0) (h5 : O 5 = 0) :
    QQ y m O = QQ y 0 O + ∑ k ∈ range m, QQ y k fun p => ro k (O (p + 1)) := by
  induction m with
  --> ⊢ QQ y 0 O = QQ y 0 O + ∑ k ∈ range 0, QQ y k fun p => (ro k) (O (p + 1))
  | zero => simp
  | succ m ih =>
    --> ih : QQ y m O = QQ y 0 O + ∑ k ∈ range m, QQ y k fun p => (ro k) (O (p + 1))
    --> ⊢ QQ y (m + 1) O = QQ y 0 O + ∑ k ∈ range (m + 1), QQ y k fun p => (ro k) (O (p + 1))
    have sh {f : ℕ → ℝ} (a : f 0 = 0) (b : f 5 = 0) : ∑ p ∈ range 5, f p = ∑ p ∈ range 5, f (p + 1) := by simp [sum_range_succ, a, b]
    rw [sum_range_succ, ← add_assoc, ← ih]; simp only [QQ, WW_succ, sum_add_distrib]; congr 1
    --> ⊢ ∑ x ∈ range 5, ∑ x_1 ∈ range 5, ((WW y m (↑x - 1) (↑x_1 - 1)) ((ro m) (O x))) ((ro m) (O x_1)) = ∑ x ∈ range 5, ∑ x_1 ∈ range 5, ((WW y m ↑x ↑x_1) ((ro m) (O (x + 1)))) ((ro m) (O (x_1 + 1)))
    rw [sh (by simp [h0]) (by simp [h5])]; refine sum_congr rfl fun p _ => ?_
    --> p : ℕ;  x✝ : p ∈ range 5
    --> ⊢ ∑ x ∈ range 5, ((WW y m (↑(p + 1) - 1) (↑x - 1)) ((ro m) (O (p + 1)))) ((ro m) (O x)) = ∑ x ∈ range 5, ((WW y m ↑p ↑x) ((ro m) (O (p + 1)))) ((ro m) (O (x + 1)))
    rw [sh (by simp [h0]) (by simp [h5])]; /-> ⊢ ∑ p_1 ∈ range 5, ((WW y m (↑(p + 1) - 1) (↑(p_1 + 1) - 1)) ((ro m) (O (p + 1)))) ((ro m) (O (p_1 + 1))) = … -/ simp

def Dl : List ℕ → Ex →ₗ[ℝ] Ex
  | [] => LinearMap.id
  | a :: l => rd a ∘ₗ Dl l
@[simp] lemma Dl_nil (z) : Dl [] z = z := rfl
@[simp] lemma Dl_cons (a l z) : Dl (a :: l) z = rd a (Dl l z) := rfl
def co (l : List ℕ) : Ex →ₗ[ℝ] ℝ := eps.toLinearMap ∘ₗ Dl l
lemma co_eq (l z) : co l z = eps (Dl l z) := rfl
lemma Hom.dl {k l z} (h : Hom k l z) (S : List ℕ) : Hom (k - S.length) (l - (S.sum : ℕ)) (Dl S z) := by
  induction S with
  --> ⊢ Hom (k - ↑[].length) (l - ↑[].sum) ((Dl []) z)
  | nil => simpa
  --> a : ℕ;  ih : Hom (k - ↑S.length) (l - ↑S.sum) ((Dl S) z)
  --> ⊢ Hom (k - ↑(a :: S).length) (l - ↑(a :: S).sum) ((Dl (a :: S)) z)
  | cons a S ih => exact (ih.rd a).cast (by simp only [List.length_cons, List.sum_cons]; /-> ⊢ k - ↑S.length - 1 = k - ↑(S.length + 1) ∧ l - ↑S.sum - ↑a = l - ↑(a + S.sum) -/ omega)
lemma Hom.co {k l z} (h : Hom k l z) {S : List ℕ} (n : co S z ≠ 0) : k = S.length ∧ l = (S.sum : ℕ) := by
  by_contra e; /-> e : ¬(k = ↑S.length ∧ l = ↑S.sum)  ⊢ False -/ exact n ((h.dl S).scalar (by omega))
lemma co_dv {w σ w' σ'} (h : ∀ x b (z : Ex), w b • (if σ b = x then z else 0) = w' x • if b = σ' x then z else 0) (S z) :
    co S (dv w σ z) = eps (der w' σ' (Dl · z) S) := by
  have a (x z) : rd x (dv w σ z) = dv w σ (rd x z) + w' x • rd (σ' x) z := by
    induction z using Ex.ind with
    --> ⊢ (rd x) ((dv w σ) 1) = (dv w σ) ((rd x) 1) + w' x • (rd (σ' x)) 1
    | one => simp
    --> a : (rd x) ((dv w σ) x✝) = (dv w σ) ((rd x) x✝) + w' x • (rd (σ' x)) x✝
    --> b : (rd x) ((dv w σ) z✝) = (dv w σ) ((rd x) z✝) + w' x • (rd (σ' x)) z✝
    --> ⊢ (rd x) ((dv w σ) (x✝ + z✝)) = (dv w σ) ((rd x) (x✝ + z✝)) + w' x • (rd (σ' x)) (x✝ + z✝)
    | add _ _ a b => simp only [map_add, a, b]; /-> ⊢ (dv w σ) ((rd x) x✝) + w' x • (rd (σ' x)) x✝ + ((dv w σ) ((rd x) z✝) + w' x • (rd (σ' x)) z✝) = (dv w σ) ((rd x) x✝) + (dv w σ) ((rd x) z✝) + w' x • ((rd (σ' x)) x✝ + (rd (σ' x)) z✝) -/ module
    --> r : ℝ;  a : (rd x) ((dv w σ) z✝) = (dv w σ) ((rd x) z✝) + w' x • (rd (σ' x)) z✝
    --> ⊢ (rd x) ((dv w σ) (r • z✝)) = (dv w σ) ((rd x) (r • z✝)) + w' x • (rd (σ' x)) (r • z✝)
    | smul r _ a => simp only [map_smul, a]; /-> ⊢ r • ((dv w σ) ((rd x) z✝) + w' x • (rd (σ' x)) z✝) = r • (dv w σ) ((rd x) z✝) + w' x • r • (rd (σ' x)) z✝ -/ module
    | mul z b ih =>
      --> b : ℕ;  ih : (rd x) ((dv w σ) z) = (dv w σ) ((rd x) z) + w' x • (rd (σ' x)) z
      --> ⊢ (rd x) ((dv w σ) (z * ee b)) = (dv w σ) ((rd x) (z * ee b)) + w' x • (rd (σ' x)) (z * ee b)
      simp only [dv_mul, dv_ee, mul_smul_comm, map_add, map_smul, rd_ee, ih, smul_sub, h, map_sub, apply_ite (dv w σ), map_zero, add_mul, smul_mul_assoc]; /-> ⊢ (w' x • if b = σ' x then z else 0) - w b • ((rd x) z * ee (σ b)) + ((if b = x then (dv w σ) z else 0) - ((dv w σ) ((rd x) z) * ee b + w' x • ((rd (σ' x)) z * ee b))) = (if b = x then (dv w σ) z else 0) - (w b • ((rd x) z * ee (σ b)) + (dv w σ) ((rd x) z) * ee b) + ((w' x • if b = σ' x then z else 0) - w' x • ((rd (σ' x)) z * ee b)) -/ module
  have b (z) : eps (dv w σ z) = 0 := by induction z using Ex.ind <;> simp [dv_mul, *]
  have c : Dl S (dv w σ z) = dv w σ (Dl S z) + der w' σ' (Dl · z) S := by
    induction S with
    --> ⊢ (Dl []) ((dv w σ) z) = (dv w σ) ((Dl []) z) + der w' σ' (fun x => (Dl x) z) []
    | nil => simp [der]
    --> x : ℕ;  ih : (Dl S) ((dv w σ) z) = (dv w σ) ((Dl S) z) + der w' σ' (fun x => (Dl x) z) S
    --> ⊢ (Dl (x :: S)) ((dv w σ) z) = (dv w σ) ((Dl (x :: S)) z) + der w' σ' (fun x => (Dl x) z) (x :: S)
    | cons x S ih => simp only [Dl_cons, ih, map_add, a, der, der_map, add_assoc]
  rw [co_eq, c, map_add, b, zero_add]
lemma co_up (S z) : co S (Up z) = eps (dn (Dl · z) S) := co_dv (fun x b z => by
  --> ⊢ (√(↑b + 1) • if b + 1 = x then z else 0) = √↑x • if b = x - 1 then z else 0
  cases x with
  --> ⊢ (√(↑b + 1) • if b + 1 = 0 then z else 0) = √↑0 • if b = 0 - 1 then z else 0
  | zero => simp
  --> ⊢ (√(↑b + 1) • if b + 1 = x + 1 then z else 0) = √↑(x + 1) • if b = x + 1 - 1 then z else 0
  | succ x => by_cases e : b = x <;> simp [e]) S z
lemma co_dn (S z) : co S (Dn z) = up (co · z) S := (co_dv (fun x b z => by
  --> ⊢ (√↑b • if b - 1 = x then z else 0) = √(↑x + 1) • if b = x + 1 then z else 0
  cases b with
  --> ⊢ (√↑0 • if 0 - 1 = x then z else 0) = √(↑x + 1) • if 0 = x + 1 then z else 0
  | zero => simp
  --> ⊢ (√↑(b + 1) • if b + 1 - 1 = x then z else 0) = √(↑x + 1) • if b + 1 = x + 1 then z else 0
  | succ b => by_cases e : b = x <;> simp [e]) S z).trans (der_map eps.toLinearMap _ _ _ _).symm
lemma Hom.zero_of {k : ℕ} {l z} (h : Hom k l z) (e : ∀ S, QH.co S z = 0) : z = 0 := by
  induction k generalizing l z with
  --> h : Hom (↑0) l z
  | zero => rw [h.const rfl, show eps z = 0 from e [], zero_smul]
  | succ k ih =>
    --> ih : ∀ {l : ℤ} {z : Ex}, Hom (↑k) l z → (∀ (S : List ℕ), (QH.co S) z = 0) → z = 0
    --> h : Hom (↑(k + 1)) l z
    have a (S : List ℕ) (x) : Dl (S ++ [x]) z = Dl S (QH.rd x z) := by induction S <;> simp [*]
    have := h.euler (N := l.toNat + 1) (by omega)
    --> this : ∑ a ∈ range (l.toNat + 1), (QH.rd a) z * ee a = ↑↑(k + 1) • z
    rw [sum_eq_zero fun x _ => by rw [ih ((h.rd x).cast ⟨by omega, rfl⟩) fun S => by rw [co_eq, ← a]; exact e _, zero_mul]] at this
    --> this : 0 = ↑↑(k + 1) • z
    exact (smul_eq_zero.1 this.symm).resolve_left (by positivity)
lemma Dl_perm {S T : List ℕ} (h : S.Perm T) : ∃ c : ℝ, ∀ z, Dl S z = c • Dl T z := by
  induction h with
  --> ⊢ ∃ c, ∀ (z : Ex), (Dl []) z = c • (Dl []) z
  | nil => exact ⟨1, by simp⟩
  --> a : ℕ;  a✝ : l₁✝.Perm l₂✝;  ih : ∃ c, ∀ (z : Ex), (Dl l₁✝) z = c • (Dl l₂✝) z
  --> ⊢ ∃ c, ∀ (z : Ex), (Dl (a :: l₁✝)) z = c • (Dl (a :: l₂✝)) z
  | cons a _ ih => obtain ⟨c, h⟩ := ih; /-> c : ℝ;  h : ∀ (z : Ex), (Dl l₁✝) z = c • (Dl l₂✝) z -/ exact ⟨c, by simp [h]⟩
  --> a b : ℕ;  l : List ℕ  ⊢ ∃ c, ∀ (z : Ex), (Dl (b :: a :: l)) z = c • (Dl (a :: b :: l)) z
  | swap a b l => exact ⟨-1, by simp [rd_rd a b]⟩
  --> a✝¹ : l₁✝.Perm l₂✝;  a✝ : l₂✝.Perm l₃✝;  a : ∃ c, ∀ (z : Ex), (Dl l₁✝) z = c • (Dl l₂✝) z
  --> b : ∃ c, ∀ (z : Ex), (Dl l₂✝) z = c • (Dl l₃✝) z  ⊢ ∃ c, ∀ (z : Ex), (Dl l₁✝) z = c • (Dl l₃✝) z
  | trans _ _ a b => obtain ⟨c, a⟩ := a; obtain ⟨d, b⟩ := b; /-> c : ℝ;  a : ∀ (z : Ex), (Dl l₁✝) z = c • (Dl l₂✝) z;  d : ℝ;  b : ∀ (z : Ex), (Dl l₂✝) z = d • (Dl l₃✝) z -/ exact ⟨c * d, by simp [a, b, mul_smul]⟩
lemma Dl_dup {S : List ℕ} (h : ¬S.Nodup) (z) : Dl S z = 0 := by
  induction S with
  --> h : ¬[].Nodup  ⊢ (Dl []) z = 0
  | nil => simp at h
  | cons a S ih =>
    --> a : ℕ;  ih : ¬S.Nodup → (Dl S) z = 0;  h : ¬(a :: S).Nodup  ⊢ (Dl (a :: S)) z = 0
    by_cases m : a ∈ S
    --> m : a ∈ S
    · obtain ⟨c, e⟩ := Dl_perm (List.perm_cons_erase m); /-> c : ℝ;  e : ∀ (z : Ex), (Dl S) z = c • (Dl (a :: S.erase a)) z -/ simp [e, rd_self]
    --> m : a ∉ S
    · simp [ih (by simpa [m] using h)]
/-- The lowest orbital that can go in front of a decreasing list. -/
def nxt : List ℕ → ℕ
  | [] => 0
  | a :: _ => a + 1
theorem Hom.pivot {k : ℕ} {l z} (h : Hom k l z) (d : Dn z = 0)
    (e : ∀ S : List ℕ, S.Pairwise (· > ·) → (∀ a T, S = a :: T → a = nxt T) → QH.co S z = 0) : z = 0 := by
  suffices ∀ n S, (∀ a ∈ S, a < n) → QH.co S z = 0 from h.zero_of fun S => this (S.sum + 1) S fun a m => Nat.lt_succ_of_le (List.le_sum_of_mem m)
  have up0 (n) (S : List ℕ) (f : List ℕ → ℝ) (hS : ∀ a ∈ S, a + 1 < n) (hf : ∀ S : List ℕ, (∀ a ∈ S, a < n) → f S = 0) : up f S = 0 := by
    induction S generalizing f with
    --> hS : ∀ a ∈ [], a + 1 < n  ⊢ up f [] = 0
    | nil => rfl
    --> a : ℕ
    --> ih : ∀ (f : List ℕ → ℝ), (∀ a ∈ S, a + 1 < n) → (∀ (S : List ℕ), (∀ a ∈ S, a < n) → f S = 0) → up f S = 0
    --> hS : ∀ a_1 ∈ a :: S, a_1 + 1 < n  ⊢ up f (a :: S) = 0
    | cons a S ih => rw [List.forall_mem_cons] at hS; rw [up, der, hf _ (by grind), ← up, ih _ (by grind) fun T _ => hf _ (by grind)]; /-> hS : a + 1 < n ∧ ∀ x ∈ S, x + 1 < n  ⊢ √(↑a + 1) • 0 + 0 = 0 -/ simp
  intro n; induction n with
  --> ⊢ ∀ (S : List ℕ), (∀ a ∈ S, a < 0) → (QH.co S) z = 0
  | zero => intro S hS; /-> S : List ℕ;  hS : ∀ a ∈ S, a < 0 -/ cases S with | nil => exact e _ (by simp) (by simp) | cons a S => simpa using hS a
  | succ n ih =>
    --> n : ℕ;  ih : ∀ (S : List ℕ), (∀ a ∈ S, a < n) → (QH.co S) z = 0
    --> ⊢ ∀ (S : List ℕ), (∀ a ∈ S, a < n + 1) → (QH.co S) z = 0
    intro S hS
    --> S : List ℕ;  hS : ∀ a ∈ S, a < n + 1
    by_cases nd : ¬S.Nodup
    --> nd : ¬S.Nodup
    · simp [co_eq, Dl_dup nd]
    --> nd : ¬¬S.Nodup
    obtain ⟨T, p, st⟩ : ∃ T, S.Perm T ∧ T.Pairwise (· > ·) := ⟨_, (List.perm_insertionSort (· ≥ ·) S).symm,
      ((List.pairwise_insertionSort _ S).and ((List.perm_insertionSort _ S).nodup_iff.2 (not_not.1 nd))).imp (by omega)⟩
    obtain ⟨c, hc⟩ := Dl_perm p
    --> c : ℝ;  hc : ∀ (z : Ex), (Dl S) z = c • (Dl T) z
    rw [co_eq, hc, map_smul, ← co_eq]; refine smul_eq_zero_of_right _ ?_
    --> ⊢ (QH.co T) z = 0
    by_cases pv : ∀ a T', T = a :: T' → a = nxt T'
    --> pv : ∀ (a : ℕ) (T' : List ℕ), T = a :: T' → a = nxt T'
    · exact e T st pv
    --> pv : ¬∀ (a : ℕ) (T' : List ℕ), T = a :: T' → a = nxt T'
    push Not at pv; obtain ⟨a, T, rfl, ne⟩ := pv
    --> a : ℕ;  ne : a ≠ nxt T;  p : S.Perm (a :: T);  st : List.Pairwise (fun x1 x2 => x1 > x2) (a :: T)
    --> hc : ∀ (z : Ex), (Dl S) z = c • (Dl (a :: T)) z  ⊢ (QH.co (a :: T)) z = 0
    have an := hS a (p.mem_iff.2 (by simp))
    --> an : a < n + 1
    have lt : 0 < a ∧ ∀ x ∈ T, x + 1 < a := by clear * - st ne; cases T <;> simp only [nxt, List.pairwise_cons, List.forall_mem_cons] at * <;> grind
    obtain ⟨a, rfl⟩ : ∃ b, a = b + 1 := ⟨a - 1, by omega⟩
    --> ⊢ (QH.co ((a + 1) :: T)) z = 0
    have := co_dn (a :: T) z
    --> this : (QH.co (a :: T)) (Dn z) = up (fun x => (QH.co x) z) (a :: T)
    rw [d, map_zero, up, der, ← up, up0 n T _ (fun x m => by have := lt.2 x m; omega) fun S hS => ih _ (by simpa [show a < n by omega] using hS)] at this
    --> this : 0 = √(↑a + 1) • (QH.co ((a + 1) :: T)) z + 0
    simpa [show √(a + 1 : ℝ) ≠ 0 by positivity] using this

end QH
end

/-! The clusters of numerics.py, their Slater coefficients and their contractions. -/
noncomputable section
open Finset Numerics
namespace QH
macro "fact_caps" h:term:max : term => `(($h : Facts).1)
macro "fact_clus" h:term:max : term => `(($h : Facts).2.1)
macro "fact_dets" h:term:max : term => `(($h : Facts).2.2.1)
macro "fact_cons" h:term:max : term => `(($h : Facts).2.2.2.1)
macro "fact_splits" h:term:max : term => `(($h : Facts).2.2.2.2.1)
macro "fact_lower" h:term:max : term => `(($h : Facts).2.2.2.2.2.1)
macro "fact_tops" h:term:max : term => `(($h : Facts).2.2.2.2.2.2.1)
macro "fact_parent" h:term:max : term => `(($h : Facts).2.2.2.2.2.2.2.1)
macro "fact_kids" h:term:max : term => `(($h : Facts).2.2.2.2.2.2.2.2.1)
macro "fact_stored" h:term:max : term => `(($h : Facts).2.2.2.2.2.2.2.2.2.1)
macro "fact_near" h:term:max : term => `(($h : Facts).2.2.2.2.2.2.2.2.2.2.1)
macro "fact_rows" h:term:max : term => `(($h : Facts).2.2.2.2.2.2.2.2.2.2.2.1)
macro "fact_ranges" h:term:max : term => `(($h : Facts).2.2.2.2.2.2.2.2.2.2.2.2.1)
macro "fact_listed" h:term:max : term => `(($h : Facts).2.2.2.2.2.2.2.2.2.2.2.2.2.1)
macro "fact_sound" h:term:max : term => `(($h : Facts).2.2.2.2.2.2.2.2.2.2.2.2.2.2.1)
macro "fact_pvs" h:term:max : term => `(($h : Facts).2.2.2.2.2.2.2.2.2.2.2.2.2.2.2.1)
macro "fact_pivots" h:term:max : term => `(($h : Facts).2.2.2.2.2.2.2.2.2.2.2.2.2.2.2.2.1)
macro "fact_bound" h:term:max : term => `(($h : Facts).2.2.2.2.2.2.2.2.2.2.2.2.2.2.2.2.2.1)
macro "fact_psd" h:term:max : term => `(($h : Facts).2.2.2.2.2.2.2.2.2.2.2.2.2.2.2.2.2.2.1)

lemma cut {E} [AddCommMonoid E] {m n : ℕ} {f g : ℕ → E} (h : m ≤ n) (a : ∀ i < m, f i = g i) (b : ∀ i < n, m ≤ i → f i = 0) :
    ∑ i ∈ range n, f i = ∑ i ∈ range m, g i := by
  rw [← sum_subset (range_subset_range.2 h) fun i hn hi => b i (mem_range.1 hn) (by simpa using hi)]; /-> ⊢ ∑ x ∈ range m, f x = ∑ i ∈ range m, g i -/ exact sum_congr rfl fun i hi => a i (mem_range.1 hi)
lemma each {E} [AddCommMonoid E] {n : ℕ} {f g : ℕ → E} (a : ∀ i < n, f i = g i) : ∑ i ∈ range n, f i = ∑ i ∈ range n, g i := cut le_rfl a (by omega)
lemma only {E} [AddCommMonoid E] {n : ℕ} {f : ℕ → E} (j) (h : j < n) (a : ∀ i < n, i ≠ j → f i = 0) : ∑ i ∈ range n, f i = f j :=
  sum_eq_single_of_mem j (mem_range.2 h) fun i hi => a i (mem_range.1 hi)
lemma vanish {E} [AddCommMonoid E] {n : ℕ} {f : ℕ → E} (a : ∀ i < n, f i = 0) : ∑ i ∈ range n, f i = 0 := sum_eq_zero fun i hi => a i (mem_range.1 hi)
lemma is_one {p : Prop} [Decidable p] : (if p then 1 else 0 : ℕ) = 1 ↔ p := by simp
lemma sum_two {E} [AddCommMonoid E] (n : ℕ) (f : ℕ → E) : ∑ i ∈ range (n * 2), f i = ∑ i ∈ range n, (f (2 * i) + f (2 * i + 1)) := by
  induction n with
  --> ⊢ ∑ i ∈ range (0 * 2), f i = ∑ i ∈ range 0, (f (2 * i) + f (2 * i + 1))
  | zero => rfl
  --> ih : ∑ i ∈ range (n * 2), f i = ∑ i ∈ range n, (f (2 * i) + f (2 * i + 1))
  --> ⊢ ∑ i ∈ range ((n + 1) * 2), f i = ∑ i ∈ range (n + 1), (f (2 * i) + f (2 * i + 1))
  | succ n ih => rw [Nat.succ_mul, sum_range_succ, sum_range_succ, sum_range_succ, ih, add_assoc, mul_comm]
lemma sgn_eq (n) : sgn n = (-1) ^ n := by simp [sgn, neg_one_pow_eq_ite, Nat.even_iff]

lemma spS (p r) : Splitter (cs p r) (sn p r) (Bs p r) := by
  refine ⟨?_, fun a b n => by rw [Bs]; /-> a b n : ℕ  ⊢ (long) -/ rfl⟩
  --> ⊢ cs p r * cs p r + sn p r * sn p r = 1
  rw [cs, sn, Real.mul_self_sqrt (by positivity), Real.mul_self_sqrt (sub_nonneg.2 (div_le_one_of_le₀ (by norm_cast; omega) (by positivity)))]; /-> ⊢ ↑p / ↑(max (p + r) 1) + (1 - ↑p / ↑(max (p + r) 1)) = 1 -/ ring
lemma B_eq (p r) : B p r = Bs p r := by
  have t (a b n) (h : a + b < bcap p r) : Bt p r a b n = Bs p r a b n ∧ Bw p r a b n = Bs p r a b n := by
    induction e : a + b using Nat.strong_induction_on generalizing a b n with | _ N ih
    --> N : ℕ
    --> ih : ∀ m < N, ∀ (a b n : ℕ), a + b < bcap p r → a + b = m → Bt p r a b n = Bs p r a b n ∧ Bw p r a b n = Bs p r a b n
    --> e : a + b = N
    have i (a' b') (l : a' + b' < a + b) (n) := ih _ (by omega) a' b' n (by omega) rfl
    --> i : ∀ (a' b' : ℕ), a' + b' < a + b → ∀ (n : ℕ), Bt p r a' b' n = Bs p r a' b' n ∧ Bw p r a' b' n = Bs p r a' b' n
    rw [Bt, Bw, Bs, if_pos h, if_pos h]; split_ifs
    --> h✝ : a + b < n  ⊢ 0 = 0 ∧ 0 = 0
    · simp
    --> h✝² : ¬a + b < n;  h✝¹ : a = 0;  h✝ : b = 0  ⊢ 1 = 1 ∧ 1 = 1
    · simp
    --> h✝² : ¬a + b < n;  h✝¹ : a = 0;  h✝ : ¬b = 0
    --> ⊢ (sn p r * rt (b - n) * Bt p r a (b - 1) n - cs p r * rt n * Bt p r a (b - 1) (n - 1)) / rt b = (sn p r * rt (b - n) * Bs p r a (b - 1) n - cs p r * rt n * Bs p r a (b - 1) (n - 1)) / rt b ∧ (sn p r * rt (b - n) * Bw p r a (b - 1) n - cs p r * rt n * Bw p r a (b - 1) (n - 1)) / rt b = (sn p r * rt (b - n) * Bs p r a (b - 1) n - cs p r * rt n * Bs p r a (b - 1) (n - 1)) / rt b
    · simp only [i a (b - 1) (by omega), and_self]
    --> h✝² : ¬a + b < n;  h✝¹ : ¬a = 0;  h✝ : b = 0
    --> ⊢ (cs p r * rt (a - n) * Bt p r (a - 1) b n + sn p r * rt n * Bt p r (a - 1) b (n - 1)) / rt a = (cs p r * rt (a - n) * Bs p r (a - 1) b n + sn p r * rt n * Bs p r (a - 1) b (n - 1)) / rt a ∧ (cs p r * rt (a - n) * Bw p r (a - 1) b n + sn p r * rt n * Bw p r (a - 1) b (n - 1)) / rt a = (cs p r * rt (a - n) * Bs p r (a - 1) b n + sn p r * rt n * Bs p r (a - 1) b (n - 1)) / rt a
    · simp only [i (a - 1) b (by omega), and_self]
    --> h✝² : ¬a + b < n;  h✝¹ : ¬a = 0;  h✝ : ¬b = 0  ⊢ (long)
    · simp only [i (a - 1) (b - 1) (by omega), and_self]
  ext a b n; rw [B]; split_ifs with h k
  --> a b n : ℕ;  h : a + b < n  ⊢ 0 = Bs p r a b n
  exacts [((spS p r).zero h).symm, (t _ _ _ k).2, (t _ _ _ k).1, rfl]
lemma sp (p r) : Splitter (cs p r) (sn p r) (B p r) := B_eq p r ▸ spS p r
lemma Tower.join {p r l l' f g} (a : Tower p l f) (b : Tower r l' g) (n) : Tower (p + r) (l + l' + n) (QH.brk (cs p r) (sn p r) f g n) := by
  by_cases z : p + r = 0
  --> z : p + r = 0
  · exact a.brk b (sp p r) (by simp_all) (by simp_all) n
  --> z : ¬p + r = 0
  have : ((p + r : ℕ) : ℝ) ≠ 0 := by exact_mod_cast z
  refine a.brk b (sp p r) ?_ ?_ n <;> simp only [cs, sn] <;> rw [← Real.sqrt_mul (by positivity), max_eq_left (by omega)] <;> congr 1 <;> field_simp
  --> ⊢ ↑r = ↑(p + r) - ↑p
  simp

def tau' : ℕ → ℕ → ℕ → Ex
  | 0, _ => fun j => if j = 0 then 1 else 0
  | 1, _ => ee
  | k + 2, a => fun j => ∑ b ∈ range C, if ms a = ms b + 1 ∧ lv b ≤ lv a then
      cfp a b • brk (cs 1 (k + 1)) (sn 1 (k + 1)) ee (tau' (k + 1) b) (lv a - lv b) j else 0
def tau (a : ℕ) : ℕ → Ex := tau' (ms a) a
/-- The cluster `a` with the total angular momentum `s`. -/
def cl (a s : ℕ) : Ex := if lv a ≤ s then tau a (s - lv a) else 0
def lst (i : ℕ) : List ℕ := if tl i < i then hd i :: lst (tl i) else []
lemma lst_zero : lst 0 = [] := by rw [lst, if_neg (by omega)]
lemma cl_lt {a s} (h : s < lv a) : cl a s = 0 := if_neg (by omega)
lemma cl_eq {a s j} (h : s = lv a + j) : cl a s = tau a j := by simp [cl, h]
lemma brk_cl {a b n j S} (h : S = lv a + lv b + n + j) (p r) :
    brk (cs p r) (sn p r) (tau a) (tau b) n j = ∑ x ∈ range (S + 1), lev (B p r) j n (lv b) x • (cl a (S - x) * cl b x) := by
  rw [(sp p r).part (σ := lv b) (N := S + 1) (by omega)]; refine each fun x hx => ?_
  --> x : ℕ;  hx : x < S + 1
  --> ⊢ lev (B p r) j n (lv b) x • (tau a (j + n + lv b - x) * tau b (x - lv b)) = …
  by_cases c : x < lv b
  --> c : x < lv b
  · simp [lev, c]
  --> c : ¬x < lv b
  by_cases d : j + n + lv b < x
  --> d : j + n + lv b < x
  · simp [(sp p r).lev_zero d]
  --> d : ¬j + n + lv b < x
  · rw [cl_eq (j := j + n + lv b - x) (by omega), cl_eq (j := x - lv b) (by omega)]

variable (fa : Facts)
include fa
lemma small : 2 ≤ C ∧ ms 0 = 0 ∧ lv 0 = 0 ∧ ms 1 = 1 ∧ lv 1 = 0 := by obtain ⟨_, _, _, _, _, -⟩ := fact_clus fa; /-> left✝⁴ : Hn + 2 ≤ C;  left✝³ : ms 0 = 0;  left✝² : lv 0 = 0;  left✝¹ : ms 1 = 1;  left✝ : lv 1 = 0 -/ omega
lemma kinds {a} (h : a < C) : ms a < 5 ∧ lv a < M ∧ (ms a < 2 ∨ a < 2 → ms a = a ∧ lv a = 0) ∧ (ms a = 2 → a < Hn + 2 ∧ lv a + 3 = 2 * a) := by
  obtain ⟨-, _, _, _, _, p, q, -⟩ := fact_clus fa
  --> left✝³ : ms 0 = 0;  left✝² : lv 0 = 0;  left✝¹ : ms 1 = 1;  left✝ : lv 1 = 0
  --> p : ∀ j < Hn, ms (j + 2) = 2 ∧ lv (j + 2) = 2 * j + 1 ∧ cfp (j + 2) 1 = 1
  --> q : ∀ a < C, ms a < 5 ∧ lv a < M ∧ (a < Hn + 2 ∨ 2 < ms a) ∧ a < ce (ms a)
  have := q a h
  --> this : ms a < 5 ∧ lv a < M ∧ (a < Hn + 2 ∨ 2 < ms a) ∧ a < ce (ms a)
  rcases a with _ | _ | a
  --> h : 0 < C;  this : ms 0 < 5 ∧ lv 0 < M ∧ (0 < Hn + 2 ∨ 2 < ms 0) ∧ 0 < ce (ms 0)
  --> ⊢ ms 0 < 5 ∧ lv 0 < M ∧ (ms 0 < 2 ∨ 0 < 2 → ms 0 = 0 ∧ lv 0 = 0) ∧ (ms 0 = 2 → 0 < Hn + 2 ∧ lv 0 + 3 = 2 * 0)
  · omega
  --> h : 0 + 1 < C
  --> this : ms (0 + 1) < 5 ∧ lv (0 + 1) < M ∧ (0 + 1 < Hn + 2 ∨ 2 < ms (0 + 1)) ∧ 0 + 1 < ce (ms (0 + 1))
  --> ⊢ ms (0 + 1) < 5 ∧ lv (0 + 1) < M ∧ (ms (0 + 1) < 2 ∨ 0 + 1 < 2 → ms (0 + 1) = 0 + 1 ∧ lv (0 + 1) = 0) ∧ (ms (0 + 1) = 2 → 0 + 1 < Hn + 2 ∧ lv (0 + 1) + 3 = 2 * (0 + 1))
  · simp only [zero_add] at *; /-> h : 1 < C;  this : ms 1 < 5 ∧ lv 1 < M ∧ (1 < Hn + 2 ∨ 2 < ms 1) ∧ 1 < ce (ms 1)  ⊢ ms 1 < 5 ∧ lv 1 < M ∧ (ms 1 < 2 ∨ 1 < 2 → ms 1 = 1 ∧ lv 1 = 0) ∧ (ms 1 = 2 → 1 < Hn + 2 ∧ lv 1 + 3 = 2 * 1) -/ omega
  --> h : a + 1 + 1 < C
  --> this : ms (a + 1 + 1) < 5 ∧ lv (a + 1 + 1) < M ∧ (a + 1 + 1 < Hn + 2 ∨ 2 < ms (a + 1 + 1)) ∧ a + 1 + 1 < ce (ms (a + 1 + 1))
  --> ⊢ ms (a + 1 + 1) < 5 ∧ lv (a + 1 + 1) < M ∧ (ms (a + 1 + 1) < 2 ∨ a + 1 + 1 < 2 → ms (a + 1 + 1) = a + 1 + 1 ∧ lv (a + 1 + 1) = 0) ∧ (ms (a + 1 + 1) = 2 → a + 1 + 1 < Hn + 2 ∧ lv (a + 1 + 1) + 3 = 2 * (a + 1 + 1))
  · have := fun h => (p a h).imp_right And.left; simp only [add_assoc, Nat.reduceAdd] at *; /-> this✝ : a < Hn → ms (a + 2) = 2 ∧ lv (a + 2) = 2 * a + 1;  h : a + 2 < C;  this : ms (a + 2) < 5 ∧ lv (a + 2) < M ∧ (a + 2 < Hn + 2 ∨ 2 < ms (a + 2)) ∧ a + 2 < ce (ms (a + 2))  ⊢ ms (a + 2) < 5 ∧ lv (a + 2) < M ∧ (ms (a + 2) < 2 ∨ a + 2 < 2 → ms (a + 2) = a + 2 ∧ lv (a + 2) = 0) ∧ (ms (a + 2) = 2 → a + 2 < Hn + 2 ∧ lv (a + 2) + 3 = 2 * (a + 2)) -/ omega
lemma upto {E} [AddCommMonoid E] {p} (hp : p < 6) {f : ℕ → E} (h : ∀ b, ms b ≠ p → f b = 0) : ∑ b ∈ range (ce p), f b = ∑ b ∈ range C, f b := by
  obtain ⟨-, -, -, -, -, -, q, r⟩ := fact_clus fa
  --> q : ∀ a < C, ms a < 5 ∧ lv a < M ∧ (a < Hn + 2 ∨ 2 < ms a) ∧ a < ce (ms a);  r : ∀ p < 6, ce p ≤ C
  exact (cut (r p hp) (fun _ _ => rfl) fun b hb n => h b (by rintro rfl; have := q b hb; omega)).symm
lemma tau_one : tau 1 = ee := by rw [tau, (small fa).2.2.2.1, tau']
lemma tau_zero (j) : tau 0 j = if j = 0 then 1 else 0 := by rw [tau, (small fa).2.1, tau']
lemma cl_one (s) : cl 1 s = ee s := by simp [cl, tau_one fa, small fa]
omit fa in lemma tau_rec {a} (h : 2 ≤ ms a) (j) : tau a j = ∑ b ∈ range C, if ms a = ms b + 1 ∧ lv b ≤ lv a then
    cfp a b • brk (cs 1 (ms b)) (sn 1 (ms b)) ee (tau b) (lv a - lv b) j else 0 := by
  obtain ⟨k, e⟩ : ∃ k, ms a = k + 2 := ⟨ms a - 2, by omega⟩
  conv_lhs => rw [tau, e, tau']
  --> ⊢ (fun j => ∑ b ∈ range C, if ms a = ms b + 1 ∧ lv b ≤ lv a then cfp a b • brk (cs 1 (k + 1)) (sn 1 (k + 1)) ee (tau' (k + 1) b) (lv a - lv b) j else 0) j = …
  exact each fun b _ => ite_congr rfl (fun c => by rw [tau, show ms b = k + 1 by omega]) fun _ => rfl
lemma tower {a} (h : a < C) : Tower (ms a) (lv a) (tau a) := by
  induction e : ms a using Nat.strong_induction_on generalizing a with | _ k ih
  --> k : ℕ;  ih : ∀ m < k, ∀ {a : ℕ}, a < C → ms a = m → Tower m (lv a) (tau a);  e : ms a = k
  --> ⊢ Tower k (lv a) (tau a)
  subst e; have k := kinds fa h
  --> ih : ∀ m < ms a, ∀ {a : ℕ}, a < C → ms a = m → Tower m (lv a) (tau a)
  --> k : ms a < 5 ∧ lv a < M ∧ (ms a < 2 ∨ a < 2 → ms a = a ∧ lv a = 0) ∧ (ms a = 2 → a < Hn + 2 ∧ lv a + 3 = 2 * a)
  --> ⊢ Tower (ms a) (lv a) (tau a)
  by_cases c : ms a < 2
  --> c : ms a < 2
  · obtain e | e : ms a = 0 ∨ ms a = 1 := by omega
    all_goals rw [tau, e, show lv a = 0 by omega, tau']
    --> ⊢ Tower 0 0 fun j => if j = 0 then 1 else 0
    exacts [tower_one, tower_ee]
  --> c : ¬ms a < 2
  have t (b) (hb : b < C) (c : ms a = ms b + 1 ∧ lv b ≤ lv a) : Tower (ms a) (lv a) (brk (cs 1 (ms b)) (sn 1 (ms b)) ee (tau b) (lv a - lv b)) := by
    convert tower_ee.join (ih _ (by omega) hb rfl) (lv a - lv b) using 1 <;> omega
  refine ⟨fun j => ?_, fun j => ?_, fun j => ?_⟩ <;> simp only [tau_rec (not_lt.1 c), map_sum, smul_sum]
  --> j : ℕ
  --> ⊢ Hom (↑(ms a)) (↑(lv a) + ↑j) (∑ b ∈ range C, if ms a = ms b + 1 ∧ lv b ≤ lv a then cfp a b • brk (cs 1 (ms b)) (sn 1 (ms b)) ee (tau b) (lv a - lv b) j else 0)
  · exact .sum fun b hb => by split_ifs with c; /-> b : ℕ;  hb : b < C;  c : ms a = ms b + 1 ∧ lv b ≤ lv a  ⊢ Hom (↑(ms a)) (↑(lv a) + ↑j) (cfp a b • brk (cs 1 (ms b)) (sn 1 (ms b)) ee (tau b) (lv a - lv b) j) -/ exacts [((t b hb c).hom j).smul _, .zero]
  --> j : ℕ
  --> ⊢ ∑ x ∈ range C, Up (if ms a = ms x + 1 ∧ lv x ≤ lv a then cfp a x • brk (cs 1 (ms x)) (sn 1 (ms x)) ee (tau x) (lv a - lv x) j else 0) = ∑ x ∈ range C, (√↑(ms a) * √(↑j + 1)) • if ms a = ms x + 1 ∧ lv x ≤ lv a then cfp a x • brk (cs 1 (ms x)) (sn 1 (ms x)) ee (tau x) (lv a - lv x) (j + 1) else 0
  · exact each fun b hb => by split_ifs with c; /-> b : ℕ;  hb : b < C;  c : ms a = ms b + 1 ∧ lv b ≤ lv a  ⊢ Up (cfp a b • brk (cs 1 (ms b)) (sn 1 (ms b)) ee (tau b) (lv a - lv b) j) = (√↑(ms a) * √(↑j + 1)) • cfp a b • brk (cs 1 (ms b)) (sn 1 (ms b)) ee (tau b) (lv a - lv b) (j + 1) -/ exacts [by rw [map_smul, (t b hb c).up, smul_comm], by simp]
  --> j : ℕ
  --> ⊢ ∑ x ∈ range C, Dn (if ms a = ms x + 1 ∧ lv x ≤ lv a then cfp a x • brk (cs 1 (ms x)) (sn 1 (ms x)) ee (tau x) (lv a - lv x) j else 0) = ∑ x ∈ range C, (√↑(ms a) * √↑j) • if ms a = ms x + 1 ∧ lv x ≤ lv a then cfp a x • brk (cs 1 (ms x)) (sn 1 (ms x)) ee (tau x) (lv a - lv x) (j - 1) else 0
  · exact each fun b hb => by split_ifs with c; /-> b : ℕ;  hb : b < C;  c : ms a = ms b + 1 ∧ lv b ≤ lv a  ⊢ Dn (cfp a b • brk (cs 1 (ms b)) (sn 1 (ms b)) ee (tau b) (lv a - lv b) j) = (√↑(ms a) * √↑j) • cfp a b • brk (cs 1 (ms b)) (sn 1 (ms b)) ee (tau b) (lv a - lv b) (j - 1) -/ exacts [by rw [map_smul, (t b hb c).dn, smul_comm], by simp]
lemma cl_hom {a} (h : a < C) (s : ℕ) : Hom (ms a) s (cl a s) := by
  unfold cl; split_ifs; /-> h✝ : lv a ≤ s  ⊢ Hom (↑(ms a)) (↑s) (tau a (s - lv a)) -/ exacts [((tower fa h).hom _).cast (by omega), .zero]
lemma cl_rec {a} (h : 2 ≤ ms a) (s) : cl a s = ∑ b ∈ range C, ∑ x ∈ range (s + 1), par a s b x • (cl 1 (s - x) * cl b x) := by
  have := small fa
  --> this : 2 ≤ C ∧ ms 0 = 0 ∧ lv 0 = 0 ∧ ms 1 = 1 ∧ lv 1 = 0
  rw [cl]; split_ifs with c
  --> c : lv a ≤ s
  --> ⊢ tau a (s - lv a) = ∑ b ∈ range C, ∑ x ∈ range (s + 1), par a s b x • (cl 1 (s - x) * cl b x)
  · rw [tau_rec h]; refine each fun b _ => ?_
    --> b : ℕ;  x✝ : b < C
    --> ⊢ (if ms a = ms b + 1 ∧ lv b ≤ lv a then cfp a b • brk (cs 1 (ms b)) (sn 1 (ms b)) ee (tau b) (lv a - lv b) (s - lv a) else 0) = …
    split_ifs with d
    --> d : ms a = ms b + 1 ∧ lv b ≤ lv a
    --> ⊢ cfp a b • brk (cs 1 (ms b)) (sn 1 (ms b)) ee (tau b) (lv a - lv b) (s - lv a) = ∑ x ∈ range (s + 1), par a s b x • (cl 1 (s - x) * cl b x)
    · rw [← tau_one fa, brk_cl (S := s) (by omega), smul_sum]; refine each fun x _ => ?_
      --> x : ℕ;  x✝ : x < s + 1
      --> ⊢ cfp a b • lev (B 1 (ms b)) (s - lv a) (lv a - lv b) (lv b) x • (cl 1 (s - x) * cl b x) = …
      rw [smul_smul, par, lev]; congr 1; /-> ⊢ (cfp a b * if x < lv b then 0 else B 1 (ms b) (s - lv a) (lv a - lv b) (x - lv b)) = if ms a = ms b + 1 ∧ lv b ≤ lv a ∧ lv a ≤ s ∧ lv b ≤ x then cfp a b * B 1 (ms b) (s - lv a) (lv a - lv b) (x - lv b) else 0 -/ split_ifs <;> first | ring1 | omega
    --> d : ¬(ms a = ms b + 1 ∧ lv b ≤ lv a)
    --> ⊢ 0 = ∑ x ∈ range (s + 1), par a s b x • (cl 1 (s - x) * cl b x)
    · exact (vanish fun x _ => by rw [par, if_neg (by omega), zero_smul]).symm
  --> c : ¬lv a ≤ s  ⊢ 0 = ∑ b ∈ range C, ∑ x ∈ range (s + 1), par a s b x • (cl 1 (s - x) * cl b x)
  · simp [par, c]

lemma cl_pair {a} (h : ms a = 2) (s) : cl a s = ∑ x ∈ range (s + 1), par a s 1 x • (ee (s - x) * ee x) := by
  rw [cl_rec fa h.ge, only 1 (small fa).1 fun b hb n => vanish fun x _ => by have := kinds fa hb; /-> b : ℕ;  hb : b < C;  n : b ≠ 1;  x : ℕ;  x✝ : x < s + 1;  this : ms b < 5 ∧ lv b < M ∧ (ms b < 2 ∨ b < 2 → ms b = b ∧ lv b = 0) ∧ (ms b = 2 → b < Hn + 2 ∧ lv b + 3 = 2 * b)  ⊢ par a s b x • (cl 1 (s - x) * cl b x) = 0 -/ rw [par, if_neg (by omega), zero_smul]]
  --> ⊢ ∑ i ∈ range (s + 1), par a s 1 i • (cl 1 (s - i) * cl 1 i) = …
  simp only [cl_one fa]
omit fa in lemma rd_e (k a) : rd k (ee a) = if a = k then 1 else 0 := by simpa using rd_ee k a 1
omit fa in lemma rd_sum {r} {G : ℕ → Ex} (h : ∀ x : ℕ, Hom r x (G x)) (c : ℕ → ℝ) (k s) :
    rd k (∑ x ∈ range (s + k + 1), c x • (ee (s + k - x) * G x)) = (sg r * c s) • G s + ∑ x ∈ range (s + 1), c (x + k) • (ee (s - x) * rd k (G (x + k))) := by
  simp only [map_sum, map_smul, (h _).rd_mul, smul_add, sum_add_distrib, rd_e]; rw [add_comm]; congr 1
  --> ⊢ ∑ x ∈ range (s + k + 1), c x • sg r • ((if s + k - x = k then 1 else 0) * G x) = (sg r * c s) • G s
  · rw [only s (by omega) fun x _ _ => by rw [if_neg (by omega)]; simp, if_pos (by omega), one_mul]; /-> ⊢ c s • sg r • G s = (sg r * c s) • G s -/ module
  --> ⊢ ∑ x ∈ range (s + k + 1), c x • (ee (s + k - x) * (rd k) (G x)) = …
  · rw [show s + k + 1 = k + (s + 1) by ring, sum_range_add, vanish fun x _ => by simp [((h x).rd k).neg (by omega)], zero_add]
    --> ⊢ ∑ x ∈ range (s + 1), c (k + x) • (ee (s + k - (k + x)) * (rd k) (G (k + x))) = …
    exact each fun x _ => by rw [add_comm k, Nat.add_sub_add_right]
lemma rd_pair {a} (h : ms a = 2) (k s) : rd k (cl a (s + k)) = kap2 a k s • ee s := by
  rw [cl_pair fa h, rd_sum (r := 1) fun x => by simpa using tower_ee.hom x, only 0 (by omega) fun x _ n => by simp [rd_e, n]]
  --> ⊢ (sg 1 * par a (s + k) 1 s) • ee s + par a (s + k) 1 (0 + k) • (ee (s - 0) * (rd k) (ee (0 + k))) = kap2 a k s • ee s
  simp [rd_e, kap2]; /-> ⊢ -(par a (s + k) 1 s • ee s) + par a (s + k) 1 k • ee s = (par a (s + k) 1 k - par a (s + k) 1 s) • ee s -/ module
lemma ee_pair {s x} (hx : x ≤ s) (hs : s ≤ 2 * Hn) : ee (s - x) * ee x = ∑ b ∈ range C, (if ms b = 2 then B 1 1 (s - x) x (lv b) else 0) • cl b s := by
  obtain ⟨hC, -, -, -, -, p, -⟩ := fact_clus fa
  --> hC : Hn + 2 ≤ C;  p : ∀ j < Hn, ms (j + 2) = 2 ∧ lv (j + 2) = 2 * j + 1 ∧ cfp (j + 2) 1 = 1
  have z (i j) : brk (cs 1 1) (sn 1 1) ee ee (2 * i) j = 0 := by
    have t := tower_ee.join tower_ee (2 * i)
    --> t : Tower (1 + 1) (0 + 0 + 2 * i) (brk (cs 1 1) (sn 1 1) ee ee (2 * i))
    induction j with
    | zero =>
      --> ⊢ brk (cs 1 1) (sn 1 1) ee ee (2 * i) 0 = 0
      refine (t.hom 0).pivot (by simp [t.dn]) fun S _ h => by_contra fun n => ?_
      --> S : List ℕ;  x✝ : List.Pairwise (fun x1 x2 => x1 > x2) S
      --> h : ∀ (a : ℕ) (T : List ℕ), S = a :: T → a = nxt T
      --> n : ¬(co S) (brk (cs 1 1) (sn 1 1) ee ee (2 * i) 0) = 0  ⊢ False
      have e := (t.hom 0).co n
      --> e : ↑(1 + 1) = ↑S.length ∧ ↑(0 + 0 + 2 * i) + ↑0 = ↑S.sum
      obtain ⟨a, b, rfl⟩ := List.length_eq_two.1 (by omega : S.length = 2)
      --> a b : ℕ;  x✝ : List.Pairwise (fun x1 x2 => x1 > x2) [a, b]
      --> h : ∀ (a_1 : ℕ) (T : List ℕ), [a, b] = a_1 :: T → a_1 = nxt T
      --> n : ¬(co [a, b]) (brk (cs 1 1) (sn 1 1) ee ee (2 * i) 0) = 0
      --> e : ↑(1 + 1) = ↑[a, b].length ∧ ↑(0 + 0 + 2 * i) + ↑0 = ↑[a, b].sum
      have := h _ _ rfl; simp [nxt] at this e; /-> this : a = b + 1;  e : 2 * ↑i = ↑a + ↑b -/ omega
    --> ih : brk (cs 1 1) (sn 1 1) ee ee (2 * i) j = 0  ⊢ brk (cs 1 1) (sn 1 1) ee ee (2 * i) (j + 1) = 0
    | succ j ih => have := t.up j; rw [ih, map_zero] at this; /-> this : 0 = (√↑(1 + 1) * √(↑j + 1)) • brk (cs 1 1) (sn 1 1) ee ee (2 * i) (j + 1) -/ exact (smul_eq_zero.1 this.symm).resolve_left (by positivity)
  rw [(sp 1 1).join (σ := 0) (N := Hn * 2 + 1) (by omega), sum_range_succ, sum_two, mul_comm Hn]
  --> ⊢ ∑ i ∈ range Hn, (lev (B 1 1) (s - x) x 0 (2 * i) • brk (cs 1 1) (sn 1 1) ee ee (2 * i - 0) (s - x + x + 0 - 2 * i) + lev (B 1 1) (s - x) x 0 (2 * i + 1) • brk (cs 1 1) (sn 1 1) ee ee (2 * i + 1 - 0) (s - x + x + 0 - (2 * i + 1))) + lev (B 1 1) (s - x) x 0 (2 * Hn) • brk (cs 1 1) (sn 1 1) ee ee (2 * Hn - 0) (s - x + x + 0 - 2 * Hn) = …
  simp only [Nat.sub_zero, z, smul_zero, zero_add, add_zero]
  --> ⊢ ∑ x_1 ∈ range Hn, lev (B 1 1) (s - x) x 0 (2 * x_1 + 1) • brk (cs 1 1) (sn 1 1) ee ee (2 * x_1 + 1) (s - x + x - (2 * x_1 + 1)) = …
  rw [cut hC (fun _ _ => rfl) fun b hb n => by have := kinds fa hb; rw [if_neg (by omega), zero_smul], sum_range_succ', sum_range_succ']
  --> ⊢ … = ∑ k ∈ range Hn, (if ms (k + 1 + 1) = 2 then B 1 1 (s - x) x (lv (k + 1 + 1)) else 0) • cl (k + 1 + 1) s + (if ms (0 + 1) = 2 then B 1 1 (s - x) x (lv (0 + 1)) else 0) • cl (0 + 1) s + (if ms 0 = 2 then B 1 1 (s - x) x (lv 0) else 0) • cl 0 s
  simp only [small fa, zero_add, OfNat.one_ne_ofNat, OfNat.zero_ne_ofNat, if_false, zero_smul, add_zero]
  --> ⊢ ∑ x_1 ∈ range Hn, lev (B 1 1) (s - x) x 0 (2 * x_1 + 1) • brk (cs 1 1) (sn 1 1) ee ee (2 * x_1 + 1) (s - x + x - (2 * x_1 + 1)) = ∑ k ∈ range Hn, (if ms (k + 1 + 1) = 2 then B 1 1 (s - x) x (lv (k + 1 + 1)) else 0) • cl (k + 1 + 1) s
  refine each fun j hj => ?_
  --> j : ℕ;  hj : j < Hn
  --> ⊢ lev (B 1 1) (s - x) x 0 (2 * j + 1) • brk (cs 1 1) (sn 1 1) ee ee (2 * j + 1) (s - x + x - (2 * j + 1)) = (if ms (j + 1 + 1) = 2 then B 1 1 (s - x) x (lv (j + 1 + 1)) else 0) • cl (j + 1 + 1) s
  obtain ⟨m, l, c⟩ := p j hj
  --> m : ms (j + 2) = 2;  l : lv (j + 2) = 2 * j + 1;  c : cfp (j + 2) 1 = 1
  rw [if_pos m, lev, if_neg (by omega), Nat.sub_zero, cl, l]; split_ifs with d
  --> d : 2 * j + 1 ≤ s
  --> ⊢ B 1 1 (s - x) x (2 * j + 1) • … = B 1 1 (s - x) x (2 * j + 1) • tau (j + 1 + 1) (s - (2 * j + 1))
  · rw [tau_rec m.ge, only 1 (by omega) fun b hb n => by have := kinds fa hb; rw [if_neg (by omega)]]; /-> ⊢ … = B 1 1 (s - x) x (2 * j + 1) • if ms (j + 2) = ms 1 + 1 ∧ lv 1 ≤ lv (j + 2) then cfp (j + 2) 1 • brk (cs 1 (ms 1)) (sn 1 (ms 1)) ee (tau 1) (lv (j + 2) - lv 1) (s - (2 * j + 1)) else 0 -/ simp [small fa, m, l, c, hx, tau_one fa]
  --> d : ¬2 * j + 1 ≤ s  ⊢ B 1 1 (s - x) x (2 * j + 1) • … = B 1 1 (s - x) x (2 * j + 1) • 0
  · rw [(sp 1 1).zero (by omega)]; /-> ⊢ 0 • brk (cs 1 1) (sn 1 1) ee ee (2 * j + 1) (s - x + x - (2 * j + 1)) = 0 • 0 -/ simp
lemma rd_cl {a k s} (ha : a < C) (h4 : ms a ≠ 4) (h : ms a = 3 → s + k < size 6 ∧ s ≤ 2 * Hn) :
    rd k (cl a (s + k)) = ∑ b ∈ range C, (if ms a = ms b + 1 then kap a k s b else 0) • cl b s := by
  have := kinds fa ha; have sm := small fa
  --> this : ms a < 5 ∧ lv a < M ∧ (ms a < 2 ∨ a < 2 → ms a = a ∧ lv a = 0) ∧ (ms a = 2 → a < Hn + 2 ∧ lv a + 3 = 2 * a)
  --> sm : 2 ≤ C ∧ ms 0 = 0 ∧ lv 0 = 0 ∧ ms 1 = 1 ∧ lv 1 = 0
  obtain e | e | e | e : ms a = 0 ∨ ms a = 1 ∨ ms a = 2 ∨ ms a = 3 := by omega
  · simp [((cl_hom fa ha _).rd k).neg (by omega), e]
  · obtain rfl : a = 1 := by omega
    --> ⊢ (rd k) (cl 1 (s + k)) = ∑ b ∈ range C, (if ms 1 = ms b + 1 then kap 1 k s b else 0) • cl b s
    rw [only 0 (by omega) fun b hb n => by have := kinds fa hb; rw [if_neg (by omega), zero_smul], cl_one fa]; /-> ⊢ (rd k) (ee (s + k)) = (if ms 1 = ms 0 + 1 then kap 1 k s 0 else 0) • cl 0 s -/ simp [sm, kap, rd_e, cl, tau_zero fa]
  · rw [only 1 (by omega) fun b hb n => by have := kinds fa hb; rw [if_neg (by omega), zero_smul], cl_one fa, rd_pair fa e]; /-> ⊢ kap2 a k s • ee s = (if ms a = ms 1 + 1 then kap a k s 1 else 0) • ee s -/ simp [sm, kap, e]
  obtain ⟨h1, h2⟩ := h e
  --> h1 : s + k < size 6;  h2 : s ≤ 2 * Hn
  have a1 (b) (hb : b < C) : rd k (∑ x ∈ range (s + k + 1), par a (s + k) b x • (cl 1 (s + k - x) * cl b x)) =
      par a (s + k) b s • cl b s + ∑ x ∈ range (s + 1), (par a (s + k) b (x + k) * kap2 b k x) • (ee (s - x) * ee x) := by
    simp only [cl_one fa]; rw [rd_sum (cl_hom fa hb)]
    --> ⊢ (sg ↑(ms b) * par a (s + k) b s) • cl b s + ∑ x ∈ range (s + 1), par a (s + k) b (x + k) • (ee (s - x) * (rd k) (cl b (x + k))) = …
    by_cases m : ms b = 2
    --> m : ms b = 2
    · rw [sg_nat]; /-> ⊢ ((-1) ^ ms b * par a (s + k) b s) • cl b s + … = … -/ simp [m, rd_pair fa m, mul_smul]
    --> m : ¬ms b = 2
    · simp [par, show ms a ≠ ms b + 1 by omega]
  rw [cl_rec fa (by omega), map_sum, each a1, sum_add_distrib, sum_comm, each (n := s + 1) fun x hx => by
    --> x : ℕ;  hx : x < s + 1
    --> ⊢ ∑ x_1 ∈ range C, (par a (s + k) x_1 (x + k) * kap2 x_1 k x) • (ee (s - x) * ee x) = ?m.406 x
    rw [← sum_smul, ← upto fa (p := 2) (by omega) fun b n => by rw [par, if_neg (by omega), zero_mul], ← rest, ee_pair fa (by omega) h2, smul_sum],
    sum_comm, ← sum_add_distrib]
  --> ⊢ ∑ x ∈ range C, (par a (s + k) x s • cl x s + ∑ x_1 ∈ range (s + 1), rest a k s x_1 • (if ms x = 2 then B 1 1 (s - x_1) x_1 (lv x) else 0) • cl x s) = …
  refine each fun b _ => ?_
  --> b : ℕ;  x✝ : b < C
  --> ⊢ par a (s + k) b s • cl b s + ∑ x ∈ range (s + 1), rest a k s x • (if ms b = 2 then B 1 1 (s - x) x (lv b) else 0) • cl b s = …
  simp only [smul_smul, ← sum_smul, ← add_smul]; congr 1
  --> ⊢ (par a (s + k) b s + ∑ i ∈ range (s + 1), rest a k s i * if ms b = 2 then B 1 1 (s - i) i (lv b) else 0) = if ms a = ms b + 1 then kap a k s b else 0
  by_cases m : ms b = 2
  --> m : ms b = 2
  · simp [m, e, kap, kap3, restt, h1]; /-> ⊢ ∑ x ∈ range (s + 1), rest a k s x * B 1 1 (s - x) x (lv b) = ∑ x ∈ range (s + 1), if x ≤ s then rest a k s x * B 1 1 (s - x) x (lv b) else 0 -/ exact each fun x hx => (if_pos (by omega)).symm
  --> m : ¬ms b = 2
  · simp [par, m, show ms a ≠ ms b + 1 by omega]

lemma det_cons {i} (h : i < NS) (n : i ≠ 0) : tl i < i ∧ ln i = ln (tl i) + 1 ∧ sm i = sm (tl i) + hd i ∧ lst i = hd i :: lst (tl i) := by
  obtain ⟨a, b, c⟩ := ((fact_dets fa).2.2.2 i h).resolve_left n; /-> a : tl i < i;  b : ln i = ln (tl i) + 1;  c : sm i = sm (tl i) + hd i -/ exact ⟨a, b, c, by rw [lst, if_pos a]⟩
lemma det_len {i} (h : i < NS) : (lst i).length = ln i ∧ (lst i).sum = sm i ∧ nxt (lst i) = next1 i := by
  induction i using Nat.strong_induction_on with | _ i ih
  --> ih : ∀ m < i, m < NS → (lst m).length = ln m ∧ (lst m).sum = sm m ∧ nxt (lst m) = next1 m
  by_cases n : i = 0
  --> n : i = 0
  · simp [n, lst_zero, (fact_dets fa).2.1, (fact_dets fa).2.2.1, nxt, next1]
  --> n : ¬i = 0
  obtain ⟨a, b, c, d⟩ := det_cons fa h n; have := ih _ a (by omega)
  --> a : tl i < i;  b : ln i = ln (tl i) + 1;  c : sm i = sm (tl i) + hd i;  d : lst i = hd i :: lst (tl i)
  --> this : (lst (tl i)).length = ln (tl i) ∧ (lst (tl i)).sum = sm (tl i) ∧ nxt (lst (tl i)) = next1 (tl i)
  simp [d, nxt, next1, n]; /-> ⊢ (lst (tl i)).length + 1 = ln i ∧ hd i + (lst (tl i)).sum = sm i -/ omega
lemma det_ok {r x i} (h : ok r x i = 1) : r < NS ∧ lst r = x :: lst i ∧ ln r = ln i + 1 := by
  obtain ⟨a, b, rfl, rfl⟩ := is_one.1 h; have := det_cons fa b a.ne'; /-> a : 0 < r;  b : r < NS;  h : ok r (hd r) (tl r) = 1;  this : tl r < r ∧ ln r = ln (tl r) + 1 ∧ sm r = sm (tl r) + hd r ∧ lst r = hd r :: lst (tl r)  ⊢ r < NS ∧ lst r = hd r :: lst (tl r) ∧ ln r = ln (tl r) + 1 -/ tauto
lemma det_all {S : List ℕ} (h : S.Pairwise (· > ·)) (k : S.length < 6) (l : S ≠ [] → S.sum < cap S.length) : ∃ i < NS, lst i = S := by
  induction S with
  --> h : List.Pairwise (fun x1 x2 => x1 > x2) [];  k : [].length < 6;  l : [] ≠ [] → [].sum < cap [].length
  --> ⊢ ∃ i < NS, lst i = []
  | nil => exact ⟨0, (fact_dets fa).1, lst_zero⟩
  | cons a S ih =>
    --> a : ℕ
    --> ih : List.Pairwise (fun x1 x2 => x1 > x2) S → S.length < 6 → (S ≠ [] → S.sum < cap S.length) → ∃ i < NS, lst i = S
    --> h : List.Pairwise (fun x1 x2 => x1 > x2) (a :: S);  k : (a :: S).length < 6
    --> l : a :: S ≠ [] → (a :: S).sum < cap (a :: S).length  ⊢ ∃ i < NS, lst i = a :: S
    replace l := l (by simp); simp only [List.length_cons, List.sum_cons, List.pairwise_cons] at k l h
    --> k : S.length + 1 < 6;  l : a + S.sum < cap (S.length + 1)
    --> h : (∀ a' ∈ S, a > a') ∧ List.Pairwise (fun x1 x2 => x1 > x2) S
    obtain ⟨i, hi, rfl⟩ := ih h.2 (by omega) fun n => by have := (fact_caps fa).2.2.2 S.length (by omega); have := List.length_pos_iff.2 n; /-> n : S ≠ [];  this✝ : cap S.length ≤ M ∧ (S.length = 0 ∨ cap (S.length + 1) ≤ cap S.length);  this : 0 < S.length  ⊢ S.sum < cap S.length -/ omega
    --> i : ℕ;  hi : i < NS
    --> ih : List.Pairwise (fun x1 x2 => x1 > x2) (lst i) → (lst i).length < 6 → (lst i ≠ [] → (lst i).sum < cap (lst i).length) → ∃ i_1 < NS, lst i_1 = lst i
    --> k : (lst i).length + 1 < 6;  l : a + (lst i).sum < cap ((lst i).length + 1)
    --> h : (∀ a' ∈ lst i, a > a') ∧ List.Pairwise (fun x1 x2 => x1 > x2) (lst i)
    --> ⊢ ∃ i_1 < NS, lst i_1 = a :: lst i
    obtain ⟨e1, e2, e3⟩ := det_len fa hi
    --> e1 : (lst i).length = ln i;  e2 : (lst i).sum = sm i;  e3 : nxt (lst i) = next1 i
    have : nxt (lst i) ≤ a := by generalize lst i = S at h; cases S; /-> h : (∀ a' ∈ [], a > a') ∧ List.Pairwise (fun x1 x2 => x1 > x2) []  ⊢ nxt [] ≤ a -/ exacts [Nat.zero_le _, h.1 _ (by simp)]
    have := det_ok fa (((fact_cons fa) i hi a (by rw [e1] at l; omega)).resolve_left (by omega))
    --> this : cn a i < NS ∧ lst (cn a i) = a :: lst i ∧ ln (cn a i) = ln i + 1
    exact ⟨_, this.1, this.2.1⟩
lemma det_co {i k l z} (hi : i < NS) (h : Hom k l z) (n : k ≠ ln i ∨ l ≠ sm i) : co (lst i) z = 0 :=
  by_contra fun c => by have := h.co c; have := det_len fa hi; /-> this✝ : k = ↑(lst i).length ∧ l = ↑(lst i).sum;  this : (lst i).length = ln i ∧ (lst i).sum = sm i ∧ nxt (lst i) = next1 i  ⊢ False -/ omega
lemma det_split {i} (hi : i < NS) {r : ℕ} {l z} (h : Hom r l z) (x) :
    Dl (lst i) (x * z) = ∑ m ∈ range (2 ^ ln i), (-1 : ℝ) ^ (r * ln (sa i m) + se i m) • (Dl (lst (sa i m)) x * Dl (lst (sb i m)) z) := by
  induction i using Nat.strong_induction_on with | _ i ih
  --> ih : ∀ m < i, m < NS → (Dl (lst m)) (x * z) = ∑ m_1 ∈ range (2 ^ ln m), (-1) ^ (r * ln (sa m m_1) + se m m_1) • ((Dl (lst (sa m m_1))) x * (Dl (lst (sb m m_1))) z)
  have s := (fact_splits fa) i hi
  --> s : ∀ m < 2 ^ ln i, sa i m ≤ i ∧ sb i m ≤ i ∧ sm (sa i m) + sm (sb i m) = sm i ∧ if i = 0 then se i m = 0 else if m % 2 = 0 then sa i m = sa (tl i) (m / 2) ∧ ok (sb i m) (hd i) (sb (tl i) (m / 2)) = 1 ∧ se i m = se (tl i) (m / 2) else sb i m = sb (tl i) (m / 2) ∧ ok (sa i m) (hd i) (sa (tl i) (m / 2)) = 1 ∧ se i m = se (tl i) (m / 2) + ln (sb i m)
  by_cases n : i = 0
  --> n : i = 0
  · subst n; have := s 0 (by positivity); simp at this; simp [(fact_dets fa).2.1, this, lst_zero]
  --> n : ¬i = 0
  obtain ⟨a, b, -, d⟩ := det_cons fa hi n
  --> a : tl i < i;  b : ln i = ln (tl i) + 1;  d : lst i = hd i :: lst (tl i)
  rw [b, pow_succ] at s ⊢; rw [d, Dl_cons, ih _ a (by omega), sum_two, map_sum]; refine each fun m hm => ?_
  --> s : ∀ m < 2 ^ ln (tl i) * 2, …;  m : ℕ;  hm : m < 2 ^ ln (tl i)
  --> ⊢ (rd (hd i)) ((-1) ^ (r * ln (sa (tl i) m) + se (tl i) m) • ((Dl (lst (sa (tl i) m))) x * (Dl (lst (sb (tl i) m))) z)) = (-1) ^ (r * ln (sa i (2 * m)) + se i (2 * m)) • ((Dl (lst (sa i (2 * m)))) x * (Dl (lst (sb i (2 * m)))) z) + (-1) ^ (r * ln (sa i (2 * m + 1)) + se i (2 * m + 1)) • ((Dl (lst (sa i (2 * m + 1)))) x * (Dl (lst (sb i (2 * m + 1)))) z)
  have u := (s (2 * m) (by omega)).2.2.2; have v := (s (2 * m + 1) (by omega)).2.2.2
  --> u : if i = 0 then se i (2 * m) = 0 else if 2 * m % 2 = 0 then sa i (2 * m) = sa (tl i) (2 * m / 2) ∧ ok (sb i (2 * m)) (hd i) (sb (tl i) (2 * m / 2)) = 1 ∧ se i (2 * m) = se (tl i) (2 * m / 2) else sb i (2 * m) = sb (tl i) (2 * m / 2) ∧ ok (sa i (2 * m)) (hd i) (sa (tl i) (2 * m / 2)) = 1 ∧ se i (2 * m) = se (tl i) (2 * m / 2) + ln (sb i (2 * m))
  --> v : if i = 0 then se i (2 * m + 1) = 0 else if (2 * m + 1) % 2 = 0 then sa i (2 * m + 1) = sa (tl i) ((2 * m + 1) / 2) ∧ ok (sb i (2 * m + 1)) (hd i) (sb (tl i) ((2 * m + 1) / 2)) = 1 ∧ se i (2 * m + 1) = se (tl i) ((2 * m + 1) / 2) else sb i (2 * m + 1) = sb (tl i) ((2 * m + 1) / 2) ∧ ok (sa i (2 * m + 1)) (hd i) (sa (tl i) ((2 * m + 1) / 2)) = 1 ∧ se i (2 * m + 1) = se (tl i) ((2 * m + 1) / 2) + ln (sb i (2 * m + 1))
  rw [if_neg n, if_pos (by omega), show 2 * m / 2 = m by omega] at u; rw [if_neg n, if_neg (by omega), show (2 * m + 1) / 2 = m by omega] at v
  --> u : sa i (2 * m) = sa (tl i) m ∧ ok (sb i (2 * m)) (hd i) (sb (tl i) m) = 1 ∧ se i (2 * m) = se (tl i) m
  --> v : sb i (2 * m + 1) = sb (tl i) m ∧ ok (sa i (2 * m + 1)) (hd i) (sa (tl i) m) = 1 ∧ se i (2 * m + 1) = se (tl i) m + ln (sb i (2 * m + 1))
  have w := ((fact_splits fa) (tl i) (by omega) m hm).2.1
  --> w : sb (tl i) m ≤ tl i
  rw [map_smul, (h.dl _).rd_mul, u.1, (det_ok fa u.2.1).2.1, u.2.2, v.2.2, v.1, (det_ok fa v.2.1).2.1, (det_ok fa v.2.1).2.2, (det_len fa (by omega)).1]
  simp only [Dl_cons, sg_sub, sg_nat]; module
lemma det_lower {i} (hi : i < NS) (z) : dn (Dl · z) (lst i) = ∑ p ∈ range (ln i), rt (lw i p) • Dl (lst (lo i p)) z := by
  induction i using Nat.strong_induction_on with | _ i ih
  --> ih : ∀ m < i, m < NS → dn (fun x => (Dl x) z) (lst m) = ∑ p ∈ range (ln m), rt (lw m p) • (Dl (lst (lo m p))) z
  have s := (fact_lower fa) i hi
  --> s : ∀ p < ln i, lw i p = 0 ∨ lo i p < i ∧ sm (lo i p) + 1 = sm i ∧ (if p = 0 then ok (lo i p) (hd i - 1) (tl i) else ok (lo i p) (hd i) (lo (tl i) (p - 1))) = 1
  by_cases n : i = 0
  --> n : i = 0
  · simp [n, (fact_dets fa).2.1, der, lst_zero]
  --> n : ¬i = 0
  obtain ⟨a, b, -, d⟩ := det_cons fa hi n
  --> a : tl i < i;  b : ln i = ln (tl i) + 1;  d : lst i = hd i :: lst (tl i)
  rw [d, b, sum_range_succ', dn, der]; simp only [Dl_cons, der_map]; rw [← dn, ih _ a (by omega), map_sum, add_comm]; congr 1
  --> ⊢ ∑ x ∈ range (ln (tl i)), (rd (hd i)) (rt (lw (tl i) x) • (Dl (lst (lo (tl i) x))) z) = ∑ k ∈ range (ln (tl i)), rt (lw i (k + 1)) • (Dl (lst (lo i (k + 1)))) z
  · refine each fun p hp => ?_
    --> p : ℕ;  hp : p < ln (tl i)
    --> ⊢ (rd (hd i)) (rt (lw (tl i) p) • (Dl (lst (lo (tl i) p))) z) = rt (lw i (p + 1)) • (Dl (lst (lo i (p + 1)))) z
    have e : lw i (p + 1) = lw (tl i) p := by rw [lw]; /-> ⊢ (if tl i < i then if p + 1 = 0 then if hd i = next1 (tl i) then 0 else hd i else lw (tl i) (p + 1 - 1) else 0) = lw (tl i) p -/ simp [a]
    rcases s (p + 1) (by omega) with c | ⟨-, -, c⟩
    --> c : lw i (p + 1) = 0
    · simp [← e, c, rt]
    --> c : (if p + 1 = 0 then ok (lo i (p + 1)) (hd i - 1) (tl i) else ok (lo i (p + 1)) (hd i) (lo (tl i) (p + 1 - 1))) = 1
    · simp [e, (det_ok fa c).2.1]
  --> ⊢ √↑(hd i) • (rd (hd i - 1)) ((Dl (lst (tl i))) z) = rt (lw i 0) • (Dl (lst (lo i 0))) z
  · have e : lw i 0 = if hd i = nxt (lst (tl i)) then 0 else hd i := by rw [lw, (det_len fa (by omega)).2.2]; /-> ⊢ (if tl i < i then if 0 = 0 then if hd i = next1 (tl i) then 0 else hd i else lw (tl i) (0 - 1) else 0) = if hd i = next1 (tl i) then 0 else hd i -/ simp [a]
    by_cases k : hd i = nxt (lst (tl i))
    --> k : hd i = nxt (lst (tl i))
    · rw [e, if_pos k, k]; /-> ⊢ √↑(nxt (lst (tl i))) • (rd (nxt (lst (tl i)) - 1)) ((Dl (lst (tl i))) z) = rt 0 • (Dl (lst (lo i 0))) z -/ cases lst (tl i) <;> simp [nxt, rt, rd_self]
    --> k : ¬hd i = nxt (lst (tl i))
    rw [if_neg k] at e
    --> e : lw i 0 = hd i
    rcases s 0 (by omega) with c | ⟨-, -, c⟩
    --> c : lw i 0 = 0
    · simp [← e, c, rt]
    --> c : (if 0 = 0 then ok (lo i 0) (hd i - 1) (tl i) else ok (lo i 0) (hd i) (lo (tl i) (0 - 1))) = 1
    · simp [e, rt, (det_ok fa c).2.1]
lemma co_prod {i a b} (hi : i < NS) (ha : a < C) (hb : b < C) (c : ℕ → ℝ) :
    co (lst i) (∑ x ∈ range (sm i + 1), c x • (cl a (sm i - x) * cl b x)) = ∑ m ∈ range (2 ^ ln i), if ln (sa i m) = ms a then
      sgn (ms b * ms a + se i m) * c (sm (sb i m)) * (co (lst (sa i m)) (cl a (sm (sa i m))) * co (lst (sb i m)) (cl b (sm (sb i m)))) else 0 := by
  rw [co_eq]; simp only [map_sum, map_smul, det_split fa hi (cl_hom fa hb _), map_mul, ← co_eq, smul_sum]
  --> ⊢ ∑ x ∈ range (sm i + 1), ∑ x_1 ∈ range (2 ^ ln i), c x • (-1) ^ (ms b * ln (sa i x_1) + se i x_1) • ((co (lst (sa i x_1))) (cl a (sm i - x)) * (co (lst (sb i x_1))) (cl b x)) = …
  rw [sum_comm]; refine each fun m hm => ?_
  --> m : ℕ;  hm : m < 2 ^ ln i
  --> ⊢ ∑ x ∈ range (sm i + 1), c x • (-1) ^ (ms b * ln (sa i m) + se i m) • ((co (lst (sa i m))) (cl a (sm i - x)) * (co (lst (sb i m))) (cl b x)) = …
  obtain ⟨u, v, w, -⟩ := (fact_splits fa) i hi m hm
  --> u : sa i m ≤ i;  v : sb i m ≤ i;  w : sm (sa i m) + sm (sb i m) = sm i
  rw [only (sm (sb i m)) (by omega) fun x _ n => by simp [det_co fa (by omega : sb i m < NS) (cl_hom fa hb x) (by omega)], show sm i - sm (sb i m) = sm (sa i m) by omega]
  --> ⊢ c (sm (sb i m)) • … • … = if ln (sa i m) = ms a then sgn (ms b * ms a + se i m) * c (sm (sb i m)) * ((co (lst (sa i m))) (cl a (sm (sa i m))) * (co (lst (sb i m))) (cl b (sm (sb i m)))) else 0
  split_ifs with e
  --> e : ln (sa i m) = ms a
  --> ⊢ c (sm (sb i m)) • (-1) ^ (ms b * ln (sa i m) + se i m) • ((co (lst (sa i m))) (cl a (sm (sa i m))) * (co (lst (sb i m))) (cl b (sm (sb i m)))) = sgn (ms b * ms a + se i m) * c (sm (sb i m)) * ((co (lst (sa i m))) (cl a (sm (sa i m))) * (co (lst (sb i m))) (cl b (sm (sb i m))))
  · simp only [e, sgn_eq, smul_eq_mul]; /-> ⊢ c (sm (sb i m)) * ((-1) ^ (ms b * ms a + se i m) * …) = (-1) ^ (ms b * ms a + se i m) * c (sm (sb i m)) * … -/ ring
  --> e : ¬ln (sa i m) = ms a
  --> ⊢ c (sm (sb i m)) • (-1) ^ (ms b * ln (sa i m) + se i m) • ((co (lst (sa i m))) (cl a (sm (sa i m))) * (co (lst (sb i m))) (cl b (sm (sb i m)))) = 0
  · simp [det_co fa (by omega : sa i m < NS) (cl_hom fa ha (sm (sa i m))) (by omega)]
lemma co_one {i} (hi : i < NS) (h : ln i = 1) : co (lst i) (cl 1 (sm i)) = 1 := by
  obtain ⟨a, b, -⟩ := det_len fa hi; obtain ⟨x, e⟩ := List.length_eq_one_iff.1 (a.trans h)
  --> a : (lst i).length = ln i;  b : (lst i).sum = sm i;  x : ℕ;  e : lst i = [x]
  simp [← b, e, co_eq, cl_one fa, rd_e]
lemma U_eq {i a} (hi : i < NS) (ha : a < C) : U i a = co (lst i) (cl a (sm i)) := by
  induction i using Nat.strong_induction_on generalizing a with | _ i ih
  --> ih : ∀ m < i, ∀ {a : ℕ}, m < NS → a < C → U m a = (co (lst m)) (cl a (sm m))
  have k := kinds fa ha; have s := small fa
  --> k : ms a < 5 ∧ lv a < M ∧ (ms a < 2 ∨ a < 2 → ms a = a ∧ lv a = 0) ∧ (ms a = 2 → a < Hn + 2 ∧ lv a + 3 = 2 * a)
  --> s : 2 ≤ C ∧ ms 0 = 0 ∧ lv 0 = 0 ∧ ms 1 = 1 ∧ lv 1 = 0
  rw [U]; split_ifs with c d e
  --> c : ln i ≠ ms a ∨ sm i < lv a  ⊢ 0 = (co (lst i)) (cl a (sm i))
  · rcases c with c | c; /-> c : ln i ≠ ms a -/ exacts [(det_co fa hi (cl_hom fa ha _) (by omega)).symm, by simp [cl_lt c]]
  --> c : ¬(ln i ≠ ms a ∨ sm i < lv a);  d : a < 2  ⊢ 1 = (co (lst i)) (cl a (sm i))
  · obtain rfl | rfl : a = 0 ∨ a = 1 := by omega
    --> ⊢ 1 = (co (lst i)) (cl 0 (sm i))
    · obtain ⟨a, b, -⟩ := det_len fa hi
      --> a : (lst i).length = ln i;  b : (lst i).sum = sm i
      simp [← b, List.length_eq_zero_iff.1 (by omega : (lst i).length = 0), co_eq, cl, s, tau_zero fa]
    --> ⊢ 1 = (co (lst i)) (cl 1 (sm i))
    · exact (co_one fa hi (by omega)).symm
  --> c : ¬(ln i ≠ ms a ∨ sm i < lv a);  d : ¬a < 2;  e : sm i = lv a
  --> ⊢ (∑ m ∈ range (2 ^ ln i), if sb i m < i ∧ ln (sa i m) = 1 then sgn (ms a - 1 + se i m) * ∑ b ∈ range (ce (ms a - 1)), par a (sm i) b (sm (sb i m)) * U (sb i m) b else 0) = (co (lst i)) (cl a (sm i))
  · rw [cl_rec fa (by omega), map_sum, each (n := C) fun b hb => co_prod fa hi s.1 hb _, sum_comm]; refine each fun m hm => ?_
    --> m : ℕ;  hm : m < 2 ^ ln i
    --> ⊢ (if sb i m < i ∧ ln (sa i m) = 1 then … else 0) = ∑ x ∈ range C, if ln (sa i m) = ms 1 then sgn (ms x * ms 1 + se i m) * par a (sm i) x (sm (sb i m)) * ((co (lst (sa i m))) (cl 1 (sm (sa i m))) * (co (lst (sb i m))) (cl x (sm (sb i m)))) else 0
    obtain ⟨u, v, -⟩ := (fact_splits fa) i hi m hm
    --> u : sa i m ≤ i;  v : sb i m ≤ i
    rw [s.2.2.2.1]; by_cases l : ¬ln (sa i m) = 1
    --> l : ¬ln (sa i m) = 1
    --> ⊢ … = ∑ x ∈ range C, if ln (sa i m) = 1 then sgn (ms x * 1 + se i m) * par a (sm i) x (sm (sb i m)) * … else 0
    · simp [l]
    --> l : ¬¬ln (sa i m) = 1
    --> ⊢ … = ∑ x ∈ range C, if ln (sa i m) = 1 then sgn (ms x * 1 + se i m) * par a (sm i) x (sm (sb i m)) * … else 0
    replace l := not_not.1 l; simp only [l, and_true, if_true, co_one fa (by omega) l]
    --> l : ln (sa i m) = 1  ⊢ (if sb i m < i then … else 0) = ∑ x ∈ range C, … * (1 * …)
    split_ifs with g
    --> g : sb i m < i
    --> ⊢ sgn (ms a - 1 + se i m) * ∑ b ∈ range (ce (ms a - 1)), par a (sm i) b (sm (sb i m)) * U (sb i m) b = ∑ x ∈ range C, sgn (ms x * 1 + se i m) * par a (sm i) x (sm (sb i m)) * (1 * (co (lst (sb i m))) (cl x (sm (sb i m))))
    · rw [upto fa (by omega) fun b n => by rw [par, if_neg (by omega), zero_mul], mul_sum]; refine each fun b hb => ?_
      --> b : ℕ;  hb : b < C
      --> ⊢ sgn (ms a - 1 + se i m) * (par a (sm i) b (sm (sb i m)) * U (sb i m) b) = sgn (ms b * 1 + se i m) * par a (sm i) b (sm (sb i m)) * (1 * (co (lst (sb i m))) (cl b (sm (sb i m))))
      by_cases n : ms a = ms b + 1
      --> n : ms a = ms b + 1
      · simp [ih _ g (by omega) hb, n, mul_assoc]
      --> n : ¬ms a = ms b + 1
      · simp [par, n]
    --> g : ¬sb i m < i
    --> ⊢ 0 = ∑ x ∈ range C, sgn (ms x * 1 + se i m) * par a (sm i) x (sm (sb i m)) * (1 * (co (lst (sb i m))) (cl x (sm (sb i m))))
    · refine (vanish fun b hb => ?_).symm
      --> b : ℕ;  hb : b < C
      --> ⊢ sgn (ms b * 1 + se i m) * par a (sm i) b (sm (sb i m)) * (1 * (co (lst (sb i m))) (cl b (sm (sb i m)))) = 0
      by_cases n : ms a = ms b + 1
      --> n : ms a = ms b + 1
      · simp [show sb i m = i by omega, det_co fa hi (cl_hom fa hb (sm i)) (by omega)]
      --> n : ¬ms a = ms b + 1
      · simp [par, n]
  --> c : ¬(ln i ≠ ms a ∨ sm i < lv a);  d : ¬a < 2;  e : ¬sm i = lv a
  --> ⊢ (∑ p ∈ range (ln i), if lo i p < i then rt (lw i p) * U (lo i p) a else 0) / (rt (ms a) * rt (sm i - lv a)) = (co (lst i)) (cl a (sm i))
  · obtain ⟨j, hj⟩ : ∃ j, sm i = lv a + (j + 1) := ⟨sm i - lv a - 1, by omega⟩
    have := co_up (lst i) (tau a j)
    --> this : (co (lst i)) (Up (tau a j)) = eps (dn (fun x => (Dl x) (tau a j)) (lst i))
    have p : 0 < ms a := by omega
    rw [(tower fa ha).up, det_lower fa hi, map_smul, map_sum] at this
    --> this : (√↑(ms a) * √(↑j + 1)) • (co (lst i)) (tau a (j + 1)) = ∑ x ∈ range (ln i), eps (rt (lw i x) • (Dl (lst (lo i x))) (tau a j))
    rw [cl_eq hj, show sm i - lv a = j + 1 by omega, rt, rt, div_eq_iff (by positivity), mul_comm, Nat.cast_succ, ← smul_eq_mul, this]
    --> ⊢ … = ∑ x ∈ range (ln i), eps (rt (lw i x) • (Dl (lst (lo i x))) (tau a j))
    refine each fun p hp => ?_
    --> p : ℕ;  hp : p < ln i
    --> ⊢ (if lo i p < i then rt (lw i p) * U (lo i p) a else 0) = eps (rt (lw i p) • (Dl (lst (lo i p))) (tau a j))
    rcases (fact_lower fa) i hi p hp with c | ⟨c, d, -⟩
    --> c : lw i p = 0
    · simp [c, rt]
    --> c : lo i p < i;  d : sm (lo i p) + 1 = sm i
    · rw [if_pos c, ih _ c (by omega) ha, cl_eq (j := j) (by omega), map_smul]; /-> ⊢ rt (lw i p) * (co (lst (lo i p))) (tau a j) = rt (lw i p) • eps ((Dl (lst (lo i p))) (tau a j)) -/ rfl

/-- Two clusters with the relative angular momentum `l` in all, and their centre of mass at rest. -/
def zz (l a b : ℕ) : Ex := if l < lv a + lv b then 0 else brk (cs (ms a) (ms b)) (sn (ms a) (ms b)) (tau a) (tau b) (l - (lv a + lv b)) 0
lemma coord_eq {i a b} (hi : i < NS) (ha : a < C) (hb : b < C) (h : lv a + lv b ≤ sm i) : coord a b (sm i - (lv a + lv b)) i = co (lst i) (zz (sm i) a b) := by
  rw [zz, if_neg (by omega), brk_cl (S := sm i) (by omega), co_prod fa hi ha hb]; refine each fun m hm => ?_
  --> m : ℕ;  hm : m < 2 ^ ln i  ⊢ (long)
  obtain ⟨u, v, -⟩ := (fact_splits fa) i hi m hm
  --> u : sa i m ≤ i;  v : sb i m ≤ i  ⊢ (long)
  rw [U_eq fa (by omega) ha, U_eq fa (by omega) hb, lev]
  by_cases c : sm (sa i m) < lv a
  --> c : sm (sa i m) < lv a  ⊢ (long)
  · simp [cl_lt c]
  --> c : ¬sm (sa i m) < lv a  ⊢ (long)
  · split_ifs <;> first | ring1 | omega
lemma exists_basis {k l} (hk : k < 6) (hl : l < M) : ∃ θ : ℕ → Ex, ∀ p, sound k l p = 1 → zz l (pa p) (pb p) = ∑ g ∈ range (npv k l), X g p • θ g := by
  by_cases hc : ¬l < cap k
  --> hc : ¬l < cap k
  · exact ⟨0, fun p h => (hc (is_one.1 h).2.2.2.2.2).elim⟩
  --> hc : ¬¬l < cap k
  let K : Submodule ℝ Ex := ⟨⟨⟨{z | Hom k l z ∧ Dn z = 0}, fun a b => ⟨a.1.add b.1, by rw [map_add, a.2, b.2, add_zero]⟩⟩, ⟨.zero, map_zero _⟩⟩,
    fun r _ a => ⟨a.1.smul r, by rw [map_smul, a.2, smul_zero]⟩⟩
  obtain ⟨G, hG⟩ := LinearMap.exists_leftInverse_of_injective (LinearMap.pi fun g : Fin (npv k l) => co (lst (pv k l g)) ∘ₗ K.subtype) (LinearMap.ker_eq_bot'.2 fun z h =>
    Subtype.ext (z.2.1.pivot z.2.2 fun S st pv => by_contra fun n => by
      --> z : ↥K;  h : (LinearMap.pi fun g => co (lst (Numerics.pv k l ↑g)) ∘ₗ K.subtype) z = 0;  S : List ℕ
      --> st : List.Pairwise (fun x1 x2 => x1 > x2) S;  pv : ∀ (a : ℕ) (T : List ℕ), S = a :: T → a = nxt T
      --> n : ¬(co S) ↑z = 0  ⊢ False
      obtain ⟨e1, e2⟩ := z.2.1.co n; rw [Nat.cast_inj] at e1 e2
      --> e1 : k = S.length;  e2 : l = S.sum
      obtain ⟨i, hi, rfl⟩ := det_all fa st (by omega) fun _ => by rw [← e1]; /-> x✝ : S ≠ []  ⊢ S.sum < cap k -/ omega
      --> i : ℕ;  hi : i < NS;  st : List.Pairwise (fun x1 x2 => x1 > x2) (lst i)
      --> pv : ∀ (a : ℕ) (T : List ℕ), lst i = a :: T → a = nxt T;  n : ¬(co (lst i)) ↑z = 0
      --> e1 : k = (lst i).length;  e2 : l = (lst i).sum
      obtain ⟨a, b, -⟩ := det_len fa hi
      --> a : (lst i).length = ln i;  b : (lst i).sum = sm i
      obtain ⟨g, hg, e⟩ := exists_ne_zero_of_sum_ne_zero (((fact_pivots fa) i hi).resolve_left fun ⟨z, c⟩ => by
        --> h : (LinearMap.pi fun g => co (lst (Numerics.pv k l ↑g)) ∘ₗ K.subtype) z✝ = 0
        --> n : ¬(co (lst i)) ↑z✝ = 0;  x✝ : i ≠ 0 ∧ hd i ≠ next1 (tl i);  z : i ≠ 0;  c : hd i ≠ next1 (tl i)
        obtain ⟨a, -, -, d⟩ := det_cons fa hi z; /-> a : tl i < i;  d : lst i = hd i :: lst (tl i) -/ exact c ((pv _ _ d).trans (det_len fa (by omega)).2.2))
      --> g : ℕ;  hg : g ∈ range (npv (ln i) (sm i))
      --> e : (if Numerics.pv (ln i) (sm i) g = i then 1 else 0) ≠ 0
      rw [← a, ← b, ← e1, ← e2] at hg e
      --> hg : g ∈ range (npv k l);  e : (if Numerics.pv k l g = i then 1 else 0) ≠ 0
      exact n ((ite_ne_right_iff.1 e).1 ▸ congrFun h ⟨g, mem_range.1 hg⟩)))
  --> G : (Fin (npv k l) → ℝ) →ₗ[ℝ] ↥K
  --> hG : (G ∘ₗ LinearMap.pi fun g => co (lst (pv k l ↑g)) ∘ₗ K.subtype) = LinearMap.id
  refine ⟨fun g => G fun j => if g = j then 1 else 0, fun p h => ?_⟩
  --> p : ℕ;  h : sound k l p = 1
  --> ⊢ zz l (pa p) (pb p) = ∑ g ∈ range (npv k l), X g p • (fun g => ↑(G fun j => if g = ↑j then 1 else 0)) g
  obtain ⟨ha, hb, e1, e2, s, -⟩ := is_one.1 h
  --> ha : pa p < C;  hb : pb p < C;  e1 : pl p = l;  e2 : ms (pa p) + ms (pb p) = k
  --> s : lv (pa p) + lv (pb p) ≤ l
  have t := (tower fa ha).join (tower fa hb) (l - (lv (pa p) + lv (pb p)))
  --> t : Tower (ms (pa p) + ms (pb p)) (lv (pa p) + lv (pb p) + (l - (lv (pa p) + lv (pb p)))) (brk (cs (ms (pa p)) (ms (pb p))) (sn (ms (pa p)) (ms (pb p))) (tau (pa p)) (tau (pb p)) (l - (lv (pa p) + lv (pb p))))
  have m : zz l (pa p) (pb p) ∈ K := by rw [zz, if_neg (by omega)]; /-> ⊢ brk (cs (ms (pa p)) (ms (pb p))) (sn (ms (pa p)) (ms (pb p))) (tau (pa p)) (tau (pb p)) (l - (lv (pa p) + lv (pb p))) 0 ∈ K -/ exact ⟨(t.hom 0).cast (by omega), by simp [t.dn]⟩
  have := congrArg K.subtype (LinearMap.congr_fun hG ⟨_, m⟩)
  --> this : K.subtype ((G ∘ₗ LinearMap.pi fun g => co (lst (pv k l ↑g)) ∘ₗ K.subtype) ⟨zz l (pa p) (pb p), m⟩) = K.subtype (LinearMap.id ⟨zz l (pa p) (pb p), m⟩)
  rw [LinearMap.comp_apply, LinearMap.pi_apply_eq_sum_univ, map_sum] at this
  --> this : ∑ x, K.subtype ((LinearMap.pi …) ⟨zz l (pa p) (pb p), m⟩ x • G fun j => if x = j then 1 else 0) = …
  rw [sum_range]; refine this.symm.trans (sum_congr rfl fun g _ => ?_)
  --> g : Fin (npv k l);  x✝ : g ∈ univ
  --> ⊢ K.subtype ((LinearMap.pi fun g => co (lst (pv k l ↑g)) ∘ₗ K.subtype) ⟨zz l (pa p) (pb p), m⟩ g • G fun j => if g = j then 1 else 0) = X (↑g) p • … ↑g
  obtain ⟨u, v⟩ := (fact_pvs fa) l hl k hk g g.2
  --> u : pv k l ↑g < NS;  v : sm (pv k l ↑g) = l
  have c := coord_eq fa u ha hb (by omega); rw [v] at c
  --> c : coord (pa p) (pb p) (l - (lv (pa p) + lv (pb p))) (pv k l ↑g) = (co (lst (pv k l ↑g))) (zz l (pa p) (pb p))
  simp [X, pk, e1, e2, c, Fin.val_inj]

end QH
end

/-! The sum of squares, in terms of products of two clusters. -/
noncomputable section
open Finset Numerics TensorProduct
namespace QH
variable {ν : ℝ} {y : List ℕ → List ℕ → ℝ}

def rowOp (f a b : ℕ) : Op := ∑ s ∈ range M, cof f a b s • (cl a s ⊗ₜ cl b (s + jj f - M))
def OO (f p : ℕ) : Op := ∑ a ∈ range C, ∑ b ∈ range C, if ms a = p then rowOp f a b else 0
lemma cof_zero {f a b s} (h : ¬(ms b + 1 = ms a + qq f ∧ lv a ≤ s ∧ s < na f (ms a) ∧ lv b + M ≤ s + jj f)) : cof f a b s = 0 :=
  if_neg fun c => h (is_one.1 c)
lemma flip_sum {E} [AddCommMonoid E] (m n : ℕ) (g : ℕ → ℕ → E) : ∑ i ∈ range m, ∑ j ∈ range n, g i j = ∑ j ∈ range n, ∑ i ∈ range m, g i j := sum_comm
/-- The coefficient of `⟨(a2, b1) | (a1, b2)⟩` at `l`, from the fully normal-ordered square of the operator `f`. -/
def core (f l a2 b1 a1 b2 : ℕ) : ℝ := ∑ u ∈ range (gn f a1 b1), ∑ v ∈ range (gn f a2 b2),
  if l + u + v ≤ ga f a2 + gb f a1 b1 + (lv a2 + lv b1) then (-1) ^ (ms a1 * ms a2 + (1 - qq f)) * gval f a1 b1 u * gval f a2 b2 v *
    (B (ms a2) (ms b1) (ga f a2 - v) (gb f a1 b1 - u) (l - (lv a2 + lv b1)) * B (ms a1) (ms b2) (ga f a1 - u) (gb f a2 b2 - v) (l - (lv a1 + lv b2))) else 0
lemma gn_pos {f x z u} (h : u < gn f x z) : ms z = ms x + gq f ∧ ga f x + lv x + 1 = gA f (ms x) ∧ gb f x z + lv z + 1 = gB f (ms x) ∧
    u ≤ ga f x ∧ u ≤ gb f x z := by unfold gn at h; unfold ga gb; /-> h : u < if ms z = ms x + gq f then min (gA f (ms x) - lv x) (gB f (ms x) - lv z) else 0  ⊢ ms z = ms x + gq f ∧ gA f (ms x) - lv x - 1 + lv x + 1 = gA f (ms x) ∧ gB f (ms x) - lv z - 1 + lv z + 1 = gB f (ms x) ∧ u ≤ gA f (ms x) - lv x - 1 ∧ u ≤ gB f (ms x) - lv z - 1 -/ split_ifs at h <;> omega
lemma gn_both {f x z u x' z' v} (h : u < gn f x z) (k : v < gn f x' z') : gA f (ms x) + gB f (ms x') = gA f (ms x') + gB f (ms x) := by
  obtain ⟨-, a, b, -⟩ := gn_pos h; obtain ⟨-, c, d, -⟩ := gn_pos k; simp only [gA, gB, nb] at *; split_ifs at * <;> omega
lemma core_symm (f l a2 b1 a1 b2) : core f l a2 b1 a1 b2 = core f l a1 b2 a2 b1 := by
  rw [core, sum_comm]; refine each fun v hv => each fun u hu => ?_
  --> v : ℕ;  hv : v < gn f a2 b2;  u : ℕ;  hu : u < gn f a1 b1  ⊢ (long)
  have := gn_pos hv; have := gn_pos hu; have := gn_both hu hv; /-> this✝¹ : ms b2 = ms a2 + gq f ∧ ga f a2 + lv a2 + 1 = gA f (ms a2) ∧ gb f a2 b2 + lv b2 + 1 = gB f (ms a2) ∧ v ≤ ga f a2 ∧ v ≤ gb f a2 b2;  this✝ : ms b1 = ms a1 + gq f ∧ ga f a1 + lv a1 + 1 = gA f (ms a1) ∧ gb f a1 b1 + lv b1 + 1 = gB f (ms a1) ∧ u ≤ ga f a1 ∧ u ≤ gb f a1 b1;  this : gA f (ms a1) + gB f (ms a2) = gA f (ms a2) + gB f (ms a1)  ⊢ (long) -/ exact if_congr (by omega) (by ring) rfl
lemma core_ne {f l a2 b1 a1 b2} (h : core f l a2 b1 a1 b2 ≠ 0) : 0 < gn f a1 b1 ∧ 0 < gn f a2 b2 ∧ l ≤ ga f a2 + gb f a1 b1 + (lv a2 + lv b1) := by
  contrapose! h; /-> h : 0 < gn f a1 b1 → 0 < gn f a2 b2 → ga f a2 + gb f a1 b1 + (lv a2 + lv b1) < l  ⊢ core f l a2 b1 a1 b2 = 0 -/ exact vanish fun u _ => vanish fun v _ => if_neg (by omega)

variable (fa : Facts)
include fa
lemma cof_child {g a b s} (hg : g < F) (n : km g ≠ M) (ha : a < C) (hb : b < C) (hs : lv a ≤ s) (h0 : ms a = 0 → s = 0) :
    cof g a b s = ∑ c ∈ range C, if ms c = ms a + 1 then cof (pf g) c b (s + km g) * kap c (km g) s a else 0 := by
  obtain ⟨hf, -, eq, ej, en⟩ := ((fact_parent fa) g hg).resolve_left n
  --> hf : pf g < F;  eq : qq g = qq (pf g) + 1;  ej : jj g = jj (pf g) + km g
  --> en : ∀ p < 4, na g p = if p = 0 then min 1 (na (pf g) (p + 1) - km g) else na (pf g) (p + 1) - km g
  have st {f a s} (hf : f < F) (ha : a < C) (h : has f a b s = 1) :=
    is_one.1 ((((fact_stored fa) f hf a ha s (is_one.1 h).2.2.1).resolve_left (is_one.1 h).2.1.not_gt b hb).resolve_left (by omega))
  --> st : ∀ {f a s : ℕ}, f < F → a < C → has f a b s = 1 → df (idx f a b s) = f ∧ da (idx f a b s) = a ∧ db (idx f a b s) = b ∧ ds (idx f a b s) = s ∧ thr (ms a + ms b + 1) ≤ idx f a b s ∧ idx f a b s < thr (ms a + ms b)
  by_cases h : has g a b s = 1
  --> h : has g a b s = 1
  · obtain ⟨e1, e2, e3, e4, t, -⟩ := st hg ha h
    --> e1 : df (idx g a b s) = g;  e2 : da (idx g a b s) = a;  e3 : db (idx g a b s) = b
    --> e4 : ds (idx g a b s) = s;  t : thr (ms a + ms b + 1) ≤ idx g a b s
    have v := is_one.1 h; have k := (kinds fa ha).1
    --> v : ms b + 1 = ms a + qq g ∧ lv a ≤ s ∧ s < na g (ms a) ∧ lv b + M ≤ s + jj g;  k : ms a < 5
    rw [cof, if_pos h, VT]; simp only [source, e1, e2, e3, e4, if_neg n]
    --> ⊢ (∑ x ∈ range (ce (ms a + 1)), if (if has (pf g) x b (s + km g) = 1 then idx (pf g) x b (s + km g) else idx g a b s) < idx g a b s then VT (if has (pf g) x b (s + km g) = 1 then idx (pf g) x b (s + km g) else idx g a b s) * kap x (km g) s a else 0) = …
    rw [upto fa (by omega) fun c e => by rw [if_neg (c := has _ _ _ _ = 1) fun h => by have := is_one.1 h; omega, if_neg (lt_irrefl _)]]
    --> ⊢ (∑ b_1 ∈ range C, if (if has (pf g) b_1 b (s + km g) = 1 then idx (pf g) b_1 b (s + km g) else idx g a b s) < idx g a b s then VT (if has (pf g) b_1 b (s + km g) = 1 then idx (pf g) b_1 b (s + km g) else idx g a b s) * kap b_1 (km g) s a else 0) = …
    refine each fun c hc => ?_
    --> c : ℕ;  hc : c < C
    --> ⊢ (if (if has (pf g) c b (s + km g) = 1 then idx (pf g) c b (s + km g) else idx g a b s) < idx g a b s then VT (if has (pf g) c b (s + km g) = 1 then idx (pf g) c b (s + km g) else idx g a b s) * kap c (km g) s a else 0) = …
    by_cases d : has (pf g) c b (s + km g) = 1
    --> d : has (pf g) c b (s + km g) = 1
    · have m : ms c = ms a + 1 := by have := is_one.1 d; /-> this : ms b + 1 = ms c + qq (pf g) ∧ lv c ≤ s + km g ∧ s + km g < na (pf g) (ms c) ∧ lv b + M ≤ s + km g + jj (pf g) -/ omega
      have := (st hf hc d).2.2.2.2.2; rw [m, add_right_comm] at this
      --> this : idx (pf g) c b (s + km g) < thr (ms a + ms b + 1)
      rw [cof, if_pos d, if_pos d, if_pos m, if_pos (by omega)]
    --> d : ¬has (pf g) c b (s + km g) = 1
    · simp [cof, d]
  --> h : ¬has g a b s = 1
  · rw [cof, if_neg h]; refine (vanish fun c hc => ite_eq_right_iff.2 fun m => ?_).symm
    --> c : ℕ;  hc : c < C;  m : ms c = ms a + 1  ⊢ cof (pf g) c b (s + km g) * kap c (km g) s a = 0
    have := en (ms a) (by have := kinds fa hc; /-> this : ms c < 5 ∧ lv c < M ∧ (ms c < 2 ∨ c < 2 → ms c = c ∧ lv c = 0) ∧ (ms c = 2 → c < Hn + 2 ∧ lv c + 3 = 2 * c)  ⊢ ms a < 4 -/ omega)
    --> this : na g (ms a) = if ms a = 0 then min 1 (na (pf g) (ms a + 1) - km g) else na (pf g) (ms a + 1) - km g
    rw [cof_zero fun d => h (is_one.2 (by rw [m] at d; split_ifs at this <;> omega)), zero_mul]
lemma ro_row {f a} (hf : f < F) (ha : a < C) (b k) : ro k (rowOp f a b) = ∑ c ∈ range C, ∑ s ∈ range M,
    (if ms a = ms c + 1 then cof f a b (s + k) * kap a k s c else 0) • (cl c s ⊗ₜ cl b (s + (jj f + k) - M)) := by
  obtain ⟨-, t1, t2, t3, t4⟩ := (fact_tops fa) f hf
  --> t1 : na f 3 ≤ size 6;  t2 : na f 3 ≤ 2 * Hn + 1;  t3 : na f 4 = 0;  t4 : ∀ p < 5, na f p ≤ M
  have := t4 _ (kinds fa ha).1
  --> this : na f (ms a) ≤ M
  rw [rowOp, ← cut (Nat.le_add_left M k) (fun _ _ => rfl) fun s _ _ => by rw [cof_zero (by omega), zero_smul], map_sum, sum_range_add,
    vanish fun s _ => by simp [((cl_hom fa ha s).rd k).neg (by omega)], zero_add, sum_comm]
  --> ⊢ ∑ x ∈ range M, (ro k) (cof f a b (k + x) • cl a (k + x) ⊗ₜ[ℝ] cl b (k + x + jj f - M)) = ∑ y ∈ range M, ∑ x ∈ range C, (if ms a = ms x + 1 then cof f a b (y + k) * kap a k y x else 0) • cl x y ⊗ₜ[ℝ] cl b (y + (jj f + k) - M)
  refine each fun s _ => ?_
  --> s : ℕ;  x✝ : s < M
  --> ⊢ (ro k) (cof f a b (k + s) • cl a (k + s) ⊗ₜ[ℝ] cl b (k + s + jj f - M)) = ∑ x ∈ range C, (if ms a = ms x + 1 then cof f a b (s + k) * kap a k s x else 0) • cl x s ⊗ₜ[ℝ] cl b (s + (jj f + k) - M)
  rw [add_comm k s]
  --> ⊢ (ro k) (cof f a b (s + k) • cl a (s + k) ⊗ₜ[ℝ] cl b (s + k + jj f - M)) = …
  by_cases c : s + k < na f (ms a)
  --> c : s + k < na f (ms a)
  · rw [map_smul, ro_tmul, rd_cl fa ha (fun e => by rw [e] at c; omega) fun e => by rw [e] at c; omega, sum_tmul, smul_sum, add_assoc, add_comm k]
    --> ⊢ ∑ x ∈ range C, cof f a b (s + k) • ((if ms a = ms x + 1 then kap a k s x else 0) • cl x s) ⊗ₜ[ℝ] cl b (s + (jj f + k) - M) = …
    simp only [← smul_tmul', smul_smul, mul_ite, mul_zero]
  --> c : ¬s + k < na f (ms a)
  · simp [cof_zero (f := f) (a := a) (b := b) (s := s + k) (by omega)]
lemma ro_child {g} (hg : g < F) (n : km g ≠ M) (p) : ro (km g) (OO (pf g) (p + 1)) = OO g p := by
  obtain ⟨hf, -, -, ej, -⟩ := ((fact_parent fa) g hg).resolve_left n
  --> hf : pf g < F;  ej : jj g = jj (pf g) + km g
  rw [OO, OO, sum_comm, map_sum]; conv_rhs => rw [sum_comm]
  --> ⊢ ∑ x ∈ range C, (ro (km g)) (∑ x_1 ∈ range C, if ms x_1 = p + 1 then rowOp (pf g) x_1 x else 0) = ∑ y ∈ range C, ∑ x ∈ range C, if ms x = p then rowOp g x y else 0
  refine each fun b hb => ?_
  --> b : ℕ;  hb : b < C
  --> ⊢ (ro (km g)) (∑ x ∈ range C, if ms x = p + 1 then rowOp (pf g) x b else 0) = ∑ x ∈ range C, if ms x = p then rowOp g x b else 0
  rw [← sum_filter, map_sum, sum_congr rfl fun a ha => ro_row fa hf (mem_range.1 (mem_filter.1 ha).1) b _, sum_comm]; refine each fun a ha => ?_
  --> a : ℕ;  ha : a < C
  --> ⊢ ∑ x ∈ range C with ms x = p + 1, ∑ s ∈ range M, (if ms x = ms a + 1 then cof (pf g) x b (s + km g) * kap x (km g) s a else 0) • cl a s ⊗ₜ[ℝ] cl b (s + (jj (pf g) + km g) - M) = if ms a = p then rowOp g a b else 0
  split_ifs with e
  --> e : ms a = p  ⊢ … = rowOp g a b
  · rw [sum_comm]; refine each fun s _ => ?_
    --> s : ℕ;  x✝ : s < M
    --> ⊢ ∑ x ∈ range C with ms x = p + 1, … = cof g a b s • cl a s ⊗ₜ[ℝ] cl b (s + jj g - M)
    rw [← sum_smul, ej]
    --> ⊢ (∑ i ∈ range C with ms i = p + 1, if ms i = ms a + 1 then cof (pf g) i b (s + km g) * kap i (km g) s a else 0) • … = cof g a b s • cl a s ⊗ₜ[ℝ] cl b (s + (jj (pf g) + km g) - M)
    by_cases c : s < lv a
    --> c : s < lv a
    · simp [cl_lt c]
    --> c : ¬s < lv a
    by_cases d : ms a = 0 → s = 0
    --> d : ms a = 0 → s = 0
    · rw [cof_child fa hg n ha hb (by omega) d, sum_filter]; /-> ⊢ (∑ a_1 ∈ range C, if ms a_1 = p + 1 then if ms a_1 = ms a + 1 then cof (pf g) a_1 b (s + km g) * kap a_1 (km g) s a else 0 else 0) • … = (∑ c ∈ range C, if ms c = ms a + 1 then cof (pf g) c b (s + km g) * kap c (km g) s a else 0) • … -/ simp +contextual [e]
    --> d : ¬(ms a = 0 → s = 0)
    · obtain rfl : a = 0 := by have := kinds fa ha; /-> this : ms a < 5 ∧ lv a < M ∧ (ms a < 2 ∨ a < 2 → ms a = a ∧ lv a = 0) ∧ (ms a = 2 → a < Hn + 2 ∧ lv a + 3 = 2 * a) -/ omega
      --> ⊢ (∑ i ∈ range C with ms i = p + 1, if ms i = ms 0 + 1 then cof (pf g) i b (s + km g) * kap i (km g) s 0 else 0) • cl 0 s ⊗ₜ[ℝ] cl b (s + (jj (pf g) + km g) - M) = cof g 0 b s • cl 0 s ⊗ₜ[ℝ] cl b (s + (jj (pf g) + km g) - M)
      simp [cl, small fa, tau_zero fa, show s ≠ 0 by omega]
  --> e : ¬ms a = p
  --> ⊢ ∑ x ∈ range C with ms x = p + 1, ∑ s ∈ range M, (if ms x = ms a + 1 then cof (pf g) x b (s + km g) * kap x (km g) s a else 0) • cl a s ⊗ₜ[ℝ] cl b (s + (jj (pf g) + km g) - M) = 0
  · exact sum_eq_zero fun c hc => vanish fun s _ => by have := (mem_filter.1 hc).2; /-> c : ℕ;  hc : c ∈ {a ∈ range C | ms a = p + 1};  s : ℕ;  x✝ : s < M;  this : ms c = p + 1  ⊢ (if ms c = ms a + 1 then cof (pf g) c b (s + km g) * kap c (km g) s a else 0) • … = 0 -/ rw [if_neg (by omega), zero_smul]
lemma Liquid.squares (h : Liquid ν y) : 0 ≤ ∑ f ∈ range F, QQ y 0 (OO f) := by
  have e (f) (hf : f < F) : QQ y 0 (OO f) = QQ y (km f) (OO f) - ∑ g ∈ range F, if km g ≠ M ∧ pf g = f then QQ y (km g) (OO g) else 0 := by
    rw [QQ_eq (km f), eq_sub_iff_add_eq]
    --> ⊢ (QQ y 0 (OO f) + …) = QQ y 0 (OO f) + ∑ k ∈ range (km f), QQ y k fun p => (ro k) (OO f (p + 1))
    · congr 1
      --> ⊢ (∑ g ∈ range F, …) = …
      trans ∑ g ∈ range F, ∑ k ∈ range (km f), (if km g ≠ M ∧ pf g = f ∧ km g = k then 1 else 0 : ℕ) • QQ y k fun p => ro k (OO f (p + 1))
      --> ⊢ … = ∑ g ∈ range F, ∑ k ∈ range (km f), (if km g ≠ M ∧ pf g = f ∧ km g = k then 1 else 0) • …
      · refine each fun g hg => ?_
        --> g : ℕ;  hg : g < F  ⊢ (if km g ≠ M ∧ pf g = f then QQ y (km g) (OO g) else 0) = …
        split_ifs with c
        --> c : km g ≠ M ∧ pf g = f  ⊢ QQ y (km g) (OO g) = …
        · obtain ⟨n, rfl⟩ := c
          --> n : km g ≠ M;  hf : pf g < F
          --> ⊢ QQ y (km g) (OO g) = ∑ k ∈ range (km (pf g)), (if km g ≠ M ∧ pf g = pf g ∧ km g = k then 1 else 0) • QQ y k fun p => (ro k) (OO (pf g) (p + 1))
          rw [only (km g) (((fact_parent fa) g hg).resolve_left n).2.1 fun k _ e => by simp [e.symm]]; /-> ⊢ QQ y (km g) (OO g) = (if km g ≠ M ∧ pf g = pf g ∧ km g = km g then 1 else 0) • QQ y (km g) fun p => (ro (km g)) (OO (pf g) (p + 1)) -/ simp [n, ro_child fa hg n]
        --> c : ¬(km g ≠ M ∧ pf g = f)
        --> ⊢ 0 = ∑ k ∈ range (km f), (if km g ≠ M ∧ pf g = f ∧ km g = k then 1 else 0) • QQ y k fun p => (ro k) (OO f (p + 1))
        · exact (vanish fun k _ => by rw [if_neg (by tauto), zero_smul]).symm
      --> ⊢ (∑ g ∈ range F, ∑ k ∈ range (km f), (if km g ≠ M ∧ pf g = f ∧ km g = k then 1 else 0) • …) = ∑ k ∈ range (km f), QQ y k fun p => (ro k) (OO f (p + 1))
      rw [sum_comm]; refine each fun k hk => ?_
      --> k : ℕ;  hk : k < km f  ⊢ (∑ x ∈ range F, (if km x ≠ M ∧ pf x = f ∧ km x = k then 1 else 0) • …) = …
      rw [← sum_smul]; rcases (fact_kids fa) f hf k hk with c | c
      --> c : na f 1 ≤ k ∧ na f 2 ≤ k ∧ na f 3 ≤ k
      --> ⊢ ((∑ i ∈ range F, if km i ≠ M ∧ pf i = f ∧ km i = k then 1 else 0) • …) = …
      · have z (p) : ro k (OO f (p + 1)) = 0 := by
          simp only [OO, map_sum]; refine vanish fun a ha => vanish fun b _ => ?_
          --> a : ℕ;  ha : a < C;  b : ℕ;  x✝ : b < C  ⊢ (ro k) (if ms a = p + 1 then rowOp f a b else 0) = 0
          split_ifs with m
          --> m : ms a = p + 1  ⊢ (ro k) (rowOp f a b) = 0
          · have t := ((fact_tops fa) f hf).2.2.2.1
            --> t : na f 4 = 0
            have : na f (ms a) ≤ k := by have : p < 4 := by have := kinds fa ha; omega
                                         rw [m]; /-> ⊢ na f (p + 1) ≤ k -/ interval_cases p <;> simp [c, t]
            simp [ro_row fa hf ha, fun s => cof_zero (f := f) (a := a) (b := b) (s := s + k) (by omega)]
          --> m : ¬ms a = p + 1  ⊢ (ro k) 0 = 0
          · simp
        simp [z, QQ]
      --> c : (∑ g ∈ range F, if km g ≠ M ∧ pf g = f ∧ km g = k then 1 else 0) = 1
      --> ⊢ ((∑ i ∈ range F, if km i ≠ M ∧ pf i = f ∧ km i = k then 1 else 0) • …) = …
      · rw [c, one_smul]
    --> ⊢ ∀ (k : ℕ), (ro k) (OO f 0) = 0
    · intro k; simp only [OO, map_sum]; refine vanish fun a ha => vanish fun b _ => ?_
      --> k a : ℕ;  ha : a < C;  b : ℕ;  x✝ : b < C  ⊢ (ro k) (if ms a = 0 then rowOp f a b else 0) = 0
      split_ifs with m <;> simp [ro_row fa hf ha, m]
    --> ⊢ OO f 5 = 0
    · exact vanish fun a ha => vanish fun b _ => if_neg (kinds fa ha).1.ne
  rw [each e, sum_sub_distrib, sum_comm, sub_nonneg]; refine sum_le_sum fun g hg => ?_
  --> g : ℕ;  hg : g ∈ range F
  --> ⊢ (∑ x ∈ range F, if km g ≠ M ∧ pf g = x then QQ y (km g) (OO g) else 0) ≤ QQ y (km g) (OO g)
  by_cases n : km g = M
  --> n : km g = M
  · simp only [n, ne_eq, not_true, false_and, if_false, sum_const_zero]
    --> ⊢ 0 ≤ QQ y M (OO g)
    refine h.wick fun p => sum_mem fun a ha => sum_mem fun b _ => ?_
    --> p a : ℕ;  ha : a ∈ range C;  b : ℕ;  x✝ : b ∈ range C
    --> ⊢ (if ms a = p then rowOp g a b else 0) ∈ Makes M ↑p
    split_ifs with m
    --> m : ms a = p  ⊢ rowOp g a b ∈ Makes M ↑p
    · exact sum_mem fun s hs => AddSubmonoid.subset_closure ⟨_, _, s, m ▸ (cl_hom fa (mem_range.1 ha) s).smul _, by simpa using hs, smul_tmul' _ _ _⟩
    --> m : ¬ms a = p  ⊢ 0 ∈ Makes M ↑p
    · exact zero_mem _
  --> n : ¬km g = M
  · simp [n, (((fact_parent fa) g (mem_range.1 hg)).resolve_left n).1]

lemma row_eq {f a} (hf : f < F) (ha : a < C) (b) : rowOp f a b = if qq f = 0 then
    ∑ n ∈ range (gn f b a), gval f b a n • (tau a (gb f b a - n) ⊗ₜ tau b (ga f b - n)) else
    ∑ n ∈ range (gn f a b), gval f a b n • (tau a (ga f a - n) ⊗ₜ tau b (gb f a b - n)) := by
  have t := ((fact_tops fa) f hf).2.2.2.2 _ (kinds fa ha).1
  --> t : na f (ms a) ≤ M
  have key (N A A' : ℕ) (h : ∀ n, n < N ↔ ms b + 1 = ms a + qq f ∧ lv a + n < na f (ms a) ∧ lv b + M + n < na f (ms a) + jj f)
      (e : 0 < N → A = na f (ms a) - lv a - 1 ∧ A' = na f (ms a) + jj f - M - lv b - 1) :
      rowOp f a b = ∑ n ∈ range N, cof f a b (na f (ms a) - 1 - n) • (tau a (A - n) ⊗ₜ tau b (A' - n)) := by
    refine (sum_of_injOn (na f (ms a) - 1 - ·) (fun i hi j hj e => ?_) (fun i hi => ?_) (fun s _ hs => ?_) fun i hi => ?_).symm
    --> i : ℕ;  hi : i ∈ ↑(range N);  j : ℕ;  hj : j ∈ ↑(range N)
    --> e : (fun x => na f (ms a) - 1 - x) i = (fun x => na f (ms a) - 1 - x) j  ⊢ i = j
    · have := (h i).1 (mem_range.1 hi); have := (h j).1 (mem_range.1 hj); simp only at e; /-> e : na f (ms a) - 1 - i = na f (ms a) - 1 - j;  this✝ : ms b + 1 = ms a + qq f ∧ lv a + i < na f (ms a) ∧ lv b + M + i < na f (ms a) + jj f;  this : ms b + 1 = ms a + qq f ∧ lv a + j < na f (ms a) ∧ lv b + M + j < na f (ms a) + jj f -/ omega
    --> i : ℕ;  hi : i ∈ ↑(range N)  ⊢ (fun x => na f (ms a) - 1 - x) i ∈ ↑(range M)
    · have := (h i).1 (mem_range.1 hi); simp; /-> this : ms b + 1 = ms a + qq f ∧ lv a + i < na f (ms a) ∧ lv b + M + i < na f (ms a) + jj f  ⊢ na f (ms a) - 1 - i < M -/ omega
    --> s : ℕ;  x✝ : s ∈ range M;  hs : s ∉ (fun x => na f (ms a) - 1 - x) '' ↑(range N)
    --> ⊢ cof f a b s • cl a s ⊗ₜ[ℝ] cl b (s + jj f - M) = 0
    · rw [cof_zero fun c => hs ⟨na f (ms a) - 1 - s, mem_range.2 ((h _).2 (by omega)), by simp only; omega⟩, zero_smul]
    --> i : ℕ;  hi : i ∈ range N
    --> ⊢ cof f a b (na f (ms a) - 1 - i) • tau a (A - i) ⊗ₜ[ℝ] tau b (A' - i) = cof f a b (na f (ms a) - 1 - i) • cl a (na f (ms a) - 1 - i) ⊗ₜ[ℝ] cl b (na f (ms a) - 1 - i + jj f - M)
    · rw [mem_range] at hi; have := (h i).1 hi; /-> hi : i < N;  this : ms b + 1 = ms a + qq f ∧ lv a + i < na f (ms a) ∧ lv b + M + i < na f (ms a) + jj f -/ rw [cl_eq (j := A - i) (by omega), cl_eq (j := A' - i) (by omega)]
  split_ifs with q <;> simp only [gval, q, if_true, if_false] <;> apply key <;> simp only [gn, ga, gb, gA, gB, gq, nb, q, if_true, if_false, true_and, and_true] <;>
    split_ifs with m <;> (try rw [← m]) <;> intros <;> first | omega | trivial
lemma in_range {f a1 b1 a2 b2} (hf : f < F) (h1 : a1 < C) (h2 : a2 < C) (n1 : 0 < gn f a1 b1) (n2 : 0 < gn f a2 b2) :
    ms a2 < 3 ∧ ms a2 + ms b1 < 6 ∧ ga f a2 + gb f a1 b1 + (lv a2 + lv b1) < min (need a2 b1) (min (cap (ms a2 + ms b1)) (bcap (ms a2) (ms b1))) ∧
      flo (ms a2) (ms b2) ≤ f ∧ f < fhi (ms a2) (ms b2) := by
  have u := gn_pos n1; have v := gn_pos n2
  --> u : ms b1 = ms a1 + gq f ∧ ga f a1 + lv a1 + 1 = gA f (ms a1) ∧ gb f a1 b1 + lv b1 + 1 = gB f (ms a1) ∧ 0 ≤ ga f a1 ∧ 0 ≤ gb f a1 b1
  --> v : ms b2 = ms a2 + gq f ∧ ga f a2 + lv a2 + 1 = gA f (ms a2) ∧ gb f a2 b2 + lv b2 + 1 = gB f (ms a2) ∧ 0 ≤ ga f a2 ∧ 0 ≤ gb f a2 b2
  obtain ⟨a, b, c, d⟩ := (((fact_ranges fa) f hf _ (kinds fa h2).1).resolve_left (by omega)).resolve_left (by omega)
  --> a : flo (ms a2) (ms a2 + gq f) ≤ f;  b : f < fhi (ms a2) (ms a2 + gq f);  c : ms a2 < 3
  --> d : ∀ r < 5, gA f r = 0 ∨ gB f r = 0 ∨ ms a2 + (r + gq f) < 6 ∧ gA f (ms a2) ≤ la (ms a2) (r + gq f) ∧ gB f r ≤ lb (ms a2) (r + gq f) ∧ gA f (ms a2) + gB f r ≤ ll (ms a2) (r + gq f) + 1 ∧ ll (ms a2) (r + gq f) ≤ min (cap (ms a2 + (r + gq f))) (bcap (ms a2) (r + gq f))
  replace d := ((d _ (kinds fa h1).1).resolve_left (by omega)).resolve_left (by omega)
  --> d : ms a2 + (ms a1 + gq f) < 6 ∧ gA f (ms a2) ≤ la (ms a2) (ms a1 + gq f) ∧ gB f (ms a1) ≤ lb (ms a2) (ms a1 + gq f) ∧ gA f (ms a2) + gB f (ms a1) ≤ ll (ms a2) (ms a1 + gq f) + 1 ∧ ll (ms a2) (ms a1 + gq f) ≤ min (cap (ms a2 + (ms a1 + gq f))) (bcap (ms a2) (ms a1 + gq f))
  rw [← u.1] at d; rw [← v.1] at a b; rw [need, if_pos (by omega)]; omega
lemma Liquid.couple (h : Liquid ν y) {a b c d i j i' j'} (ha : a < C) (hb : b < C) (hc : c < C) (hd : d < C) (k : ms a + ms b = ms c + ms d) (L)
    (e : i + j + (lv a + lv b) = L ∧ i' + j' + (lv c + lv d) = L ∧ L < M ∧ (ms c + ms d = 0 → L = 0)) :
    YY y (tau a i * tau b j) (tau c i' * tau d j') = ∑ l ∈ range M,
      (if l ≤ L then B (ms a) (ms b) i j (l - (lv a + lv b)) * B (ms c) (ms d) i' j' (l - (lv c + lv d)) else 0) * YY y (zz l a b) (zz l c d) := by
  rw [(sp (ms a) (ms b)).join (σ := lv a + lv b) (N := M) (by omega), (sp (ms c) (ms d)).join (a := i') (σ := lv c + lv d) (N := M) (by omega), e.1, e.2.1, bil_sums]
  --> ⊢ ∑ i_1 ∈ range M, lev (B (ms a) (ms b)) i j (lv a + lv b) i_1 * ∑ j ∈ range M, lev (B (ms c) (ms d)) i' j' (lv c + lv d) j * ((YY y) (brk (cs (ms a) (ms b)) (sn (ms a) (ms b)) (tau a) (tau b) (i_1 - (lv a + lv b)) (L - i_1))) (brk (cs (ms c) (ms d)) (sn (ms c) (ms d)) (tau c) (tau d) (j - (lv c + lv d)) (L - j)) = …
  refine each fun l hl => ?_
  --> l : ℕ;  hl : l < M
  --> ⊢ lev (B (ms a) (ms b)) i j (lv a + lv b) l * ∑ j ∈ range M, … * ((YY y) (brk (cs (ms a) (ms b)) (sn (ms a) (ms b)) (tau a) (tau b) (l - (lv a + lv b)) (L - l))) … = …
  have cm (n n' l l') := h.cm (k ▸ (tower fa ha).join (tower fa hb) n) ((tower fa hc).join (tower fa hd) n') (L - l) (L - l') (by omega)
  --> cm : ∀ (n n' l l' : ℕ), ((YY y) (brk (cs (ms a) (ms b)) (sn (ms a) (ms b)) (tau a) (tau b) n (L - l))) (brk (cs (ms c) (ms d)) (sn (ms c) (ms d)) (tau c) (tau d) n' (L - l')) = if L - l = L - l' then ((YY y) (brk (cs (ms a) (ms b)) (sn (ms a) (ms b)) (tau a) (tau b) n 0)) (brk (cs (ms c) (ms d)) (sn (ms c) (ms d)) (tau c) (tau d) n' 0) else 0
  simp only [cm]; clear cm
  --> ⊢ (… * ∑ x ∈ range M, lev (B (ms c) (ms d)) i' j' (lv c + lv d) x * if L - l = L - x then ((YY y) (brk (cs (ms a) (ms b)) (sn (ms a) (ms b)) (tau a) (tau b) (l - (lv a + lv b)) 0)) (brk (cs (ms c) (ms d)) (sn (ms c) (ms d)) (tau c) (tau d) (x - (lv c + lv d)) 0) else 0) = …
  by_cases hL : L < l
  --> hL : L < l
  · simp [hL.not_ge, (sp _ _).lev_zero (e.1 ▸ hL)]
  --> hL : ¬L < l
  rw [only l hl]
  --> ⊢ … * (lev (B (ms c) (ms d)) i' j' (lv c + lv d) l * if L - l = L - l then … (brk (cs (ms c) (ms d)) (sn (ms c) (ms d)) (tau c) (tau d) (l - (lv c + lv d)) 0) else 0) = …
  · by_cases u : l < lv a + lv b <;> by_cases v : l < lv c + lv d <;> simp [lev, zz, u, v, not_lt.1 hL, mul_assoc]
  --> ⊢ ∀ i < M, i ≠ l → (lev (B (ms c) (ms d)) i' j' (lv c + lv d) i * if L - l = L - i then … (brk (cs (ms c) (ms d)) (sn (ms c) (ms d)) (tau c) (tau d) (i - (lv c + lv d)) 0) else 0) = 0
  · intro m _ ne; by_cases hm : L < m
    --> m : ℕ;  a✝ : m < M;  ne : m ≠ l;  hm : L < m
    --> ⊢ (lev (B (ms c) (ms d)) i' j' (lv c + lv d) m * if L - l = L - m then … (brk (cs (ms c) (ms d)) (sn (ms c) (ms d)) (tau c) (tau d) (m - (lv c + lv d)) 0) else 0) = 0
    · simp [(sp _ _).lev_zero (e.2.1 ▸ hm)]
    --> m : ℕ;  a✝ : m < M;  ne : m ≠ l;  hm : ¬L < m
    --> ⊢ (lev (B (ms c) (ms d)) i' j' (lv c + lv d) m * if L - l = L - m then … (brk (cs (ms c) (ms d)) (sn (ms c) (ms d)) (tau c) (tau d) (m - (lv c + lv d)) 0) else 0) = 0
    · rw [if_neg (by omega), mul_zero]
lemma Liquid.square (h : Liquid ν y) {f} (hf : f < F) : QQ y 0 (OO f) = ∑ a1 ∈ range C, ∑ b1 ∈ range C, ∑ a2 ∈ range C, ∑ b2 ∈ range C,
    ∑ l ∈ range M, core f l a2 b1 a1 b2 * YY y (zz l a2 b1) (zz l a1 b2) := by
  have lin (φ : ℕ → Op →ₗ[ℝ] ℝ) : ∑ p ∈ range 5, φ p (OO f p) = ∑ a ∈ range C, ∑ b ∈ range C, φ (ms a) (rowOp f a b) := by
    simp only [OO, map_sum, flip_sum 5 C]
    --> ⊢ ∑ x ∈ range C, ∑ j ∈ range C, ∑ i ∈ range 5, (φ i) (if ms x = i then rowOp f x j else 0) = …
    exact each fun a ha => each fun b _ => by rw [only _ (kinds fa ha).1 fun p _ n => by simp [n.symm], if_pos rfl]
  have e : QQ y 0 (OO f) = ∑ a1 ∈ range C, ∑ b1 ∈ range C, ∑ a2 ∈ range C, ∑ b2 ∈ range C, WW y 0 (ms a1) (ms a2) (rowOp f a1 b1) (rowOp f a2 b2) := by
    have := lin fun p => ∑ q ∈ range 5, (WW y 0 p q).flip (OO f q)
    --> this : ∑ p ∈ range 5, (∑ q ∈ range 5, (WW y 0 ↑p ↑q).flip (OO f q)) (OO f p) = ∑ a ∈ range C, ∑ b ∈ range C, (∑ q ∈ range 5, (WW y 0 ↑(ms a) ↑q).flip (OO f q)) (rowOp f a b)
    simp only [LinearMap.sum_apply, LinearMap.flip_apply] at this
    --> this : ∑ p ∈ range 5, ∑ d ∈ range 5, ((WW y 0 ↑p ↑d) (OO f p)) (OO f d) = ∑ x ∈ range C, ∑ b ∈ range C, ∑ d ∈ range 5, ((WW y 0 ↑(ms x) ↑d) (rowOp f x b)) (OO f d)
    exact this.trans (each fun a _ => each fun b _ => lin fun q => WW y 0 (ms a) q (rowOp f a b))
  rw [e]; clear e lin
  --> ⊢ ∑ a1 ∈ range C, ∑ b1 ∈ range C, ∑ a2 ∈ range C, ∑ b2 ∈ range C, ((WW y 0 ↑(ms a1) ↑(ms a2)) (rowOp f a1 b1)) (rowOp f a2 b2) = …
  trans ∑ a1 ∈ range C, ∑ b1 ∈ range C, ∑ a2 ∈ range C, ∑ b2 ∈ range C, ∑ u ∈ range (gn f a1 b1), gval f a1 b1 u * ∑ v ∈ range (gn f a2 b2), gval f a2 b2 v *
    ((-1) ^ (ms a1 * ms a2 + (1 - qq f)) * YY y (tau a2 (ga f a2 - v) * tau b1 (gb f a1 b1 - u)) (tau a1 (ga f a1 - u) * tau b2 (gb f a2 b2 - v)))
  --> ⊢ … = ∑ a1 ∈ range C, ∑ b1 ∈ range C, ∑ a2 ∈ range C, ∑ b2 ∈ range C, ∑ u ∈ range (gn f a1 b1), gval f a1 b1 u * ∑ v ∈ range (gn f a2 b2), gval f a2 b2 v * ((-1) ^ (ms a1 * ms a2 + (1 - qq f)) * ((YY y) (tau a2 (ga f a2 - v) * tau b1 (gb f a1 b1 - u))) (tau a1 (ga f a1 - u) * tau b2 (gb f a2 b2 - v)))
  · by_cases q : qq f = 0
    --> q : qq f = 0
    · rw [sum_comm]; refine each fun a1 h1 => each fun b1 k1 => ?_
      --> a1 : ℕ;  h1 : a1 < C;  b1 : ℕ;  k1 : b1 < C
      --> ⊢ ∑ a2 ∈ range C, ∑ b2 ∈ range C, ((WW y 0 ↑(ms b1) ↑(ms a2)) (rowOp f b1 a1)) (rowOp f a2 b2) = …
      rw [sum_comm]; refine each fun a2 h2 => each fun b2 k2 => ?_
      --> a2 : ℕ;  h2 : a2 < C;  b2 : ℕ;  k2 : b2 < C
      --> ⊢ ((WW y 0 ↑(ms b1) ↑(ms b2)) (rowOp f b1 a1)) (rowOp f b2 a2) = …
      rw [row_eq fa hf k1, row_eq fa hf k2, if_pos q, if_pos q, bil_sums]; refine each fun u hu => congrArg _ (each fun v hv => congrArg _ ?_)
      --> u : ℕ;  hu : u < gn f a1 b1;  v : ℕ;  hv : v < gn f a2 b2
      --> ⊢ ((WW y 0 ↑(ms b1) ↑(ms b2)) (tau b1 (gb f a1 b1 - u) ⊗ₜ[ℝ] tau a1 (ga f a1 - u))) (tau b2 (gb f a2 b2 - v) ⊗ₜ[ℝ] tau a2 (ga f a2 - v)) = (-1) ^ (ms a1 * ms a2 + (1 - qq f)) * …
      rw [WW_zero, h.symm, ((tower fa k1).hom _).comm ((tower fa h2).hom _), ((tower fa k2).hom _).comm ((tower fa h1).hom _), (gn_pos hu).1, (gn_pos hv).1]
      --> ⊢ sg (↑(ms a1 + gq f) * ↑(ms a2 + gq f)) * ((YY y) (sg (↑(ms a1 + gq f) * ↑(ms a2)) • …)) (sg (↑(ms a2 + gq f) * ↑(ms a1)) • …) = (-1) ^ (ms a1 * ms a2 + (1 - qq f)) * ((YY y) (tau a2 (ga f a2 - v) * tau b1 (gb f a1 b1 - u))) (tau a1 (ga f a1 - u) * tau b2 (gb f a2 b2 - v))
      simp only [map_smul, LinearMap.smul_apply, smul_eq_mul, ← mul_assoc, ← Nat.cast_mul, sg_nat, ← pow_add, gq, q, if_true]; congr 1
      --> ⊢ (-1) ^ ((ms a1 + 1) * (ms a2 + 1) + ((ms a2 + 1) * ms a1 + (ms a1 + 1) * ms a2)) = (-1) ^ (ms a1 * ms a2 + (1 - 0))
      exact neg_one_pow_congr (by simp [parity_simps]; /-> ⊢ (Odd (ms a1) ∨ Odd (ms a2) ↔ (Odd (ms a2) ∨ Even (ms a1) ↔ Odd (ms a1) ∨ Even (ms a2))) ↔ Odd (ms a1) ∧ Odd (ms a2) -/ grind)
    --> q : ¬qq f = 0
    · refine each fun a1 h1 => each fun b1 _ => each fun a2 h2 => each fun b2 _ => ?_
      --> a1 : ℕ;  h1 : a1 < C;  b1 : ℕ;  x✝¹ : b1 < C;  a2 : ℕ;  h2 : a2 < C;  b2 : ℕ;  x✝ : b2 < C
      --> ⊢ ((WW y 0 ↑(ms a1) ↑(ms a2)) (rowOp f a1 b1)) (rowOp f a2 b2) = ∑ u ∈ range (gn f a1 b1), gval f a1 b1 u * ∑ v ∈ range (gn f a2 b2), gval f a2 b2 v * ((-1) ^ (ms a1 * ms a2 + (1 - qq f)) * ((YY y) (tau a2 (ga f a2 - v) * tau b1 (gb f a1 b1 - u))) (tau a1 (ga f a1 - u) * tau b2 (gb f a2 b2 - v)))
      rw [row_eq fa hf h1, row_eq fa hf h2, if_neg q, if_neg q, bil_sums, show 1 - qq f = 0 by omega]; /-> ⊢ ∑ i ∈ range (gn f a1 b1), gval f a1 b1 i * ∑ j ∈ range (gn f a2 b2), gval f a2 b2 j * ((WW y 0 ↑(ms a1) ↑(ms a2)) (tau a1 (ga f a1 - i) ⊗ₜ[ℝ] tau b1 (gb f a1 b1 - i))) (tau a2 (ga f a2 - j) ⊗ₜ[ℝ] tau b2 (gb f a2 b2 - j)) = ∑ u ∈ range (gn f a1 b1), gval f a1 b1 u * ∑ v ∈ range (gn f a2 b2), gval f a2 b2 v * ((-1) ^ (ms a1 * ms a2 + 0) * …) -/ simp only [WW_zero, ← Nat.cast_mul, sg_nat, add_zero]
  --> ⊢ ∑ a1 ∈ range C, ∑ b1 ∈ range C, ∑ a2 ∈ range C, ∑ b2 ∈ range C, ∑ u ∈ range (gn f a1 b1), gval f a1 b1 u * ∑ v ∈ range (gn f a2 b2), gval f a2 b2 v * ((-1) ^ (ms a1 * ms a2 + (1 - qq f)) * ((YY y) (tau a2 (ga f a2 - v) * tau b1 (gb f a1 b1 - u))) (tau a1 (ga f a1 - u) * tau b2 (gb f a2 b2 - v))) = …
  refine each fun a1 h1 => each fun b1 k1 => each fun a2 h2 => each fun b2 k2 => ?_
  --> a1 : ℕ;  h1 : a1 < C;  b1 : ℕ;  k1 : b1 < C;  a2 : ℕ;  h2 : a2 < C;  b2 : ℕ;  k2 : b2 < C
  --> ⊢ ∑ u ∈ range (gn f a1 b1), gval f a1 b1 u * ∑ v ∈ range (gn f a2 b2), gval f a2 b2 v * ((-1) ^ (ms a1 * ms a2 + (1 - qq f)) * ((YY y) (tau a2 (ga f a2 - v) * tau b1 (gb f a1 b1 - u))) (tau a1 (ga f a1 - u) * tau b2 (gb f a2 b2 - v))) = ∑ l ∈ range M, core f l a2 b1 a1 b2 * ((YY y) (zz l a2 b1)) (zz l a1 b2)
  simp only [core, sum_mul, mul_sum]; symm; rw [sum_comm]; refine each fun u hu => ?_
  --> u : ℕ;  hu : u < gn f a1 b1  ⊢ (long)
  rw [sum_comm]; refine each fun v hv => ?_
  --> v : ℕ;  hv : v < gn f a2 b2
  --> ⊢ ∑ x ∈ range M, (if x + u + v ≤ ga f a2 + gb f a1 b1 + (lv a2 + lv b1) then (-1) ^ (ms a1 * ms a2 + (1 - qq f)) * gval f a1 b1 u * gval f a2 b2 v * (B (ms a2) (ms b1) (ga f a2 - v) (gb f a1 b1 - u) (x - (lv a2 + lv b1)) * B (ms a1) (ms b2) (ga f a1 - u) (gb f a2 b2 - v) (x - (lv a1 + lv b2))) else 0) * ((YY y) (zz x a2 b1)) (zz x a1 b2) = gval f a1 b1 u * (gval f a2 b2 v * …)
  have := gn_pos hu; have := gn_pos hv; have := gn_both hu hv; obtain ⟨-, k, r, -⟩ := in_range fa hf h1 h2 (Nat.zero_lt_of_lt hu) (Nat.zero_lt_of_lt hv)
  --> this✝¹ : ms b1 = ms a1 + gq f ∧ ga f a1 + lv a1 + 1 = gA f (ms a1) ∧ gb f a1 b1 + lv b1 + 1 = gB f (ms a1) ∧ u ≤ ga f a1 ∧ u ≤ gb f a1 b1
  --> this✝ : ms b2 = ms a2 + gq f ∧ ga f a2 + lv a2 + 1 = gA f (ms a2) ∧ gb f a2 b2 + lv b2 + 1 = gB f (ms a2) ∧ v ≤ ga f a2 ∧ v ≤ gb f a2 b2
  --> this : gA f (ms a1) + gB f (ms a2) = gA f (ms a2) + gB f (ms a1);  k : ms a2 + ms b1 < 6
  --> r : ga f a2 + gb f a1 b1 + (lv a2 + lv b1) < min (need a2 b1) (min (cap (ms a2 + ms b1)) (bcap (ms a2) (ms b1)))
  have := ((fact_caps fa).2.2.2 _ k).1; have : ms a2 + ms b1 = 0 → cap (ms a2 + ms b1) = 1 := fun e => e ▸ (fact_caps fa).2.1
  rw [h.couple fa h2 k1 h1 k2 (by omega) (ga f a2 + gb f a1 b1 + (lv a2 + lv b1) - u - v) (by omega)]; simp only [mul_sum]
  --> ⊢ … = ∑ i ∈ range M, gval f a1 b1 u * (gval f a2 b2 v * ((-1) ^ (ms a1 * ms a2 + (1 - qq f)) * ((if i ≤ ga f a2 + gb f a1 b1 + (lv a2 + lv b1) - u - v then B (ms a2) (ms b1) (ga f a2 - v) (gb f a1 b1 - u) (i - (lv a2 + lv b1)) * B (ms a1) (ms b2) (ga f a1 - u) (gb f a2 b2 - v) (i - (lv a1 + lv b2)) else 0) * ((YY y) (zz i a2 b1)) (zz i a1 b2))))
  exact each fun l _ => by split_ifs <;> first | ring1 | omega

def xx (l a2 b1 a1 b2 : ℕ) : ℝ := ∑ f ∈ range F, core f l a2 b1 a1 b2
omit fa in lemma near_of {q x} (h : miss q x ≤ 1) : Near q x 1 := by simpa only [miss, max_le_iff, Near, and_assoc] using h
/-- `x` is `s` times `t / 2^31 - n`, up to the rounding of `n` terms. -/
def Fixed (x s : ℝ) (t n : ℕ) : Prop := |x - s * (t / 2147483648 - n)| ≤ 7 / 2147483648 * (s * n)
omit fa in lemma Fixed.sum {m : ℕ} {x : ℕ → ℝ} {s} {t n : ℕ → ℕ} (h : ∀ i < m, Fixed (x i) s (t i) (n i)) :
    Fixed (∑ i ∈ range m, x i) s (∑ i ∈ range m, t i) (∑ i ∈ range m, n i) := by
  simp only [Fixed, Nat.cast_sum, sum_div, ← sum_sub_distrib, mul_sum]; /-> ⊢ |∑ x_1 ∈ range m, (x x_1 - s * (↑(t x_1) / 2147483648 - ↑(n x_1)))| ≤ ∑ i ∈ range m, 7 / 2147483648 * (s * ↑(n i)) -/ exact (abs_sum_le_sum_abs _ _).trans (sum_le_sum fun i hi => h i (mem_range.1 hi))
omit fa in lemma Fixed.ones {m : ℕ} {x : ℕ → ℝ} {s} {t : ℕ → ℕ} (h : ∀ i < m, Fixed (x i) s (t i) 1) :
    Fixed (∑ i ∈ range m, x i) s (∑ i ∈ range m, t i) m := by simpa using Fixed.sum h
lemma xx_near {l a2 b1 a1 b2} (hl : l < M) (h1 : a1 < C) (h2 : a2 < C) (k1 : b1 < C) (k2 : b2 < C) :
    Fixed (xx l a2 b1 a1 b2) (sc a1 b1 * sc a2 b2) (total l a2 b1 a1 b2) (tally l a2 b1 a1 b2) := by
  obtain ⟨le, r1⟩ := (fact_rows fa) b1 k1 a1 h1; have r2 := ((fact_rows fa) b2 k2 a2 h2).2
  --> le : fhi (ms a1) (ms b1) ≤ F
  --> r1 : ∀ f < fhi (ms a1) (ms b1), f < flo (ms a1) (ms b1) ∨ un (R f a1 b1) = gn f a1 b1 ∧ ua (R f a1 b1) = ga f a1 ∧ ub (R f a1 b1) = gb f a1 b1 ∧ 0 < sc a1 b1 * ↑(uw (R f a1 b1)) ∧ ∀ n < gn f a1 b1, miss (QV (uo (R f a1 b1) + n)) (gval f a1 b1 n * 1.0000000001 / (sc a1 b1 * ↑(uw (R f a1 b1)))) ≤ 1
  --> r2 : ∀ f < fhi (ms a2) (ms b2), f < flo (ms a2) (ms b2) ∨ un (R f a2 b2) = gn f a2 b2 ∧ ua (R f a2 b2) = ga f a2 ∧ ub (R f a2 b2) = gb f a2 b2 ∧ 0 < sc a2 b2 * ↑(uw (R f a2 b2)) ∧ ∀ n < gn f a2 b2, miss (QV (uo (R f a2 b2) + n)) (gval f a2 b2 n * 1.0000000001 / (sc a2 b2 * ↑(uw (R f a2 b2)))) ≤ 1
  rw [xx, ← sum_subset (s₁ := Ico (max (flo (ms a1) (ms b1)) (flo (ms a2) (ms b2))) (min (fhi (ms a1) (ms b1)) (fhi (ms a2) (ms b2))))
    (fun f h => by rw [mem_Ico] at h; rw [mem_range]; omega) fun f hf n => by_contra fun c => by
      --> f : ℕ;  hf : f ∈ range F
      --> n : f ∉ Ico (max (flo (ms a1) (ms b1)) (flo (ms a2) (ms b2))) (min (fhi (ms a1) (ms b1)) (fhi (ms a2) (ms b2)))
      --> c : ¬core f l a2 b1 a1 b2 = 0  ⊢ False
      obtain ⟨u, v, -⟩ := core_ne c; rw [mem_range] at hf
      --> hf : f < F;  u : 0 < gn f a1 b1;  v : 0 < gn f a2 b2
      have := (in_range fa hf h1 h2 u v).2.2.2; have := (in_range fa hf h2 h1 v u).2.2.2; rw [mem_Ico] at n; omega, sum_Ico_eq_sum_range]
  --> ⊢ Fixed (∑ k ∈ range (min (fhi (ms a1) (ms b1)) (fhi (ms a2) (ms b2)) - max (flo (ms a1) (ms b1)) (flo (ms a2) (ms b2))), core (max (flo (ms a1) (ms b1)) (flo (ms a2) (ms b2)) + k) l a2 b1 a1 b2) (sc a1 b1 * sc a2 b2) (total l a2 b1 a1 b2) (tally l a2 b1 a1 b2)
  refine Fixed.sum fun i hi => ?_
  --> i : ℕ
  --> hi : i < min (fhi (ms a1) (ms b1)) (fhi (ms a2) (ms b2)) - max (flo (ms a1) (ms b1)) (flo (ms a2) (ms b2))
  --> ⊢ (long)
  generalize e : max (flo (ms a1) (ms b1)) (flo (ms a2) (ms b2)) + i = f
  --> f : ℕ;  e : max (flo (ms a1) (ms b1)) (flo (ms a2) (ms b2)) + i = f  ⊢ (long)
  have hf : f < F := by omega
  obtain ⟨n1, x1, y1, p1, q1⟩ := (r1 f (by omega)).resolve_left (by omega); obtain ⟨n2, x2, y2, p2, q2⟩ := (r2 f (by omega)).resolve_left (by omega)
  --> n1 : un (R f a1 b1) = gn f a1 b1;  x1 : ua (R f a1 b1) = ga f a1;  y1 : ub (R f a1 b1) = gb f a1 b1
  --> p1 : 0 < sc a1 b1 * ↑(uw (R f a1 b1))
  --> q1 : ∀ n < gn f a1 b1, miss (QV (uo (R f a1 b1) + n)) (gval f a1 b1 n * 1.0000000001 / (sc a1 b1 * ↑(uw (R f a1 b1)))) ≤ 1
  --> n2 : un (R f a2 b2) = gn f a2 b2;  x2 : ua (R f a2 b2) = ga f a2;  y2 : ub (R f a2 b2) = gb f a2 b2
  --> p2 : 0 < sc a2 b2 * ↑(uw (R f a2 b2))
  --> q2 : ∀ n < gn f a2 b2, miss (QV (uo (R f a2 b2) + n)) (gval f a2 b2 n * 1.0000000001 / (sc a2 b2 * ↑(uw (R f a2 b2)))) ≤ 1
  --> ⊢ (long)
  clear r1 r2 e hi le
  have w {x s1 s2 : ℝ} {w1 w2 t n : ℕ} (h : Fixed x (s1 * w1 * (s2 * w2)) t n) : Fixed x (s1 * s2) (w1 * w2 * t) (w1 * w2 * n) := by
    unfold Fixed at *; push_cast; /-> h : |x - s1 * ↑w1 * (s2 * ↑w2) * (↑t / 2147483648 - ↑n)| ≤ 7 / 2147483648 * (s1 * ↑w1 * (s2 * ↑w2) * ↑n)  ⊢ |x - s1 * s2 * (↑w1 * ↑w2 * ↑t / 2147483648 - ↑w1 * ↑w2 * ↑n)| ≤ 7 / 2147483648 * (s1 * s2 * (↑w1 * ↑w2 * ↑n)) -/ convert h using 2 <;> ring
  simp only [products, terms, show ∀ x z, RT (rowat x z + (f - flo (ms x) (ms z))) = R f x z from fun _ _ => rfl, n1, n2, x1, x2, y1, y2]
  refine w ?_; clear w n1 n2 x1 x2 y1 y2
  generalize sc a1 b1 * uw (R f a1 b1) = s1 at *; generalize sc a2 b2 * uw (R f a2 b2) = s2 at *
  --> s1 : ℝ;  p1 : 0 < s1
  --> q1 : ∀ n < gn f a1 b1, miss (QV (uo (R f a1 b1) + n)) (gval f a1 b1 n * 1.0000000001 / s1) ≤ 1
  --> s2 : ℝ;  p2 : 0 < s2
  --> q2 : ∀ n < gn f a2 b2, miss (QV (uo (R f a2 b2) + n)) (gval f a2 b2 n * 1.0000000001 / s2) ≤ 1
  --> ⊢ (long)
  rw [core, cut (min_le_left _ (ga f a2 + gb f a1 b1 + (lv a2 + lv b1) + 1 - l)) (fun _ _ => rfl) fun u _ _ => vanish fun v _ => if_neg (by omega)]
  refine Fixed.sum fun u hu => ?_
  --> u : ℕ;  hu : u < min (gn f a1 b1) (ga f a2 + gb f a1 b1 + (lv a2 + lv b1) + 1 - l)  ⊢ (long)
  rw [cut (min_le_left _ (ga f a2 + gb f a1 b1 + (lv a2 + lv b1) + 1 - l - u)) (fun _ _ => if_pos (by omega)) fun v _ _ => if_neg (by omega)]
  refine Fixed.ones fun v hv => ?_
  --> v : ℕ;  hv : v < min (gn f a2 b2) (ga f a2 + gb f a1 b1 + (lv a2 + lv b1) + 1 - l - u)  ⊢ (long)
  replace hu := (lt_min_iff.1 hu).1; replace hv := (lt_min_iff.1 hv).1
  --> hu : u < gn f a1 b1;  hv : v < gn f a2 b2  ⊢ (long)
  obtain ⟨i1, -, i2, -⟩ := in_range fa hf h1 h2 (Nat.zero_lt_of_lt hu) (Nat.zero_lt_of_lt hv)
  --> i1 : ms a2 < 3
  --> i2 : ga f a2 + gb f a1 b1 + (lv a2 + lv b1) < min (need a2 b1) (min (cap (ms a2 + ms b1)) (bcap (ms a2) (ms b1)))
  --> ⊢ (long)
  obtain ⟨j1, -, j2, -⟩ := in_range fa hf h2 h1 (Nat.zero_lt_of_lt hv) (Nat.zero_lt_of_lt hu)
  --> j1 : ms a1 < 3
  --> j2 : ga f a1 + gb f a2 b2 + (lv a1 + lv b2) < min (need a1 b2) (min (cap (ms a1 + ms b2)) (bcap (ms a1) (ms b2)))
  --> ⊢ (long)
  obtain ⟨t, m1⟩ := (fact_near fa) (l - (lv a2 + lv b1)) (by omega) _ i1 _ (kinds fa k1).1 (ga f a2 - v) (by omega) (gb f a1 b1 - u) (by omega)
  --> t : TB (plane (ms a2) (ms b1) (l - (lv a2 + lv b1)) + (gb f a1 b1 - u) * M + (ga f a2 - v)) = QB (plane (ms a2) (ms b1) (l - (lv a2 + lv b1)) + (ga f a2 - v) * M + (gb f a1 b1 - u))
  --> m1 : miss (QB (plane (ms a2) (ms b1) (l - (lv a2 + lv b1)) + (ga f a2 - v) * M + (gb f a1 b1 - u))) (B (ms a2) (ms b1) (ga f a2 - v) (gb f a1 b1 - u) (l - (lv a2 + lv b1)) / 1.0000000001) ≤ 1
  --> ⊢ (long)
  obtain ⟨-, m2⟩ := (fact_near fa) (l - (lv a1 + lv b2)) (by omega) _ j1 _ (kinds fa k2).1 (ga f a1 - u) (by omega) (gb f a2 b2 - v) (by omega)
  --> m2 : miss (QB (plane (ms a1) (ms b2) (l - (lv a1 + lv b2)) + (ga f a1 - u) * M + (gb f a2 b2 - v))) (B (ms a1) (ms b2) (ga f a1 - u) (gb f a2 b2 - v) (l - (lv a1 + lv b2)) / 1.0000000001) ≤ 1
  --> ⊢ (long)
  have sn {q x} (h : Near q x 1) (e : ℕ) : Near (if e % 2 = 0 then q else 4294967296 - q) ((-1) ^ e * x) 1 := by
    rw [← sgn_eq, sgn]; split_ifs; /-> h✝ : e % 2 = 0  ⊢ Near q (1 * x) 1 -/ exacts [by simpa, by simpa using h.neg]
  have := (((sn (near_of (q1 u hu)) (ms a1 * ms a2 + (1 - qq f))).mul (near_of (q2 v hv))).mul ((near_of m1).mul (near_of m2))).2.2
  have fin {q : ℕ} {x z s : ℝ} (p : 0 < s) (h : |q / 2147483648 - 1 - z| * 2147483648 ≤ 1 + 1 + 1 + (1 + 1 + 1) + 1) (e : x = s * z) : Fixed x s q 1 := by
    rw [Fixed, e, ← mul_sub, abs_mul, abs_of_pos p, abs_sub_comm, Nat.cast_one]; /-> ⊢ s * |↑q / 2147483648 - 1 - z| ≤ 7 / 2147483648 * (s * 1) -/ nlinarith
  rw [t]; exact fin (mul_pos p1 p2) this (by field_simp)
lemma xx_exact {l a2 b1 a1 b2} (h1 : a1 < C) (h2 : a2 < C) (k1 : b1 < C) (k2 : b2 < C) : xx l a2 b1 a1 b2 = Numerics.exact l a2 b1 a1 b2 := by
  obtain ⟨le, r1⟩ := (fact_rows fa) b1 k1 a1 h1; have r2 := ((fact_rows fa) b2 k2 a2 h2).2
  --> le : fhi (ms a1) (ms b1) ≤ F
  --> r1 : ∀ f < fhi (ms a1) (ms b1), f < flo (ms a1) (ms b1) ∨ un (R f a1 b1) = gn f a1 b1 ∧ ua (R f a1 b1) = ga f a1 ∧ ub (R f a1 b1) = gb f a1 b1 ∧ 0 < sc a1 b1 * ↑(uw (R f a1 b1)) ∧ ∀ n < gn f a1 b1, miss (QV (uo (R f a1 b1) + n)) (gval f a1 b1 n * 1.0000000001 / (sc a1 b1 * ↑(uw (R f a1 b1)))) ≤ 1
  --> r2 : ∀ f < fhi (ms a2) (ms b2), f < flo (ms a2) (ms b2) ∨ un (R f a2 b2) = gn f a2 b2 ∧ ua (R f a2 b2) = ga f a2 ∧ ub (R f a2 b2) = gb f a2 b2 ∧ 0 < sc a2 b2 * ↑(uw (R f a2 b2)) ∧ ∀ n < gn f a2 b2, miss (QV (uo (R f a2 b2) + n)) (gval f a2 b2 n * 1.0000000001 / (sc a2 b2 * ↑(uw (R f a2 b2)))) ≤ 1
  rw [xx, ← sum_subset (s₁ := Ico (max (flo (ms a1) (ms b1)) (flo (ms a2) (ms b2))) (min (fhi (ms a1) (ms b1)) (fhi (ms a2) (ms b2))))
    (fun f h => by rw [mem_Ico] at h; rw [mem_range]; omega) fun f hf n => by_contra fun c => by
      --> f : ℕ;  hf : f ∈ range F
      --> n : f ∉ Ico (max (flo (ms a1) (ms b1)) (flo (ms a2) (ms b2))) (min (fhi (ms a1) (ms b1)) (fhi (ms a2) (ms b2)))
      --> c : ¬core f l a2 b1 a1 b2 = 0  ⊢ False
      obtain ⟨u, v, -⟩ := core_ne c; rw [mem_range] at hf
      --> hf : f < F;  u : 0 < gn f a1 b1;  v : 0 < gn f a2 b2
      have := (in_range fa hf h1 h2 u v).2.2.2; have := (in_range fa hf h2 h1 v u).2.2.2; rw [mem_Ico] at n; omega, sum_Ico_eq_sum_range]
  --> ⊢ ∑ k ∈ range (min (fhi (ms a1) (ms b1)) (fhi (ms a2) (ms b2)) - max (flo (ms a1) (ms b1)) (flo (ms a2) (ms b2))), core (max (flo (ms a1) (ms b1)) (flo (ms a2) (ms b2)) + k) l a2 b1 a1 b2 = exact l a2 b1 a1 b2
  refine each fun i hi => ?_
  --> i : ℕ
  --> hi : i < min (fhi (ms a1) (ms b1)) (fhi (ms a2) (ms b2)) - max (flo (ms a1) (ms b1)) (flo (ms a2) (ms b2))
  --> ⊢ (long)
  generalize e : max (flo (ms a1) (ms b1)) (flo (ms a2) (ms b2)) + i = f
  --> f : ℕ;  e : max (flo (ms a1) (ms b1)) (flo (ms a2) (ms b2)) + i = f  ⊢ (long)
  have hf : f < F := by omega
  obtain ⟨n1, x1, y1, p1, q1⟩ := (r1 f (by omega)).resolve_left (by omega); obtain ⟨n2, x2, y2, p2, q2⟩ := (r2 f (by omega)).resolve_left (by omega)
  --> n1 : un (R f a1 b1) = gn f a1 b1;  x1 : ua (R f a1 b1) = ga f a1;  y1 : ub (R f a1 b1) = gb f a1 b1
  --> p1 : 0 < sc a1 b1 * ↑(uw (R f a1 b1))
  --> q1 : ∀ n < gn f a1 b1, miss (QV (uo (R f a1 b1) + n)) (gval f a1 b1 n * 1.0000000001 / (sc a1 b1 * ↑(uw (R f a1 b1)))) ≤ 1
  --> n2 : un (R f a2 b2) = gn f a2 b2;  x2 : ua (R f a2 b2) = ga f a2;  y2 : ub (R f a2 b2) = gb f a2 b2
  --> p2 : 0 < sc a2 b2 * ↑(uw (R f a2 b2))
  --> q2 : ∀ n < gn f a2 b2, miss (QV (uo (R f a2 b2) + n)) (gval f a2 b2 n * 1.0000000001 / (sc a2 b2 * ↑(uw (R f a2 b2)))) ≤ 1
  --> ⊢ (long)
  clear r1 r2 e hi le
  simp only [show ∀ x z, RT (rowat x z + (f - flo (ms x) (ms z))) = R f x z from fun _ _ => rfl, n1, n2, x1, x2, y1, y2, mul_sum, sgn_eq]
  --> ⊢ core f l a2 b1 a1 b2 = ∑ x ∈ range (min (gn f a1 b1) (ga f a2 + gb f a1 b1 + (lv a2 + lv b1) + 1 - l)), ∑ i ∈ range (min (gn f a2 b2) (ga f a2 + gb f a1 b1 + (lv a2 + lv b1) + 1 - l - x)), (-1) ^ (ms a1 * ms a2 + (1 - qq f)) * gval f a1 b1 x * (gval f a2 b2 i * (B (ms a2) (ms b1) (ga f a2 - i) (gb f a1 b1 - x) (l - (lv a2 + lv b1)) * B (ms a1) (ms b2) (ga f a1 - x) (gb f a2 b2 - i) (l - (lv a1 + lv b2))))
  clear n1 n2 x1 x2 y1 y2
  refine cut (min_le_left _ _) (fun u _ => cut (min_le_left _ _) (fun v _ => ?_) fun v _ _ => if_neg (by omega)) fun u _ _ => vanish fun v _ => if_neg (by omega)
  --> u : ℕ;  x✝¹ : u < min (gn f a1 b1) (ga f a2 + gb f a1 b1 + (lv a2 + lv b1) + 1 - l);  v : ℕ
  --> x✝ : v < min (gn f a2 b2) (ga f a2 + gb f a1 b1 + (lv a2 + lv b1) + 1 - l - u)  ⊢ (long)
  rw [if_pos (by omega)]; ring

end QH
end

/-! The numerical facts imply the bound. -/
noncomputable section
open Finset Numerics
namespace QH
variable {ν : ℝ} {y : List ℕ → List ℕ → ℝ}

lemma Liquid.density (h : Liquid ν y) (N) (f : ℕ → ℝ) :
    (ν * ∑ a ∈ range N, f a) ^ 2 - ν * ∑ a ∈ range N, f a ^ 2 ≤ ∑ a ∈ range N, ∑ b ∈ range N, f a * f b * y [a, b] [a, b] := by
  have occ (a) : y [a] [a] = ν := by
    induction a with
    --> ⊢ y [0] [0] = ν
    | zero => exact h.fill
    --> ih : y [a] [a] = ν  ⊢ y [a + 1] [a + 1] = ν
    | succ a ih => simpa [der, ih, show √(a + 1 : ℝ) ≠ 0 by positivity] using h.inv [a + 1] [a] rfl
  generalize hr : ν * ∑ a ∈ range N, f a = r
  --> r : ℝ;  hr : ν * ∑ a ∈ range N, f a = r
  --> ⊢ r ^ 2 - ν * ∑ a ∈ range N, f a ^ 2 ≤ ∑ a ∈ range N, ∑ b ∈ range N, f a * f b * y [a, b] [a, b]
  have := h.valid (fun y => r ^ 2 * y [] [] - 2 * r * ∑ a ∈ range N, f a * y [a] [a] + ∑ a ∈ range N, (f a ^ 2 * y [a] [a] + ∑ b ∈ range N, f a * f b * y [a, b] [a, b])) N
    (.add (.sub (.mul _ (.ev _ _)) (.mul _ (.sum _ fun _ => .mul _ (.ev _ _)))) (.sum _ fun _ => .add (.mul _ (.ev _ _)) (.sum _ fun _ => .mul _ (.ev _ _)))) (by
      --> ⊢ ∀ (y : List ℕ → List ℕ → ℝ), St N y → 0 ≤ r ^ 2 * y [] [] - 2 * r * ∑ a ∈ range N, f a * y [a] [a] + ∑ a ∈ range N, (f a ^ 2 * y [a] [a] + …)
      rintro _ ⟨V, _, _, c, d, ψ, h, rfl⟩
      --> V : Type;  w✝¹ : NormedAddCommGroup V;  w✝ : InnerProductSpace ℂ V;  c d : ℕ → V →L[ℂ] V;  ψ : V
      --> h : CAR N c d
      --> ⊢ 0 ≤ r ^ 2 * (fun S T => (inner ℂ (ann c ψ S) (ann c ψ T)).re) [] [] - 2 * r * ∑ a ∈ range N, f a * (fun S T => (inner ℂ (ann c ψ S) (ann c ψ T)).re) [a] [a] + ∑ a ∈ range N, (f a ^ 2 * (fun S T => (inner ℂ (ann c ψ S) (ann c ψ T)).re) [a] [a] + ∑ b ∈ range N, f a * f b * (fun S T => (inner ℂ (ann c ψ S) (ann c ψ T)).re) [a, b] [a, b])
      have adj (a u v) : RI (d a u) v = RI u (c a v) := congrArg Complex.re (h.adj a u v)
      have e (a) (ha : a < N) : f a * ∑ b ∈ range N, f b * RI (d a (c a ψ)) (d b (c b ψ)) =
          f a ^ 2 * RI (c a ψ) (c a ψ) + ∑ b ∈ range N, f a * f b * RI (c a (c b ψ)) (c a (c b ψ)) := by
        rw [each fun b hb => by rw [adj, h.cd a ha b hb, map_sub, RI_symm _ (d _ _), adj, h.cc b a]]
        --> ⊢ f a * ∑ i ∈ range N, f i * ((RI ((c a) ψ)) (if a = i then (c i) ψ else 0) - (RI ((c a) ((c i) ψ))) (-(c a) ((c i) ψ))) = …
        simp [mul_add, sum_add_distrib, apply_ite (RI (c a ψ)), ha, mul_sum, mul_assoc, sq]
      have p := RI_self (∑ a ∈ range N, f a • d a (c a ψ) - r • ψ)
      --> p : 0 ≤ (RI (∑ a ∈ range N, f a • (d a) ((c a) ψ) - r • ψ)) (∑ a ∈ range N, f a • (d a) ((c a) ψ) - r • ψ)
      simp only [map_sub, LinearMap.sub_apply, bil_sums, each e, RI_symm (r • ψ) (∑ _ ∈ _, _)] at p
      --> p : 0 ≤ ∑ i ∈ range N, (f i ^ 2 * (RI ((c i) ψ)) ((c i) ψ) + ∑ b ∈ range N, f i * f b * (RI ((c i) ((c b) ψ))) ((c i) ((c b) ψ))) - (RI (∑ a ∈ range N, f a • (d a) ((c a) ψ))) (r • ψ) - ((RI (∑ a ∈ range N, f a • (d a) ((c a) ψ))) (r • ψ) - (RI (r • ψ)) (r • ψ))
      simp only [map_sum, map_smul, LinearMap.sum_apply, LinearMap.smul_apply, smul_eq_mul, adj] at p
      --> p : 0 ≤ … - r * ∑ x ∈ range N, f x * (RI ((c x) ψ)) ((c x) ψ) - (r * ∑ x ∈ range N, f x * (RI ((c x) ψ)) ((c x) ψ) - r * (r * (RI ψ) ψ))
      simp only [ann, show ∀ u v : V, (inner ℂ u v).re = RI u v from fun _ _ => rfl]; /-> ⊢ 0 ≤ r ^ 2 * (RI ψ) ψ - 2 * r * ∑ x ∈ range N, f x * (RI ((c x) ψ)) ((c x) ψ) + ∑ x ∈ range N, (f x ^ 2 * (RI ((c x) ψ)) ((c x) ψ) + ∑ x_1 ∈ range N, f x * f x_1 * (RI ((c x) ((c x_1) ψ))) ((c x) ((c x_1) ψ))) -/ linarith)
  --> this : 0 ≤ r ^ 2 * y [] [] - 2 * r * ∑ a ∈ range N, f a * y [a] [a] + ∑ a ∈ range N, (f a ^ 2 * y [a] [a] + ∑ b ∈ range N, f a * f b * y [a, b] [a, b])
  simp only [occ, h.one, sum_add_distrib, ← sum_mul] at this; subst hr; /-> this : 0 ≤ (ν * ∑ a ∈ range N, f a) ^ 2 * 1 - 2 * (ν * ∑ a ∈ range N, f a) * ((∑ i ∈ range N, f i) * ν) + ((∑ i ∈ range N, f i ^ 2) * ν + ∑ x ∈ range N, ∑ b ∈ range N, f x * f b * y [x, b] [x, b])  ⊢ (ν * ∑ a ∈ range N, f a) ^ 2 - ν * ∑ a ∈ range N, f a ^ 2 ≤ … -/ linarith

section
variable (fa : Facts)
include fa
/-- One of the matrices that numerics.py finds positive. -/
lemma Liquid.block (h : Liquid ν y) {k l} (hk : k < 6) (hl : l < M) :
    ∑ i ∈ range (pn k l), ∑ j ∈ range (pn k l), xx l (pa (p0 k l + i)) (pb (p0 k l + i)) (pa (p0 k l + j)) (pb (p0 k l + j)) *
      YY y (zz l (pa (p0 k l + i)) (pb (p0 k l + i))) (zz l (pa (p0 k l + j)) (pb (p0 k l + j))) ≤
    ∑ i ∈ range (pn k l), extra l (pa (p0 k l + i)) (pb (p0 k l + i)) *
      YY y (zz l (pa (p0 k l + i)) (pb (p0 k l + i))) (zz l (pa (p0 k l + i)) (pb (p0 k l + i))) := by
  obtain ⟨θ, hθ⟩ := exists_basis fa hk hl
  --> θ : ℕ → Ex;  hθ : ∀ (p : ℕ), sound k l p = 1 → zz l (pa p) (pb p) = ∑ g ∈ range (npv k l), X g p • θ g
  have ps := (fact_psd fa) k hk (M - 1 - l) (by omega); rw [show M - 1 - (M - 1 - l) = l by omega] at ps
  --> ps : Numerics.psd (npv k l) fun g h => entry (p0 k l) (pn k l) g h
  replace ps := h.psd ps θ
  --> ps : 0 ≤ ∑ i ∈ range (npv k l), ∑ j ∈ range (npv k l), entry (p0 k l) (pn k l) i j * ((YY y) (θ i)) (θ j)
  have so := (fact_sound fa) l hl k hk
  --> so : ∀ i < pn k l, sound k l (p0 k l + i) = 1 ∧ bw (p0 k l + i) ≤ i + 1 ∧ ∀ j < i + 1, if j < bw (p0 k l + i) then zp (zo (p0 k l + i) + j) = p0 k l + i else apart (p0 k l + i) (p0 k l + i - j) = 0
  have sh (i) (hi : i < pn k l) : shift (p0 k l + i) = 7 / 2147483648 * (∑ j ∈ range (pn k l), (err (p0 k l + i) (p0 k l + j) + err (p0 k l + j) (p0 k l + i))) / 2 := by
    obtain ⟨-, -, e1, e2, -⟩ := is_one.1 (so i hi).1; /-> e1 : pl (p0 k l + i) = l;  e2 : ms (pa (p0 k l + i)) + ms (pb (p0 k l + i)) = k -/ simp only [shift, pk, e1, e2]
  generalize p0 k l = o at *; generalize pn k l = n at *
  --> o n : ℕ;  ps : 0 ≤ ∑ i ∈ range (npv k l), ∑ j ∈ range (npv k l), entry o n i j * ((YY y) (θ i)) (θ j)
  --> so : ∀ i < n, sound k l (o + i) = 1 ∧ bw (o + i) ≤ i + 1 ∧ ∀ j < i + 1, if j < bw (o + i) then zp (zo (o + i) + j) = o + i else apart (o + i) (o + i - j) = 0
  --> sh : ∀ i < n, shift (o + i) = (7 / 2147483648 * ∑ j ∈ range n, (err (o + i) (o + j) + err (o + j) (o + i))) / 2
  --> ⊢ ∑ i ∈ range n, ∑ j ∈ range n, xx l (pa (o + i)) (pb (o + i)) (pa (o + j)) (pb (o + j)) * ((YY y) (zz l (pa (o + i)) (pb (o + i)))) (zz l (pa (o + j)) (pb (o + j))) ≤ ∑ i ∈ range n, extra l (pa (o + i)) (pb (o + i)) * ((YY y) (zz l (pa (o + i)) (pb (o + i)))) (zz l (pa (o + i)) (pb (o + i)))
  obtain ⟨G, hG⟩ : ∃ G : ℕ → ℕ → ℝ, ∀ p q, YY y (zz l (pa p) (pb p)) (zz l (pa q) (pb q)) = G p q := ⟨_, fun _ _ => rfl⟩
  have Gs (p q) : G p q = G q p := by rw [← hG, h.symm, hG]
  have Ge {i j} (hi : i < n) (hj : j < n) : G (o + i) (o + j) = ∑ g ∈ range (npv k l), ∑ e ∈ range (npv k l), X g (o + i) * (X e (o + j) * YY y (θ g) (θ e)) := by
    rw [← hG, hθ _ (so i hi).1, hθ _ (so j hj).1, bil_sums]; /-> ⊢ ∑ i_1 ∈ range (npv k l), X i_1 (o + i) * ∑ j_1 ∈ range (npv k l), X j_1 (o + j) * ((YY y) (θ i_1)) (θ j_1) = … -/ simp only [mul_sum]
  have a : 0 ≤ ∑ i ∈ range n, (extra l (pa (o + i)) (pb (o + i)) * G (o + i) (o + i) -
      (shift (o + i) * G (o + i) (o + i) + ∑ j ∈ range (bw (o + i)), ZT (zo (o + i) + j) * G (o + i) (o + i - j))) := by
    simp only [entry, sum_mul] at ps; rw [sum_comm_cycle] at ps; refine ps.trans (le_of_eq (each fun i hi => ?_))
    --> ps : 0 ≤ ∑ z ∈ range n, ∑ x ∈ range (npv k l), ∑ y_1 ∈ range (npv k l), X x (o + z) * H y_1 (o + z) * ((YY y) (θ x)) (θ y_1)
    --> i : ℕ;  hi : i < n
    --> ⊢ ∑ x ∈ range (npv k l), ∑ y_1 ∈ range (npv k l), X x (o + i) * H y_1 (o + i) * ((YY y) (θ x)) (θ y_1) = … - …
    obtain ⟨-, -, e1, e2, -⟩ := is_one.1 (so i hi).1; have := (so i hi).2.1
    --> e1 : pl (o + i) = l;  e2 : ms (pa (o + i)) + ms (pb (o + i)) = k;  this : bw (o + i) ≤ i + 1
    rw [each (n := bw _) fun j hj => by rw [Nat.add_sub_assoc (by omega), Ge hi (by omega), ← Nat.add_sub_assoc (by omega)], Ge hi hi]
    --> ⊢ … = extra l (pa (o + i)) (pb (o + i)) * ∑ g ∈ range (npv k l), ∑ e ∈ range (npv k l), X g (o + i) * (X e (o + i) * ((YY y) (θ g)) (θ e)) - (shift (o + i) * ∑ g ∈ range (npv k l), ∑ e ∈ range (npv k l), X g (o + i) * (X e (o + i) * ((YY y) (θ g)) (θ e)) + ∑ i_1 ∈ range (bw (o + i)), ZT (zo (o + i) + i_1) * ∑ g ∈ range (npv k l), ∑ e ∈ range (npv k l), X g (o + i) * (X e (o + i - i_1) * ((YY y) (θ g)) (θ e)))
    simp only [mul_sum, flip_sum (bw _) (npv k l), ← sum_add_distrib, ← sum_sub_distrib]; refine each fun g _ => each fun e he => ?_
    --> g : ℕ;  x✝ : g < npv k l;  e : ℕ;  he : e < npv k l
    --> ⊢ X g (o + i) * H e (o + i) * ((YY y) (θ g)) (θ e) = extra l (pa (o + i)) (pb (o + i)) * (X g (o + i) * …) - (shift (o + i) * (X g (o + i) * …) + ∑ i_1 ∈ range (bw (o + i)), ZT (zo (o + i) + i_1) * (X g (o + i) * …))
    simp only [H, ZX, pk, e1, e2, if_pos he, mul_sub, sub_mul, mul_add, add_mul, mul_sum, sum_mul]
    --> ⊢ X g (o + i) * (extra l (pa (o + i)) (pb (o + i)) * X e (o + i)) * ((YY y) (θ g)) (θ e) - (X g (o + i) * (shift (o + i) * X e (o + i)) * ((YY y) (θ g)) (θ e) + ∑ i_1 ∈ range (bw (o + i)), X g (o + i) * (ZT (zo (o + i) + i_1) * X e (o + i - i_1)) * ((YY y) (θ g)) (θ e)) = …
    exact congrArg₂ _ (by ring) (congrArg₂ _ (by ring) (each fun _ _ => by ring))
  clear ps Ge hθ; simp only [hG]
  --> ⊢ ∑ x ∈ range n, ∑ x_1 ∈ range n, xx l (pa (o + x)) (pb (o + x)) (pa (o + x_1)) (pb (o + x_1)) * G (o + x) (o + x_1) ≤ ∑ x ∈ range n, extra l (pa (o + x)) (pb (o + x)) * G (o + x) (o + x)
  have tri (T : ℕ → ℕ → ℝ) (s : ∀ p q, T p q = T q p) (n) : ∑ i ∈ range n, ∑ j ∈ range n, T (o + i) (o + j) =
      ∑ i ∈ range n, ∑ j ∈ range (i + 1), twice j * T (o + i) (o + i - j) := by
    induction n with
    --> so : ∀ i < n, sound k l (o + i) = 1 ∧ bw (o + i) ≤ i + 1 ∧ ∀ j < i + 1, if j < bw (o + i) then zp (zo (o + i) + j) = o + i else apart (o + i) (o + i - j) = 0
    --> sh : ∀ i < n, shift (o + i) = (7 / 2147483648 * ∑ j ∈ range n, (err (o + i) (o + j) + err (o + j) (o + i))) / 2
    --> a : 0 ≤ ∑ i ∈ range n, …  ⊢ ∑ i ∈ range 0, ∑ j ∈ range 0, T (o + i) (o + j) = ∑ i ∈ range 0, …
    | zero => rfl
    | succ n ih =>
      --> ih : ∑ i ∈ range n, ∑ j ∈ range n, T (o + i) (o + j) = ∑ i ∈ range n, ∑ j ∈ range (i + 1), ↑(twice j) * T (o + i) (o + i - j)
      --> ⊢ ∑ i ∈ range (n + 1), ∑ j ∈ range (n + 1), T (o + i) (o + j) = ∑ i ∈ range (n + 1), …
      rw [sum_range_succ (fun i => ∑ j ∈ range (i + 1), _), ← ih, sum_range_succ' (fun j => (twice j : ℝ) * _), ← sum_range_reflect (fun j => (twice (j + 1) : ℝ) * _),
        each (f := fun j => (twice (n - 1 - j + 1) : ℝ) * T (o + n) (o + n - (n - 1 - j + 1))) (g := fun j => 2 * T (o + n) (o + j)) fun j _ => by rw [show o + n - (n - 1 - j + 1) = o + j by omega]; /-> j : ℕ;  x✝ : j < n  ⊢ ↑(twice (n - 1 - j + 1)) * T (o + n) (o + j) = 2 * T (o + n) (o + j) -/ simp [twice]]
      --> ⊢ … = ∑ i ∈ range n, ∑ j ∈ range n, T (o + i) (o + j) + (∑ i ∈ range n, 2 * T (o + n) (o + i) + ↑(twice 0) * T (o + n) (o + n - 0))
      simp [sum_range_succ, sum_add_distrib, twice, ← mul_sum, s (o + n)]; /-> ⊢ ∑ x ∈ range n, ∑ j ∈ range n, T (o + x) (o + j) + ∑ x ∈ range n, T (o + x) (o + n) + (∑ x ∈ range n, T (o + x) (o + n) + T (o + n) (o + n)) = ∑ x ∈ range n, ∑ j ∈ range n, T (o + x) (o + j) + (2 * ∑ x ∈ range n, T (o + x) (o + n) + T (o + n) (o + n)) -/ ring
  rw [tri (fun p q => xx l (pa p) (pb p) (pa q) (pb q) * G p q) fun p q => by rw [Gs]; congr 1; /-> p q : ℕ  ⊢ xx l (pa p) (pb p) (pa q) (pb q) = xx l (pa q) (pb q) (pa p) (pb p) -/ exact each fun f _ => core_symm _ _ _ _ _ _]
  --> ⊢ ∑ i ∈ range n, ∑ j ∈ range (i + 1), ↑(twice j) * (xx l (pa (o + i)) (pb (o + i)) (pa (o + i - j)) (pb (o + i - j)) * G (o + i) (o + i - j)) ≤ …
  have b : ∑ i ∈ range n, shift (o + i) * G (o + i) (o + i) =
      ∑ i ∈ range n, ∑ j ∈ range n, 7 / 2147483648 * err (o + i) (o + j) / 2 * (G (o + i) (o + i) + G (o + j) (o + j)) := by
    rw [each fun i hi => by rw [sh i hi]]; simp only [mul_sum, sum_div, sum_mul, mul_add, add_div, add_mul, sum_add_distrib]; congr 1; /-> ⊢ ∑ x ∈ range n, ∑ i ∈ range n, 7 / 2147483648 * err (o + i) (o + x) / 2 * G (o + x) (o + x) = ∑ x ∈ range n, ∑ x_1 ∈ range n, 7 / 2147483648 * err (o + x) (o + x_1) / 2 * G (o + x_1) (o + x_1) -/ exact sum_comm
  rw [sum_sub_distrib, sum_add_distrib, b, ← sum_add_distrib, sub_nonneg] at a
  --> a : ∑ x ∈ range n, (∑ j ∈ range n, 7 / 2147483648 * err (o + x) (o + j) / 2 * (G (o + x) (o + x) + G (o + j) (o + j)) + ∑ j ∈ range (bw (o + x)), ZT (zo (o + x) + j) * G (o + x) (o + x - j)) ≤ ∑ x ∈ range n, extra l (pa (o + x)) (pb (o + x)) * G (o + x) (o + x)
  refine le_trans (sum_le_sum fun i hi => ?_) a; clear a b tri sh
  --> i : ℕ;  hi : i ∈ range n
  --> ⊢ … ≤ ∑ j ∈ range n, 7 / 2147483648 * err (o + i) (o + j) / 2 * (G (o + i) (o + i) + G (o + j) (o + j)) + ∑ j ∈ range (bw (o + i)), ZT (zo (o + i) + j) * G (o + i) (o + i - j)
  rw [mem_range] at hi; obtain ⟨s1, w, z⟩ := so i hi
  --> hi : i < n;  s1 : sound k l (o + i) = 1;  w : bw (o + i) ≤ i + 1
  --> z : ∀ j < i + 1, if j < bw (o + i) then zp (zo (o + i) + j) = o + i else apart (o + i) (o + i - j) = 0
  rw [cut hi (fun _ _ => rfl) fun j _ _ => by rw [err, if_neg (by omega)]; simp, ← sum_range_reflect (fun j => 7 / 2147483648 * err _ (o + j) / 2 * _),
    ← cut w (f := fun j => if j < bw (o + i) then ZT (zo (o + i) + j) * G (o + i) (o + i - j) else 0) (fun _ h => if_pos h) fun _ _ h => if_neg h.not_gt, ← sum_add_distrib]
  --> ⊢ … ≤ ∑ x ∈ range i.succ, (7 / 2147483648 * err (o + i) (o + (i.succ - 1 - x)) / 2 * (G (o + i) (o + i) + G (o + (i.succ - 1 - x)) (o + (i.succ - 1 - x))) + if x < bw (o + i) then ZT (zo (o + i) + x) * G (o + i) (o + i - x) else 0)
  refine sum_le_sum fun j hj => ?_
  --> j : ℕ;  hj : j ∈ range (i + 1)
  --> ⊢ … ≤ 7 / 2147483648 * err (o + i) (o + (i.succ - 1 - j)) / 2 * (G (o + i) (o + i) + G (o + (i.succ - 1 - j)) (o + (i.succ - 1 - j))) + if j < bw (o + i) then ZT (zo (o + i) + j) * G (o + i) (o + i - j) else 0
  rw [mem_range] at hj; replace z := z j hj
  --> hj : j < i + 1
  --> z : if j < bw (o + i) then zp (zo (o + i) + j) = o + i else apart (o + i) (o + i - j) = 0
  have s2 := (so (i - j) (by omega)).1
  --> s2 : sound k l (o + (i - j)) = 1
  rw [show o + (i - j) = o + i - j by omega] at s2; rw [show o + (i + 1 - 1 - j) = o + i - j by omega, err, show o + i - (o + i - j) = j by omega]
  --> s2 : sound k l (o + i - j) = 1
  --> ⊢ … ≤ (7 / 2147483648 * if o + i - j ≤ o + i ∧ j < bw (o + i) then scale (o + i) j * ↑(CT (zo (o + i) + j)) else 0) / 2 * (G (o + i) (o + i) + G (o + i - j) (o + i - j)) + …
  obtain ⟨c1, c2, e, -⟩ := is_one.1 s1; obtain ⟨c3, c4, -⟩ := is_one.1 s2
  --> c1 : pa (o + i) < C;  c2 : pb (o + i) < C;  e : pl (o + i) = l;  c3 : pa (o + i - j) < C
  --> c4 : pb (o + i - j) < C
  have nr := xx_near fa hl c3 c1 c2 c4
  --> nr : Fixed (xx l (pa (o + i)) (pb (o + i)) (pa (o + i - j)) (pb (o + i - j))) (sc (pa (o + i - j)) (pb (o + i)) * sc (pa (o + i)) (pb (o + i - j))) (total l (pa (o + i)) (pb (o + i)) (pa (o + i - j)) (pb (o + i - j))) (tally l (pa (o + i)) (pb (o + i)) (pa (o + i - j)) (pb (o + i - j)))
  generalize o + i = p at *
  --> p : ℕ;  s1 : sound k l p = 1;  w : bw p ≤ i + 1
  --> z : if j < bw p then zp (zo p + j) = p else apart p (p - j) = 0;  s2 : sound k l (p - j) = 1
  --> c1 : pa p < C;  c2 : pb p < C;  e : pl p = l;  c3 : pa (p - j) < C;  c4 : pb (p - j) < C
  --> nr : Fixed (xx l (pa p) (pb p) (pa (p - j)) (pb (p - j))) (sc (pa (p - j)) (pb p) * sc (pa p) (pb (p - j))) (total l (pa p) (pb p) (pa (p - j)) (pb (p - j))) (tally l (pa p) (pb p) (pa (p - j)) (pb (p - j)))
  --> ⊢ ↑(twice j) * (xx l (pa p) (pb p) (pa (p - j)) (pb (p - j)) * G p (p - j)) ≤ (7 / 2147483648 * if p - j ≤ p ∧ j < bw p then scale p j * ↑(CT (zo p + j)) else 0) / 2 * (G p p + G (p - j) (p - j)) + if j < bw p then ZT (zo p + j) * G p (p - j) else 0
  have u := h.pos (zz l (pa p) (pb p) + zz l (pa (p - j)) (pb (p - j))); have v := h.pos (zz l (pa p) (pb p) - zz l (pa (p - j)) (pb (p - j)))
  --> u : 0 ≤ ((YY y) (zz l (pa p) (pb p) + zz l (pa (p - j)) (pb (p - j)))) (zz l (pa p) (pb p) + zz l (pa (p - j)) (pb (p - j)))
  --> v : 0 ≤ ((YY y) (zz l (pa p) (pb p) - zz l (pa (p - j)) (pb (p - j)))) (zz l (pa p) (pb p) - zz l (pa (p - j)) (pb (p - j)))
  simp only [map_add, map_sub, LinearMap.add_apply, LinearMap.sub_apply, hG, Gs (p - j) p] at u v
  --> u : 0 ≤ G p p + G p (p - j) + (G p (p - j) + G (p - j) (p - j))
  --> v : 0 ≤ G p p - G p (p - j) - (G p (p - j) - G (p - j) (p - j))
  by_cases c : j < bw p
  --> c : j < bw p
  · rw [if_pos c] at z; simp only [c, Nat.sub_le, and_self, if_true, ZT, CT, z, Nat.add_sub_cancel_left, e, scale]
    --> z : zp (zo p + j) = p  ⊢ (long)
    split_ifs
    --> h✝ : ms (pa p) + ms (pb p) < 4
    --> ⊢ … ≤ 7 / 2147483648 * (↑(twice j) * (sc (pa (p - j)) (pb p) * sc (pa p) (pb (p - j))) * ↑0) / 2 * (G p p + G (p - j) (p - j)) + ↑(twice j) * exact l (pa p) (pb p) (pa (p - j)) (pb (p - j)) * G p (p - j)
    · simp [xx_exact fa c3 c1 c2 c4, mul_assoc]
    --> h✝ : ¬ms (pa p) + ms (pb p) < 4
    --> ⊢ … ≤ 7 / 2147483648 * (↑(twice j) * (sc (pa (p - j)) (pb p) * sc (pa p) (pb (p - j))) * ↑(tally l (pa p) (pb p) (pa (p - j)) (pb (p - j)))) / 2 * (G p p + G (p - j) (p - j)) + ↑(twice j) * (sc (pa (p - j)) (pb p) * sc (pa p) (pb (p - j))) * (↑(total l (pa p) (pb p) (pa (p - j)) (pb (p - j))) / 2147483648 - ↑(tally l (pa p) (pb p) (pa (p - j)) (pb (p - j)))) * G p (p - j)
    obtain ⟨n1, n2⟩ := abs_le.1 nr
    --> n1 : -(7 / 2147483648 * (sc (pa (p - j)) (pb p) * sc (pa p) (pb (p - j)) * ↑(tally l (pa p) (pb p) (pa (p - j)) (pb (p - j))))) ≤ xx l (pa p) (pb p) (pa (p - j)) (pb (p - j)) - sc (pa (p - j)) (pb p) * sc (pa p) (pb (p - j)) * (↑(total l (pa p) (pb p) (pa (p - j)) (pb (p - j))) / 2147483648 - ↑(tally l (pa p) (pb p) (pa (p - j)) (pb (p - j))))
    --> n2 : xx l (pa p) (pb p) (pa (p - j)) (pb (p - j)) - sc (pa (p - j)) (pb p) * sc (pa p) (pb (p - j)) * (↑(total l (pa p) (pb p) (pa (p - j)) (pb (p - j))) / 2147483648 - ↑(tally l (pa p) (pb p) (pa (p - j)) (pb (p - j)))) ≤ 7 / 2147483648 * (sc (pa (p - j)) (pb p) * sc (pa p) (pb (p - j)) * ↑(tally l (pa p) (pb p) (pa (p - j)) (pb (p - j))))
    linear_combination (twice j : ℝ) * (mul_le_mul_of_nonneg_right n1 v + mul_le_mul_of_nonneg_right n2 u) / 4
  --> c : ¬j < bw p
  · rw [if_neg c, apart] at z; simp [Fixed, total, tally, z] at nr; /-> z : min (fhi (ms (pa (p - j))) (ms (pb p))) (fhi (ms (pa p)) (ms (pb (p - j)))) - max (flo (ms (pa (p - j))) (ms (pb p))) (flo (ms (pa p)) (ms (pb (p - j)))) = 0;  nr : xx l (pa p) (pb p) (pa (p - j)) (pb (p - j)) = 0 -/ simp [c, nr]

lemma list_sum {k l} (hk : k < 6) (hl : l < M) (g : ℕ → ℕ → ℝ) (h : ∀ a < C, ∀ b < C, g a b ≠ 0 → lv a + lv b ≤ l ∧ l < need a b) :
    ∑ i ∈ range (pn k l), g (pa (p0 k l + i)) (pb (p0 k l + i)) = ∑ a ∈ range C, ∑ b ∈ range C, if ms a + ms b = k then g a b else 0 := by
  trans ∑ a ∈ range C, ∑ b ∈ range C, listed k l a b • if ms a + ms b = k then g a b else 0
  --> ⊢ … = ∑ a ∈ range C, ∑ b ∈ range C, listed k l a b • …
  · simp only [listed, sum_smul]; rw [sum_comm_cycle]; refine each fun i hi => ?_
    --> i : ℕ;  hi : i < pn k l
    --> ⊢ … = ∑ x ∈ range C, ∑ y ∈ range C, (if pa (p0 k l + i) = x ∧ pb (p0 k l + i) = y then 1 else 0) • if ms x + ms y = k then g x y else 0
    obtain ⟨a, b, -, e, -⟩ := is_one.1 ((fact_sound fa) l hl k hk i hi).1
    --> a : pa (p0 k l + i) < C;  b : pb (p0 k l + i) < C
    --> e : ms (pa (p0 k l + i)) + ms (pb (p0 k l + i)) = k
    rw [only _ a fun _ _ n => by simp [n.symm], only _ b fun _ _ n => by simp [n.symm]]; /-> ⊢ … = (if pa (p0 k l + i) = pa (p0 k l + i) ∧ pb (p0 k l + i) = pb (p0 k l + i) then 1 else 0) • if ms (pa (p0 k l + i)) + ms (pb (p0 k l + i)) = k then g (pa (p0 k l + i)) (pb (p0 k l + i)) else 0 -/ simp [e]
  --> ⊢ (∑ a ∈ range C, ∑ b ∈ range C, listed k l a b • …) = ∑ a ∈ range C, ∑ b ∈ range C, if ms a + ms b = k then g a b else 0
  refine each fun a ha => each fun b hb => ?_
  --> a : ℕ;  ha : a < C;  b : ℕ;  hb : b < C
  --> ⊢ (listed k l a b • if ms a + ms b = k then g a b else 0) = if ms a + ms b = k then g a b else 0
  by_cases z : g a b = 0
  --> z : g a b = 0
  · simp [z]
  --> z : ¬g a b = 0
  split_ifs with e
  --> e : ms a + ms b = k  ⊢ listed k l a b • g a b = g a b
  · rw [← e, ((fact_listed fa) b hb a ha l (h a ha b hb z).2).resolve_left (h a ha b hb z).1.not_gt, one_smul]
  --> e : ¬ms a + ms b = k  ⊢ listed k l a b • 0 = 0
  · simp
omit fa in lemma zz_ne {l a b c d} (h : YY y (zz l a b) (zz l c d) ≠ 0) : lv a + lv b ≤ l ∧ lv c + lv d ≤ l := by
  constructor <;> by_contra e <;> simp [zz, not_le.1 e] at h
lemma Liquid.diagonal (h : Liquid ν y) : 0 ≤ ∑ l ∈ range M, ∑ a ∈ range C, ∑ b ∈ range C, extra l a b * YY y (zz l a b) (zz l a b) := by
  refine (h.squares fa).trans ?_
  --> ⊢ ∑ f ∈ range F, QQ y 0 (OO f) ≤ …
  rw [each fun f hf => h.square fa hf]; simp only [flip_sum F C, flip_sum F M, flip_sum C M]; simp only [← sum_mul, ← xx.eq_1]
  --> ⊢ ∑ x ∈ range M, ∑ x_1 ∈ range C, ∑ x_2 ∈ range C, ∑ x_3 ∈ range C, ∑ x_4 ∈ range C, xx x x_3 x_2 x_1 x_4 * ((YY y) (zz x x_3 x_2)) (zz x x_1 x_4) ≤ …
  refine sum_le_sum fun l hl => ?_
  --> l : ℕ;  hl : l ∈ range M
  --> ⊢ ∑ x ∈ range C, ∑ x_1 ∈ range C, ∑ x_2 ∈ range C, ∑ x_3 ∈ range C, xx l x_2 x_1 x x_3 * ((YY y) (zz l x_2 x_1)) (zz l x x_3) ≤ …
  rw [mem_range] at hl
  --> hl : l < M
  have ne {a b c d} (ha : a < C) (hc : c < C) (n : xx l a b c d * YY y (zz l a b) (zz l c d) ≠ 0) : ms a + ms b < 6 ∧ ms a + ms b = ms c + ms d ∧
      (lv a + lv b ≤ l ∧ l < need a b) ∧ lv c + lv d ≤ l ∧ l < need c d := by
    obtain ⟨f, hf, m⟩ := exists_ne_zero_of_sum_ne_zero (left_ne_zero_of_mul n); rw [mem_range] at hf; obtain ⟨u, v, _⟩ := core_ne m
    --> f : ℕ;  hf : f < F;  m : core f l a b c d ≠ 0;  u : 0 < gn f c b;  v : 0 < gn f a d
    --> right✝ : l ≤ ga f a + gb f c b + (lv a + lv b)
    have := zz_ne (right_ne_zero_of_mul n); have := gn_pos u; have := gn_pos v; have := gn_both u v
    --> this✝² : lv a + lv b ≤ l ∧ lv c + lv d ≤ l
    --> this✝¹ : ms b = ms c + gq f ∧ ga f c + lv c + 1 = gA f (ms c) ∧ gb f c b + lv b + 1 = gB f (ms c) ∧ 0 ≤ ga f c ∧ 0 ≤ gb f c b
    --> this✝ : ms d = ms a + gq f ∧ ga f a + lv a + 1 = gA f (ms a) ∧ gb f a d + lv d + 1 = gB f (ms a) ∧ 0 ≤ ga f a ∧ 0 ≤ gb f a d
    --> this : gA f (ms c) + gB f (ms a) = gA f (ms a) + gB f (ms c)
    obtain ⟨-, _, x, -⟩ := in_range fa hf hc ha u v; obtain ⟨-, -, z, -⟩ := in_range fa hf ha hc v u
    --> left✝ : ms a + ms b < 6
    --> x : ga f a + gb f c b + (lv a + lv b) < min (need a b) (min (cap (ms a + ms b)) (bcap (ms a) (ms b)))
    --> z : ga f c + gb f a d + (lv c + lv d) < min (need c d) (min (cap (ms c + ms d)) (bcap (ms c) (ms d)))
    replace x := (lt_min_iff.1 x).1; replace z := (lt_min_iff.1 z).1; /-> x : ga f a + gb f c b + (lv a + lv b) < need a b;  z : ga f c + gb f a d + (lv c + lv d) < need c d -/ omega
  have all (g : ℕ → ℕ → ℝ) (hg : ∀ a < C, ∀ b < C, g a b ≠ 0 → ms a + ms b < 6 ∧ lv a + lv b ≤ l ∧ l < need a b) :
      ∑ a ∈ range C, ∑ b ∈ range C, g a b = ∑ k ∈ range 6, ∑ i ∈ range (pn k l), g (pa (p0 k l + i)) (pb (p0 k l + i)) := by
    rw [each (n := 6) fun k hk => list_sum fa hk hl g fun a ha b hb n => (hg a ha b hb n).2]; simp only [flip_sum 6 C, sum_ite_eq, mem_range]
    --> ⊢ ∑ a ∈ range C, ∑ b ∈ range C, g a b = ∑ x ∈ range C, ∑ x_1 ∈ range C, if ms x + ms x_1 < 6 then g x x_1 else 0
    exact each fun a ha => each fun b hb => (ite_eq_left_iff.2 fun n => by_contra fun z => n (hg a ha b hb (Ne.symm z)).1).symm
  rw [sum_comm_cycle, each fun _ _ => sum_comm, all (fun a b => ∑ c ∈ range C, ∑ d ∈ range C, xx l a b c d * YY y (zz l a b) (zz l c d)),
    all fun a b => extra l a b * YY y (zz l a b) (zz l a b)]
  --> ⊢ ∑ k ∈ range 6, ∑ i ∈ range (pn k l), ∑ c ∈ range C, ∑ d ∈ range C, xx l (pa (p0 k l + i)) (pb (p0 k l + i)) c d * ((YY y) (zz l (pa (p0 k l + i)) (pb (p0 k l + i)))) (zz l c d) ≤ ∑ k ∈ range 6, ∑ i ∈ range (pn k l), extra l (pa (p0 k l + i)) (pb (p0 k l + i)) * ((YY y) (zz l (pa (p0 k l + i)) (pb (p0 k l + i)))) (zz l (pa (p0 k l + i)) (pb (p0 k l + i)))
  · refine sum_le_sum fun k hk => le_trans (le_of_eq (each fun i hi => ?_)) (h.block fa (mem_range.1 hk) hl)
    --> k : ℕ;  hk : k ∈ range 6;  i : ℕ;  hi : i < pn k l
    --> ⊢ … = ∑ j ∈ range (pn k l), xx l (pa (p0 k l + i)) (pb (p0 k l + i)) (pa (p0 k l + j)) (pb (p0 k l + j)) * … (zz l (pa (p0 k l + j)) (pb (p0 k l + j)))
    rw [mem_range] at hk; obtain ⟨ha, -, -, e, -⟩ := is_one.1 ((fact_sound fa) l hl k hk i hi).1
    --> hk : k < 6;  ha : pa (p0 k l + i) < C;  e : ms (pa (p0 k l + i)) + ms (pb (p0 k l + i)) = k
    generalize p0 k l + i = p at *
    --> p : ℕ;  ha : pa p < C;  e : ms (pa p) + ms (pb p) = k
    --> ⊢ ∑ c ∈ range C, ∑ d ∈ range C, xx l (pa p) (pb p) c d * ((YY y) (zz l (pa p) (pb p))) (zz l c d) = ∑ j ∈ range (pn k l), xx l (pa p) (pb p) (pa (p0 k l + j)) (pb (p0 k l + j)) * ((YY y) (zz l (pa p) (pb p))) …
    rw [list_sum fa hk hl (fun c d => xx l (pa p) (pb p) c d * YY y (zz l (pa p) (pb p)) (zz l c d)) fun c hc d _ n => (ne ha hc n).2.2.2]
    --> ⊢ … = ∑ a ∈ range C, ∑ b ∈ range C, if ms a + ms b = k then xx l (pa p) (pb p) a b * ((YY y) (zz l (pa p) (pb p))) (zz l a b) else 0
    exact each fun c hc => each fun d _ => (ite_eq_left_iff.2 fun n => by_contra fun z => n ((ne ha hc (Ne.symm z)).2.1 ▸ e)).symm
  --> ⊢ ∀ a < C, ∀ b < C, … ≠ 0 → ms a + ms b < 6 ∧ lv a + lv b ≤ l ∧ l < need a b
  · intro a _ b hb n
    --> a : ℕ;  a✝ : a < C;  b : ℕ;  hb : b < C;  n : extra l a b * ((YY y) (zz l a b)) (zz l a b) ≠ 0
    have := zz_ne (right_ne_zero_of_mul n); have k := (kinds fa hb).1; have s := small fa; have c := (fact_caps fa).2.2.1
    --> this : lv a + lv b ≤ l ∧ lv a + lv b ≤ l;  k : ms b < 5
    --> s : 2 ≤ C ∧ ms 0 = 0 ∧ lv 0 = 0 ∧ ms 1 = 1 ∧ lv 1 = 0;  c : cap 2 = M
    obtain ⟨rfl, c⟩ | ⟨rfl, rfl⟩ | ⟨rfl, c⟩ : a = 1 ∧ l < cap (ms b + 1) ∨ a = 1 ∧ b = 1 ∨ a = 0 ∧ l = lv b := by
      by_contra c; simp only [not_or] at c; simp only [extra, if_neg c.1, if_neg c.2.1, if_neg c.2.2] at n; /-> c : ¬(a = 1 ∧ l < cap (ms b + 1)) ∧ ¬(a = 1 ∧ b = 1) ∧ ¬(a = 0 ∧ l = lv b);  n : (0 + 0 + 0) * ((YY y) (zz l a b)) (zz l a b) ≠ 0  ⊢ False -/ simp at n
    --> ⊢ ms 1 + ms b < 6 ∧ lv 1 + lv b ≤ l ∧ l < need 1 b
    all_goals exact ⟨by omega, this.1, lt_max_of_lt_right (by simp [s, c, hl])⟩
  --> ⊢ ∀ a < C, ∀ b < C, ∑ c ∈ range C, ∑ d ∈ range C, xx l a b c d * ((YY y) (zz l a b)) (zz l c d) ≠ 0 → ms a + ms b < 6 ∧ lv a + lv b ≤ l ∧ l < need a b
  · intro a ha b _ n
    --> a : ℕ;  ha : a < C;  b : ℕ;  a✝ : b < C
    --> n : ∑ c ∈ range C, ∑ d ∈ range C, xx l a b c d * ((YY y) (zz l a b)) (zz l c d) ≠ 0
    obtain ⟨c, hc, n⟩ := exists_ne_zero_of_sum_ne_zero n; obtain ⟨d, -, n⟩ := exists_ne_zero_of_sum_ne_zero n
    --> c : ℕ;  hc : c ∈ range C;  n✝ : ∑ d ∈ range C, xx l a b c d * ((YY y) (zz l a b)) (zz l c d) ≠ 0
    --> d : ℕ;  n : xx l a b c d * ((YY y) (zz l a b)) (zz l c d) ≠ 0
    have := ne ha (mem_range.1 hc) n; /-> this : ms a + ms b < 6 ∧ ms a + ms b = ms c + ms d ∧ (lv a + lv b ≤ l ∧ l < need a b) ∧ lv c + lv d ≤ l ∧ l < need c d -/ omega

lemma Liquid.pair_bound (h : Liquid ν y) : 0 ≤ z0 + z1 * ν +
    Numerics.flux / (√Real.pi / 2) * ∑ a ∈ range M, ∑ b ∈ range (M - a), (tail (a + b) - tail (a + b + 1)) * y [a, b] [a, b] := by
  have s := small fa; have d := h.diagonal fa
  --> s : 2 ≤ C ∧ ms 0 = 0 ∧ lv 0 = 0 ∧ ms 1 = 1 ∧ lv 1 = 0
  --> d : 0 ≤ ∑ l ∈ range M, ∑ a ∈ range C, ∑ b ∈ range C, extra l a b * ((YY y) (zz l a b)) (zz l a b)
  have z (b) : zz (lv b) 0 b = tau b 0 := by
    rw [zz, if_neg (by omega), (sp _ _).part (σ := 0) (N := 1) (by omega)]; /-> ⊢ ∑ x ∈ range 1, lev (B (ms 0) (ms b)) 0 (lv b - (lv 0 + lv b)) 0 x • (tau 0 (0 + (lv b - (lv 0 + lv b)) + 0 - x) * tau b (x - 0)) = tau b 0 -/ simp [s, lev, tau_zero fa, (sp _ _).eq 0 0 0]
  have less (b) (hb : b < C) : ∑ l ∈ range M, (if l < cap (ms b + 1) then slack b l * most (ms b) (l - lv b) * YY y (zz l 1 b) (zz l 1 b) else 0) ≤
      paid b * YY y (tau b 0) (tau b 0) := by
    rw [paid, sum_mul]; refine sum_le_sum fun l hl => ?_
    --> l : ℕ;  hl : l ∈ range M
    --> ⊢ (if l < cap (ms b + 1) then … else 0) ≤ (if l < lv b ∨ cap (ms b + 1) ≤ l then 0 else slack b l) * ((YY y) (tau b 0)) (tau b 0)
    by_cases c : l < lv b
    --> c : l < lv b
    · simp [c, zz, s]
    --> c : ¬l < lv b
    by_cases e : cap (ms b + 1) ≤ l
    --> e : cap (ms b + 1) ≤ l
    · simp [e, e.not_gt]
    --> e : ¬cap (ms b + 1) ≤ l
    rw [if_pos (by omega), if_neg (by omega), mul_assoc, most]; refine mul_le_mul_of_nonneg_left ?_ (le_max_left _ _)
    --> ⊢ B 1 (ms b) (l - lv b - (l - lv b) / (ms b + 1)) ((l - lv b) / (ms b + 1)) (l - lv b) ^ 2 * ((YY y) (zz l 1 b)) (zz l 1 b) ≤ ((YY y) (tau b 0)) (tau b 0)
    have le := Nat.div_le_self (l - lv b) (ms b + 1); generalize (l - lv b) / (ms b + 1) = j at *
    --> j : ℕ;  le : j ≤ l - lv b
    --> ⊢ B 1 (ms b) (l - lv b - j) j (l - lv b) ^ 2 * ((YY y) (zz l 1 b)) (zz l 1 b) ≤ ((YY y) (tau b 0)) (tau b 0)
    have u := h.less (l - lv b - j) (tau b j)
    --> u : ((YY y) (ee (l - lv b - j) * tau b j)) (ee (l - lv b - j) * tau b j) ≤ ((YY y) (tau b j)) (tau b j)
    rw [← tau_one fa, h.couple fa s.1 hb s.1 hb rfl l (by rw [mem_range] at hl; omega)] at u
    --> u : ∑ l_1 ∈ range M, (if l_1 ≤ l then B (ms 1) (ms b) (l - lv b - j) j (l_1 - (lv 1 + lv b)) * B (ms 1) (ms b) (l - lv b - j) j (l_1 - (lv 1 + lv b)) else 0) * ((YY y) (zz l_1 1 b)) (zz l_1 1 b) ≤ ((YY y) (tau b j)) (tau b j)
    refine le_trans (le_of_eq (by simp [s, sq])) (((single_le_sum (fun l _ => mul_nonneg (ite_nonneg (mul_self_nonneg _) le_rfl) (h.pos _)) hl).trans u).trans ?_)
    --> ⊢ ((YY y) (tau b j)) (tau b j) ≤ ((YY y) (tau b 0)) (tau b 0)
    by_cases m : ms b = 0 → j = 0 ∧ j = 0
    --> m : ms b = 0 → j = 0 ∧ j = 0
    · simp [h.cm (tower fa hb) (tower fa hb) j j m]
    --> m : ¬(ms b = 0 → j = 0 ∧ j = 0)
    · obtain rfl : b = 0 := by have := kinds fa hb; /-> this : ms b < 5 ∧ lv b < M ∧ (ms b < 2 ∨ b < 2 → ms b = b ∧ lv b = 0) ∧ (ms b = 2 → b < Hn + 2 ∧ lv b + 3 = 2 * b) -/ omega
      --> ⊢ ((YY y) (tau 0 j)) (tau 0 j) ≤ ((YY y) (tau 0 0)) (tau 0 0)
      simpa [tau_zero fa j, show j ≠ 0 by omega] using h.pos _
  have l := sum_le_sum (s := range C) fun b hb => less b (mem_range.1 hb); clear less
  --> l : (∑ i ∈ range C, ∑ l ∈ range M, if l < cap (ms i + 1) then slack i l * most (ms i) (l - lv i) * ((YY y) (zz l 1 i)) (zz l 1 i) else 0) ≤ ∑ i ∈ range C, paid i * ((YY y) (tau i 0)) (tau i 0)
  have c : ∑ l ∈ range M, coul l * YY y (zz l 1 1) (zz l 1 1) =
      Numerics.flux / (√Real.pi / 2) * ∑ a ∈ range M, ∑ b ∈ range (M - a), (tail (a + b) - tail (a + b + 1)) * y [a, b] [a, b] := by
    simp only [coul, mul_assoc, ← mul_sum, sum_mul]; congr 1; rw [sum_comm]; refine each fun a _ => ?_
    --> a : ℕ;  x✝ : a < M
    --> ⊢ ∑ x ∈ range M, ∑ x_1 ∈ range (M - a), (tail (a + x_1) - tail (a + x_1 + 1)) * (B 1 1 a x_1 x ^ 2 * ((YY y) (zz x 1 1)) (zz x 1 1)) = …
    rw [sum_comm]; refine each fun b _ => ?_
    --> b : ℕ;  x✝ : b < M - a
    --> ⊢ ∑ x ∈ range M, (tail (a + b) - tail (a + b + 1)) * (B 1 1 a b x ^ 2 * ((YY y) (zz x 1 1)) (zz x 1 1)) = …
    rw [← mul_sum, ← h.mon, show QH.mon [a, b] = tau 1 a * tau 1 b by simp [QH.mon, tau_one fa], h.couple fa s.1 s.1 s.1 s.1 rfl (a + b) (by omega)]
    --> ⊢ (tail (a + b) - tail (a + b + 1)) * ∑ i ∈ range M, B 1 1 a b i ^ 2 * ((YY y) (zz i 1 1)) (zz i 1 1) = (tail (a + b) - tail (a + b + 1)) * ∑ l ∈ range M, (if l ≤ a + b then B (ms 1) (ms 1) a b (l - (lv 1 + lv 1)) * B (ms 1) (ms 1) a b (l - (lv 1 + lv 1)) else 0) * ((YY y) (zz l 1 1)) (zz l 1 1)
    exact congrArg _ (each fun l _ => by split_ifs with c; /-> l : ℕ;  x✝ : l < M;  c : l ≤ a + b  ⊢ B 1 1 a b l ^ 2 * ((YY y) (zz l 1 1)) (zz l 1 1) = … * ((YY y) (zz l 1 1)) (zz l 1 1) -/ exacts [by simp [s, sq], by simp [(sp 1 1).zero (not_le.1 c)]])
  have y0 : YY y (tau 0 0) (tau 0 0) = 1 := by simpa [QH.mon, tau_zero fa, h.one] using h.mon [] []
  have y1 : YY y (tau 1 0) (tau 1 0) = ν := by simpa [QH.mon, tau_one fa, h.fill] using h.mon [0] [0]
  have m0 : 0 ∈ range C := mem_range.2 (by omega); have m1 : 1 ∈ range C := mem_range.2 s.1
  rw [sum_comm_cycle] at d
  --> d : 0 ≤ ∑ z ∈ range C, ∑ x ∈ range M, ∑ y_1 ∈ range C, extra x y_1 z * ((YY y) (zz x y_1 z)) (zz x y_1 z)
  simp only [extra, add_mul, sum_add_distrib, ite_and, ite_mul, zero_mul, sum_ite_eq', m0, m1, if_true, sum_ite_irrel, sum_const_zero, z] at d
  --> d : 0 ≤ (∑ x ∈ range C, ∑ x_1 ∈ range M, if x_1 < cap (ms x + 1) then slack x x_1 * most (ms x) (x_1 - lv x) * ((YY y) (zz x_1 1 x)) (zz x_1 1 x) else 0) + ∑ x ∈ range M, coul x * ((YY y) (zz x 1 1)) (zz x 1 1) + ∑ x ∈ range C, if lv x ∈ range M then (((if x = 0 then z0 else 0) + if x = 1 then z1 else 0) - paid x) * ((YY y) (tau x 0)) (tau x 0) else 0
  rw [each (f := fun b => if lv b ∈ range M then _ else 0) fun b hb => if_pos (mem_range.2 (kinds fa hb).2.1)] at d
  --> d : 0 ≤ … + ∑ i ∈ range C, (((if i = 0 then z0 else 0) + if i = 1 then z1 else 0) - paid i) * ((YY y) (tau i 0)) (tau i 0)
  simp only [sub_mul, add_mul, sum_sub_distrib, sum_add_distrib, ite_mul, zero_mul, sum_ite_eq', m0, m1, if_true, y0, y1] at d
  --> d : 0 ≤ … + (z0 * 1 + z1 * ν - ∑ x ∈ range C, paid x * ((YY y) (tau x 0)) (tau x 0))
  linarith
end

open Real MeasureTheory Filter Topology
lemma tail_int (h0 : 0 < t0) (n : ℕ) : IntegrableOn (fun t : ℝ => (1 + 4 * t ^ 2)⁻¹ ^ (n + 1)) (Set.Ioi t0) ∧
    ∫ t in Set.Ioi t0, (1 + 4 * t ^ 2)⁻¹ ^ (n + 1) = tail n := by
  have le (n) (t : ℝ) : (1 + 4 * t ^ 2)⁻¹ ^ (n + 1) ≤ (1 + t ^ 2)⁻¹ :=
    (pow_le_of_le_one (by positivity) (inv_le_one_of_one_le₀ (by nlinarith)) (by simp)).trans (inv_anti₀ (by positivity) (by nlinarith))
  have i (n : ℕ) : IntegrableOn (fun t : ℝ => (1 + 4 * t ^ 2)⁻¹ ^ (n + 1)) (Set.Ioi t0) :=
    (integrable_inv_one_add_sq.mono' (Measurable.aestronglyMeasurable (by fun_prop)) (.of_forall fun t => by rw [norm_of_nonneg (by positivity)]; exact le n t)).restrict
  refine ⟨i n, ?_⟩
  --> ⊢ ∫ (t : ℝ) in Set.Ioi t0, (1 + 4 * t ^ 2)⁻¹ ^ (n + 1) = tail n
  induction n with
  | zero =>
    --> ⊢ ∫ (t : ℝ) in Set.Ioi t0, (1 + 4 * t ^ 2)⁻¹ ^ (0 + 1) = tail 0
    have := integral_comp_mul_left_Ioi (fun t => (1 + t ^ 2)⁻¹) t0 two_pos
    --> this : ∫ (x : ℝ) in Set.Ioi t0, (1 + (2 * x) ^ 2)⁻¹ = 2⁻¹ • ∫ (x : ℝ) in Set.Ioi (2 * t0), (1 + x ^ 2)⁻¹
    rw [integral_Ioi_inv_one_add_sq] at this; norm_num [mul_pow] at this
    --> this : ∫ (x : ℝ) in Set.Ioi t0, (1 + 4 * x ^ 2)⁻¹ = 1 / 2 * (π / 2 - arctan (2 * t0))
    rw [tail]; simp [this]; /-> ⊢ 2⁻¹ * (π / 2 - arctan (2 * t0)) = (π / 2 - arctan (2 * t0)) / 2 -/ ring
  | succ n ih =>
    --> ih : ∫ (t : ℝ) in Set.Ioi t0, (1 + 4 * t ^ 2)⁻¹ ^ (n + 1) = tail n
    --> ⊢ ∫ (t : ℝ) in Set.Ioi t0, (1 + 4 * t ^ 2)⁻¹ ^ (n + 1 + 1) = tail (n + 1)
    have := integral_Ioi_of_hasDerivAt_of_tendsto' (a := t0) (m := 0) (f := fun t : ℝ => t * (1 + 4 * t ^ 2)⁻¹ ^ (n + 1))
      (fun t _ => ((hasDerivAt_id' t).mul (((((hasDerivAt_pow 2 t).const_mul 4).const_add 1).fun_inv (by positivity)).fun_pow (n + 1))).congr_deriv (by
        --> t : ℝ;  x✝ : t ∈ Set.Ici t0
        --> ⊢ 1 * (1 + 4 * t ^ 2)⁻¹ ^ (n + 1) + t * (↑(n + 1) * (1 + 4 * t ^ 2)⁻¹ ^ (n + 1 - 1) * (-(4 * (↑2 * t ^ (2 - 1))) / (1 + 4 * t ^ 2) ^ 2)) = (2 * ↑n + 2) * (1 + 4 * t ^ 2)⁻¹ ^ (n + 1 + 1) - (2 * ↑n + 1) * (1 + 4 * t ^ 2)⁻¹ ^ (n + 1)
        simp only [Nat.add_sub_cancel, pow_succ (_⁻¹)]; generalize (1 + 4 * t ^ 2)⁻¹ ^ n = x; push_cast; field_simp; /-> x : ℝ  ⊢ x * (1 + 4 * t ^ 2 + -(4 * t ^ 2 * (↑n + 1) * 2)) = x * ((↑n + 1) * 2 - (1 + 4 * t ^ 2) * (↑n * 2 + 1)) -/ ring))
      (((i (n + 1)).const_mul (2 * n + 2 : ℝ)).sub' ((i n).const_mul (2 * n + 1 : ℝ)))
      (squeeze_zero' ((eventually_gt_atTop 0).mono fun t _ => by positivity) ((eventually_gt_atTop 0).mono fun t ht =>
        (mul_le_mul_of_nonneg_left (le n t) ht.le).trans (by field_simp; linarith)) tendsto_inv_atTop_zero)
    --> this : ∫ (x : ℝ) in Set.Ioi t0, (2 * ↑n + 2) * (1 + 4 * x ^ 2)⁻¹ ^ (n + 1 + 1) - (2 * ↑n + 1) * (1 + 4 * x ^ 2)⁻¹ ^ (n + 1) = 0 - t0 * (1 + 4 * t0 ^ 2)⁻¹ ^ (n + 1)
    rw [integral_sub ((i _).const_mul _) ((i _).const_mul _), integral_const_mul, integral_const_mul, ih, inv_pow _ (n + 1)] at this
    --> this : ((2 * ↑n + 2) * ∫ (a : ℝ) in Set.Ioi t0, (1 + 4 * a ^ 2)⁻¹ ^ (n + 1 + 1)) - (2 * ↑n + 1) * tail n = 0 - t0 * ((1 + 4 * t0 ^ 2) ^ (n + 1))⁻¹
    rw [tail, if_neg (by simp), Nat.add_sub_cancel, eq_div_iff (by positivity)]; push_cast; /-> ⊢ (∫ (t : ℝ) in Set.Ioi t0, (1 + 4 * t ^ 2)⁻¹ ^ (n + 1 + 1)) * (2 * (↑n + 1)) = (2 * (↑n + 1) - 1) * tail n - t0 / (1 + 4 * t0 ^ 2) ^ (n + 1) -/ linear_combination this

lemma Liquid.long (h : Liquid ν y) (hν : 0 < ν) {t : ℝ} (ht : 0 < t) {x} (hx : x < -(2⁻¹ * (1 + (√2 * t) ^ 2)⁻¹)) : ∃ M, x < gaussE ν y t M := by
  have l0 : 0 ≤ (1 + 4 * t ^ 2)⁻¹ := by positivity
  have l1 : (1 + 4 * t ^ 2)⁻¹ < 1 := inv_lt_one_of_one_lt₀ (by nlinarith)
  have a : Tendsto (fun M => ∑ a ∈ range M, (1 + 4 * t ^ 2)⁻¹ ^ (a + 1)) atTop (𝓝 (4 * t ^ 2)⁻¹) := by
    convert ((hasSum_geometric_of_lt_one l0 l1).mul_right (1 + 4 * t ^ 2)⁻¹).tendsto_sum_nat using 2
    --> x✝ : ℕ
    --> ⊢ ∑ a ∈ range x✝, (1 + 4 * t ^ 2)⁻¹ ^ (a + 1) = ∑ i ∈ range x✝, (1 + 4 * t ^ 2)⁻¹ ^ i * (1 + 4 * t ^ 2)⁻¹
    · rfl
    --> ⊢ (4 * t ^ 2)⁻¹ = (1 - (1 + 4 * t ^ 2)⁻¹)⁻¹ * (1 + 4 * t ^ 2)⁻¹
    rw [← mul_inv]; congr 1; field_simp; /-> ⊢ 4 * t ^ 2 = 1 + 4 * t ^ 2 - 1 -/ ring
  have b : Tendsto (fun M => ∑ a ∈ range M, ((1 + 4 * t ^ 2)⁻¹ ^ (a + 1)) ^ 2) atTop (𝓝 (8 * t ^ 2 * (1 + 2 * t ^ 2))⁻¹) := by
    simp only [pow_right_comm _ _ 2]
    --> ⊢ Tendsto (fun M => ∑ x ∈ range M, ((1 + 4 * t ^ 2)⁻¹ ^ 2) ^ (x + 1)) atTop (𝓝 (8 * t ^ 2 * (1 + 2 * t ^ 2))⁻¹)
    convert ((hasSum_geometric_of_lt_one (sq_nonneg _) (pow_lt_one₀ l0 l1 two_ne_zero)).mul_right ((1 + 4 * t ^ 2)⁻¹ ^ 2)).tendsto_sum_nat using 2
    --> x✝ : ℕ
    --> ⊢ ∑ x ∈ range x✝, ((1 + 4 * t ^ 2)⁻¹ ^ 2) ^ (x + 1) = ∑ i ∈ range x✝, ((1 + 4 * t ^ 2)⁻¹ ^ 2) ^ i * (1 + 4 * t ^ 2)⁻¹ ^ 2
    · rfl
    --> ⊢ (8 * t ^ 2 * (1 + 2 * t ^ 2))⁻¹ = (1 - (1 + 4 * t ^ 2)⁻¹ ^ 2)⁻¹ * (1 + 4 * t ^ 2)⁻¹ ^ 2
    rw [inv_pow, ← mul_inv]; congr 1; field_simp; /-> ⊢ 8 * t ^ 2 * (1 + t ^ 2 * 2) = (1 + t ^ 2 * 4) ^ 2 - 1 -/ ring
  obtain ⟨M, hM⟩ := ((((((a.const_mul ν).pow 2).sub (b.const_mul ν)).const_mul (4 * t ^ 2 / ν)).sub_const (ν / (4 * t ^ 2))).eventually_const_lt
    (hx.trans_eq (by rw [mul_pow, sq_sqrt two_pos.le]; field_simp; ring))).exists
  --> M : ℕ
  --> hM : x < 4 * t ^ 2 / ν * ((ν * ∑ a ∈ range M, (1 + 4 * t ^ 2)⁻¹ ^ (a + 1)) ^ 2 - ν * ∑ a ∈ range M, ((1 + 4 * t ^ 2)⁻¹ ^ (a + 1)) ^ 2) - ν / (4 * t ^ 2)
  refine ⟨M, hM.trans_le (sub_le_sub_right (mul_le_mul_of_nonneg_left ((h.density M _).trans (le_of_eq ?_)) (by positivity)) _)⟩
  --> ⊢ ∑ a ∈ range M, ∑ b ∈ range M, (1 + 4 * t ^ 2)⁻¹ ^ (a + 1) * (1 + 4 * t ^ 2)⁻¹ ^ (b + 1) * y [a, b] [a, b] = ∑ a ∈ range M, ∑ b ∈ range M, (1 + 4 * t ^ 2)⁻¹ ^ (a + b + 2) * y [a, b] [a, b]
  exact sum_congr rfl fun _ _ => sum_congr rfl fun _ _ => by rw [← pow_add]; congr 2; /-> x✝² : x✝³ ∈ range M;  x✝ : x✝¹ ∈ range M  ⊢ x✝³ + 1 + (x✝¹ + 1) = x✝³ + x✝¹ + 2 -/ ring

theorem above (fa : Facts) (hf : 0 < Numerics.flux) : Above Numerics.flux⁻¹ Numerics.bound := by
  intro y h
  --> y : List ℕ → List ℕ → ℝ;  h : Liquid Numerics.flux⁻¹ y
  --> ⊢ ∃ f, Integrable f (volume.restrict (Set.Ioi 0)) ∧ (∀ (t : ℝ), 0 < t → ∀ x < f t, ∃ M, x < gaussE Numerics.flux⁻¹ y t M) ∧ √π / 2 * bound < ∫ (t : ℝ) in Set.Ioi 0, f t
  have pb := h.pair_bound fa
  --> pb : 0 ≤ z0 + z1 * Numerics.flux⁻¹ + Numerics.flux / (√π / 2) * ∑ a ∈ range M, ∑ b ∈ range (M - a), (tail (a + b) - tail (a + b + 1)) * y [a, b] [a, b]
  have h0 := (fact_caps fa).1; have c0 := fact_bound fa
  --> h0 : 0 < t0
  --> c0 : bound < -(arctan (√2 * t0) / (2 * √2) + 1 / (4 * Numerics.flux * t0)) / (√π / 2) - (z0 + z1 / Numerics.flux)
  let g (t : ℝ) := Numerics.flux * ∑ a ∈ range M, ∑ b ∈ range (M - a),
    ((1 + 4 * t ^ 2)⁻¹ ^ (a + b + 1) - (1 + 4 * t ^ 2)⁻¹ ^ (a + b + 1 + 1)) * y [a, b] [a, b] - (4 * Numerics.flux)⁻¹ * t ^ (-2 : ℝ)
  let k (t : ℝ) := -(2⁻¹ * (1 + (√2 * t) ^ 2)⁻¹)
  have i (a b) := ((tail_int h0 (a + b)).1.sub' (tail_int h0 (a + b + 1)).1).mul_const (y [a, b] [a, b])
  --> i : ∀ (a b : ℕ), Integrable (fun x => ((1 + 4 * x ^ 2)⁻¹ ^ (a + b + 1) - (1 + 4 * x ^ 2)⁻¹ ^ (a + b + 1 + 1)) * y [a, b] [a, b]) (volume.restrict (Set.Ioi t0))
  have i1 (a) := integrable_finsetSum (range (M - a)) fun b _ => i a b
  --> i1 : ∀ (a : ℕ), Integrable (fun a_1 => ∑ i ∈ range (M - a), ((1 + 4 * a_1 ^ 2)⁻¹ ^ (a + i + 1) - (1 + 4 * a_1 ^ 2)⁻¹ ^ (a + i + 1 + 1)) * y [a, i] [a, i]) (volume.restrict (Set.Ioi t0))
  have i2 := (integrable_finsetSum (range M) fun a _ => i1 a).const_mul Numerics.flux
  --> i2 : Integrable (fun x => Numerics.flux * ∑ i ∈ range M, ∑ i_1 ∈ range (M - i), ((1 + 4 * x ^ 2)⁻¹ ^ (i + i_1 + 1) - (1 + 4 * x ^ 2)⁻¹ ^ (i + i_1 + 1 + 1)) * y [i, i_1] [i, i_1]) (volume.restrict (Set.Ioi t0))
  have i3 := (integrableOn_Ioi_rpow_of_lt (a := -2) (by norm_num) h0).const_mul (4 * Numerics.flux)⁻¹
  --> i3 : Integrable (fun x => (4 * Numerics.flux)⁻¹ * x ^ (-2)) (volume.restrict (Set.Ioi t0))
  have ek : Set.EqOn k (fun t => if t ≤ t0 then k t else g t) (Set.Ioc 0 t0) := fun t ht => (if_pos ht.2).symm
  have eg : Set.EqOn g (fun t => if t ≤ t0 then k t else g t) (Set.Ioi t0) := fun t ht => (if_neg (not_le.2 ht)).symm
  have ik := IntegrableOn.congr_fun (f := k) ((integrable_inv_one_add_sq.comp_mul_left' (R := √2) (by positivity)).const_mul _).neg.restrict ek measurableSet_Ioc
  --> ik : IntegrableOn (fun t => if t ≤ t0 then k t else g t) (Set.Ioc 0 t0) volume
  have ig := IntegrableOn.congr_fun (f := g) (i2.sub' i3) eg measurableSet_Ioi
  --> ig : IntegrableOn (fun t => if t ≤ t0 then k t else g t) (Set.Ioi t0) volume
  refine ⟨_, Set.Ioc_union_Ioi_eq_Ioi h0.le ▸ ik.union ig, fun t ht x hx => ?_, ?_⟩
  --> t : ℝ;  ht : 0 < t;  x : ℝ;  hx : x < if t ≤ t0 then k t else g t
  --> ⊢ ∃ M, x < gaussE Numerics.flux⁻¹ y t M
  · split_ifs at hx
    --> h✝ : t ≤ t0;  hx : x < k t
    · exact h.long (by positivity) ht hx
    --> h✝ : ¬t ≤ t0;  hx : x < g t
    refine ⟨M, hx.trans_le (sub_le_sub ?_ (le_of_eq (by rw [rpow_neg ht.le, rpow_two]; /-> ⊢ Numerics.flux⁻¹ / (4 * t ^ 2) = (4 * Numerics.flux)⁻¹ * (t ^ 2)⁻¹ -/ field_simp)))⟩
    --> ⊢ Numerics.flux * ∑ a ∈ range M, ∑ b ∈ range (M - a), ((1 + 4 * t ^ 2)⁻¹ ^ (a + b + 1) - (1 + 4 * t ^ 2)⁻¹ ^ (a + b + 1 + 1)) * y [a, b] [a, b] ≤ 4 * t ^ 2 / Numerics.flux⁻¹ * ∑ a ∈ range M, ∑ b ∈ range M, (1 + 4 * t ^ 2)⁻¹ ^ (a + b + 2) * y [a, b] [a, b]
    simp only [mul_sum]; refine sum_le_sum fun a _ => le_trans (le_of_eq (sum_congr rfl fun b _ => ?_))
      (sum_le_sum_of_subset_of_nonneg (range_subset_range.2 (Nat.sub_le M a)) fun b _ _ => ?_)
    --> a : ℕ;  x✝¹ : a ∈ range M;  b : ℕ;  x✝ : b ∈ range (M - a)
    --> ⊢ Numerics.flux * (… * y [a, b] [a, b]) = 4 * t ^ 2 / Numerics.flux⁻¹ * ((1 + 4 * t ^ 2)⁻¹ ^ (a + b + 2) * y [a, b] [a, b])
    · simp only [pow_succ (_⁻¹)]; generalize (1 + 4 * t ^ 2)⁻¹ ^ (a + b) = x; field_simp; /-> hx : x✝² < g t  ⊢ x * (1 + 4 * t ^ 2 - 1) * y [a, b] [a, b] = x * 4 * t ^ 2 * y [a, b] [a, b] -/ ring
    --> a : ℕ;  x✝² : a ∈ range M;  b : ℕ;  x✝¹ : b ∈ range M;  x✝ : b ∉ range (M - a)
    --> ⊢ 0 ≤ 4 * t ^ 2 / Numerics.flux⁻¹ * ((1 + 4 * t ^ 2)⁻¹ ^ (a + b + 2) * y [a, b] [a, b])
    · have := h.pos (mon [a, b]); rw [h.mon] at this; /-> this : 0 ≤ y [a, b] [a, b] -/ positivity
  --> ⊢ √π / 2 * bound < ∫ (t : ℝ) in Set.Ioi 0, if t ≤ t0 then k t else g t
  rw [← Set.Ioc_union_Ioi_eq_Ioi h0.le, setIntegral_union Set.Ioc_disjoint_Ioi_same measurableSet_Ioi ik ig,
    ← setIntegral_congr_fun measurableSet_Ioc ek, ← setIntegral_congr_fun measurableSet_Ioi eg, ← intervalIntegral.integral_of_le h0.le,
    intervalIntegral.integral_neg, intervalIntegral.integral_const_mul, intervalIntegral.integral_comp_mul_left (fun t => (1 + t ^ 2)⁻¹) (by positivity),
    integral_inv_one_add_sq, integral_sub i2 i3, integral_const_mul, integral_const_mul, integral_Ioi_rpow_of_lt (by norm_num) h0, integral_finsetSum _ fun a _ => i1 a]
  --> ⊢ √π / 2 * bound < -(2⁻¹ * (√2)⁻¹ • (arctan (√2 * t0) - arctan (√2 * 0))) + ((Numerics.flux * ∑ i ∈ range M, ∫ (a : ℝ) in Set.Ioi t0, ∑ i_1 ∈ range (M - i), ((1 + 4 * a ^ 2)⁻¹ ^ (i + i_1 + 1) - (1 + 4 * a ^ 2)⁻¹ ^ (i + i_1 + 1 + 1)) * y [i, i_1] [i, i_1]) - (4 * Numerics.flux)⁻¹ * (-t0 ^ (-2 + 1) / (-2 + 1)))
  simp only [integral_finsetSum _ fun b _ => i _ b, integral_mul_const, integral_sub (tail_int h0 _).1 (tail_int h0 _).1, (tail_int h0 _).2]
  --> ⊢ √π / 2 * bound < … + (Numerics.flux * ∑ x ∈ range M, ∑ x_1 ∈ range (M - x), (tail (x + x_1) - tail (x + x_1 + 1)) * y [x, x_1] [x, x_1] - …)
  have sp : 0 < √π / 2 := by positivity
  rw [lt_sub_iff_add_lt, lt_div_iff₀ sp] at c0
  --> c0 : (bound + (z0 + z1 / Numerics.flux)) * (√π / 2) < -(arctan (√2 * t0) / (2 * √2) + 1 / (4 * Numerics.flux * t0))
  rw [show (-2 + 1 : ℝ) = -1 by norm_num, rpow_neg_one, mul_zero, arctan_zero, smul_eq_mul]
  --> ⊢ √π / 2 * bound < -(2⁻¹ * ((√2)⁻¹ * (arctan (√2 * t0) - 0))) + (… - (4 * Numerics.flux)⁻¹ * (-t0⁻¹ / -1))
  have := mul_nonneg sp.le pb; rw [mul_add, ← mul_assoc, mul_div_cancel₀ _ sp.ne'] at this
  --> this : 0 ≤ √π / 2 * (z0 + z1 * Numerics.flux⁻¹) + Numerics.flux * ∑ a ∈ range M, ∑ b ∈ range (M - a), (tail (a + b) - tail (a + b + 1)) * y [a, b] [a, b]
  linear_combination c0 + this

theorem claim (fa : Facts) : Claim Numerics.bound := by
  have e : Numerics.flux = _root_.flux := by norm_num [Numerics.flux, _root_.flux]
  exact claim_of_above (by norm_num [Numerics.bound]) (e ▸ above fa (e ▸ flux_pos))

end QH
end

theorem main : Facts → Claim (-0.410798) :=
  QH.claim
```
